# Energy of Cu(NH₃)₄⁺ in an idealised square geometry: bounds proved in Lean

## Problem

I want rigorous lower and upper bounds on the ground-state energy of Cu(NH₃)₄⁺ in an idealised square geometry, in hartree. It has 68 electrons, whose total spin is free. The Hamiltonian is the nonrelativistic Coulomb one, with fixed point nuclei, and the energy includes their repulsion. The Lean file below gives their positions in bohr.

## Result

The exact value is between -1895.4852 and -1863.4972. The bounds differ by 1.7% of the size of the lower one.

## The claim in Lean 4

```lean
import Mathlib

open MeasureTheory

abbrev Space := EuclideanSpace ℝ (Fin 3)

/-- `N` quantum particles: their masses, their potential energy, and a condition on their wave function. -/
structure Particles (N : ℕ) where
  mass : Fin N → ℝ
  potential : (Fin N → Space) → ℝ
  Allowed : ((Fin N → Space) → ℝ) → Prop

def Particles.IsState {N : ℕ} (S : Particles N) (ψ : (Fin N → Space) → ℝ) : Prop :=
  ContDiff ℝ (⊤ : ℕ∞) ψ ∧ HasCompactSupport ψ ∧ S.Allowed ψ ∧ ∫ x, ψ x ^ 2 = 1

noncomputable def kinetic {N : ℕ} (mass : Fin N → ℝ) (ψ : (Fin N → Space) → ℝ)
    (x : Fin N → Space) : ℝ :=
  ∑ i, ∑ k, fderiv ℝ ψ x (Pi.single i (EuclideanSpace.single k 1)) ^ 2 / (2 * mass i)

noncomputable def Particles.energy {N : ℕ} (S : Particles N) (ψ : (Fin N → Space) → ℝ) : ℝ :=
  ∫ x, (kinetic S.mass ψ x + S.potential x * ψ x ^ 2)

noncomputable def Particles.groundEnergy {N : ℕ} (S : Particles N) : ℝ :=
  sInf (S.energy '' {ψ | S.IsState ψ})

/-- The Pauli principle for electrons, of which the first `up` have spin up and the rest spin down. -/
def Pauli {N : ℕ} (up : ℕ) (ψ : (Fin N → Space) → ℝ) : Prop :=
  ∀ i j : Fin N, i ≠ j → (i.val < up ↔ j.val < up) → ∀ x, ψ (x ∘ Equiv.swap i j) = -ψ x

/-- The Coulomb energy of electrons at `x`, among nuclei given as (charge, position). -/
noncomputable def coulomb {N : ℕ} (nuclei : List (ℝ × Space)) (x : Fin N → Space) : ℝ :=
  ∑ i, ((∑ j ∈ Finset.Iio i, 1 / ‖x i - x j‖) - (nuclei.map fun n => n.1 / ‖x i - n.2‖).sum)

/-- The Coulomb repulsion of the nuclei, with each pair counted once. -/
noncomputable def nuclearRepulsion : List (ℝ × Space) → ℝ
  | [] => 0
  | n :: rest => (rest.map fun m => n.1 * m.1 / ‖n.2 - m.2‖).sum + nuclearRepulsion rest

/-- `N` electrons, `up` of them with spin up, among fixed nuclei. -/
noncomputable def molecule (N up : ℕ) (nuclei : List (ℝ × Space)) : Particles N where
  mass _ := 1
  potential x := coulomb nuclei x + nuclearRepulsion nuclei
  Allowed := Pauli up

/-- The same particles, with a further condition on their wave function. -/
def Particles.restrict {N : ℕ} (S : Particles N) (P : ((Fin N → Space) → ℝ) → Prop) : Particles N :=
  { S with Allowed := fun ψ => S.Allowed ψ ∧ P ψ }

/-- The same particles, with `V` added to their potential energy. -/
def Particles.perturb {N : ℕ} (S : Particles N) (V : (Fin N → Space) → ℝ) : Particles N :=
  { S with potential := fun x => S.potential x + V x }

/-- The energy levels, by the min-max principle. They are counted from 0, with multiplicity. -/
noncomputable def Particles.level {N : ℕ} (S : Particles N) (k : ℕ) : ℝ :=
  sInf {E | ∃ ψ : Fin (k + 1) → (Fin N → Space) → ℝ, ∀ c : Fin (k + 1) → ℝ, ∑ a, c a ^ 2 = 1 →
    S.IsState (∑ a, c a • ψ a) ∧ S.energy (∑ a, c a • ψ a) ≤ E}

noncomputable def mean {N : ℕ} (f ψ : (Fin N → Space) → ℝ) : ℝ :=
  ∫ x, f x * ψ x ^ 2

/-- The value of `A` in the ground state, or its least value if there are several: the lower limit of
`A ψ` as the energy of `ψ` tends to the lowest. -/
noncomputable def Particles.groundValue {N : ℕ} (S : Particles N) (A : ((Fin N → Space) → ℝ) → ℝ) : ℝ :=
  sSup {a | ∃ ε > 0, ∀ ψ, S.IsState ψ → S.energy ψ ≤ S.groundEnergy + ε → a ≤ A ψ}

noncomputable def nuclei : List (ℝ × Space) :=
  [(29, !₂[0, 0, 0]), (7, !₂[0, -3.836, 0]), (1, !₂[1.78, -4.556, 0]),
   (1, !₂[-0.89, -4.556, 1.542]), (1, !₂[-0.89, -4.556, -1.542]), (7, !₂[0, 0, 3.836]),
   (1, !₂[0, -1.78, 4.556]), (1, !₂[1.542, 0.89, 4.556]), (1, !₂[-1.542, 0.89, 4.556]),
   (7, !₂[0, 3.836, 0]), (1, !₂[-1.78, 4.556, 0]), (1, !₂[0.89, 4.556, 1.542]),
   (1, !₂[0.89, 4.556, -1.542]), (7, !₂[0, 0, -3.836]), (1, !₂[0, -1.78, -4.556]),
   (1, !₂[-1.542, 0.89, -4.556]), (1, !₂[1.542, 0.89, -4.556])]

noncomputable def quantity : ℝ :=
  (molecule 68 34 nuclei).groundEnergy

def Claim (bound : ℝ) : Prop :=
  bound ≤ quantity
```

## Numerical facts

These assertions were checked in ball arithmetic. The proof assumes them, as the proposition `Facts` about exact real numbers, with their definitions in the namespace `Numerics`. A body of `...` stands for an array in the certificate.

```python
# Left out here: 62 repetitive lines, which define qm_gauss_derivative, qm_gauss_coefficient, qm_boys_down, qm_hermite_coulomb, qm_expansion, qm_product, qm_overlap, qm_slopes, qm_triple.

def nucZ(a: Nat) -> Real:
    return real(29) if a == 0 else real(7) if a % 4 == 1 else real(1)
def nucX(a: Nat, k: Nat) -> Real:
    return (1.78 if a == 2 else -0.89 if a == 3 else -0.89 if a == 4 else 1.542 if a == 7 else -1.542 if a == 8 else -1.78 if a == 10 else 0.89 if a == 11 else 0.89 if a == 12 else -1.542 if a == 15 else 1.542 if a == 16 else real(0)) if k == 0 else (-3.836 if a == 1 else -4.556 if a == 2 else -4.556 if a == 3 else -4.556 if a == 4 else -1.78 if a == 6 else 0.89 if a == 7 else 0.89 if a == 8 else 3.836 if a == 9 else 4.556 if a == 10 else 4.556 if a == 11 else 4.556 if a == 12 else -1.78 if a == 14 else 0.89 if a == 15 else 0.89 if a == 16 else real(0)) if k == 1 else (1.542 if a == 3 else -1.542 if a == 4 else 3.836 if a == 5 else 4.556 if a == 6 else 4.556 if a == 7 else 4.556 if a == 8 else 1.542 if a == 11 else -1.542 if a == 12 else -3.836 if a == 13 else -4.556 if a == 14 else -4.556 if a == 15 else -4.556 if a == 16 else real(0))
@table(17, 3)
def nX(a: Nat, k: Nat) -> Real:
    return nucX(a, k)
nucRep = sum(nucZ(a) * nucZ(b) / sqrt(sum((nX(a, k) - nX(b, k)) ** 2 for k in range(3))) for a in range(17) for b in range(a))
def gvol(a: Real) -> Real:
    return pi / a * sqrt(pi / a)

@table(40,20)
def hMu(n: Nat, l: Nat) -> Real:
    return (4*pi if l == 0 else real(0)) if n == 0 else (real(n-1)*(real(0) if n == 1 else hMu(n-2,l)) + real(l)*hMu(n-1,l-1))/real(n+l+1)
@table(20,20,20)
def hTt(L: Nat, n: Nat, l: Nat) -> Real:
    return (hMu(L+n,l) - sum(hMu(L,j)*hTt(j,n,l) for j in range(L)))/hMu(L,L)
@table(20,20,20)
def kap(L: Nat, k: Nat, l: Nat) -> Real:
    return (hTt(k,L,l) - sum(hMu(L,j)*kap(j,k,l) for j in range(L)))/hMu(L,L)
@table(12,2,12,12,12)
def hW(m: Nat, s: Nat, a: Nat, b: Nat, c: Nat) -> Real:
    return (real(1) if s+a+b+c == 0 else real(0)) if m == 0 else real(a)*hW(m-1,s,a-1,b,c) + (2*real(s)-1)*real(b)*hW(m-1,1-s,a,b-1,c)
@table(12,12,2,12,12,12)
def hQ(j: Nat, m: Nat, s: Nat, a: Nat, b: Nat, c: Nat) -> Real:
    return prod(2*real(i)+1 for i in range(m))*hW(m,s,a,b,c) if j == 0 else ((2*real(j+m)-1)*real(c)*hQ(j-1,m,s,a,b,c-1) - (real(0) if j == 1 else (real(j+2*m)-1)*(real(a*(a-1))*hQ(j-2,m,s,a-2,b,c) + real(b*(b-1))*hQ(j-2,m,s,a,b-2,c) + real(c*(c-1))*hQ(j-2,m,s,a,b,c-2))))/real(j)
def hAbs(l: Nat, m: Nat) -> Nat:
    return m-l if l <= m else l-m
@table(12,23,12,12,12)
def hT(l: Nat, m: Nat, a: Nat, b: Nat, c: Nat) -> Real:
    return sqrt((2*real(l)+1)*real(factorial(l-hAbs(l,m)))/((real(4) if m == l else real(2))*pi*real(factorial(l+hAbs(l,m)))))*hQ(l-hAbs(l,m),hAbs(l,m),0 if l <= m else 1,a,b,c) if m < 2*l+1 else real(0)

def lsc(x: Real, q: Nat) -> Real:
    return x if q < 2 else abs(x)
def lmul(v: Real, s: Real, e: Real, v2: Real, s2: Real, e2: Real, q: Nat) -> Real:
    return v * v2 + s * s2 / 2 if q == 0 else (v * s2 + s * v2 if q == 1 else abs(s * s2) / 2 + e * (abs(v2) + abs(s2) + e2) + (abs(v) + abs(s)) * e2)
def ltay(a: Real, b: Real, m0: Real, m1: Real, m2: Real, m3: Real, q: Nat) -> Real:
    return m0 - m2 * (b ** 2 - a ** 2) ** 2 / 8 + (m1 + m2 * (b ** 2 - a ** 2)) * (((a + b) / 2) ** 2 - a ** 2 + (b - a) ** 2 / 8) if q == 0 else ((m1 + m2 * (b ** 2 - a ** 2)) * (b ** 2 - a ** 2) / 2 if q == 1 else m3 + abs(m2) * ((b ** 2 - a ** 2) ** 2 / 8) + abs(m1 + m2 * (b ** 2 - a ** 2)) * ((b - a) ** 2 / 8))
def tco(n: Nat, c: Real, b: Real, o: Nat) -> Real:
    return c * (-b) ** o / real(factorial(o)) if o < n else abs(c) * b ** n / real(factorial(n))
def conR(a: Real, b: Real) -> Real:
    return 6 * a ** 2 * b ** 2 / ((b - a) * (b ** 2 + 2 * a ** 2)) if 0 < a else b / 4
def conL(a: Real, b: Real) -> Real:
    return 6 * a ** 2 * b ** 2 / ((b - a) * (2 * b ** 2 + a ** 2))
def conV(a: Real, b: Real) -> Real:
    return a ** 2 * (3 / (b - a)) ** 2 if 0 < a else 1 / 4

def nC() -> Nat: ...
def nTy() -> Nat: ...
def cT(A: Nat) -> Nat: ...
def cXg(A: Nat, k: Nat) -> Real: ...
@table(nC(), 3)
def cX(A: Nat, k: Nat) -> Real:
    return nX(A, k) if A < 17 else cXg(A, k)
def nBd() -> Nat: ...
def nHi() -> Nat: ...
def bT(t: Nat) -> Real: ...
def bW(t: Nat) -> Real: ...
@table(nBd())
def bO(t: Nat) -> Real:
    return bW(t) / gvol(4 * bT(t))
def pC(ty: Nat, t: Nat, k: Nat) -> Real: ...
def tK(ty: Nat) -> Nat: ...
def tN(ty: Nat) -> Nat: ...
def fN(ty: Nat, t: Nat) -> Nat: ...
def fB(ty: Nat, L: Nat, t: Nat, a: Nat) -> Real: ...
def fC(ty: Nat, L: Nat, j: Nat, t: Nat, a: Nat) -> Real: ...
def tY(ty: Nat, L: Nat, j: Nat, k: Nat) -> Real: ...
def aN(ty: Nat, t: Nat) -> Nat: ...
def aB(ty: Nat, t: Nat, a: Nat) -> Real: ...
def aC(ty: Nat, t: Nat, a: Nat) -> Real: ...
def mN(ty: Nat, t: Nat) -> Nat: ...
def mB(ty: Nat, t: Nat, a: Nat) -> Real: ...
def mD(ty: Nat, t: Nat, a: Nat, k: Nat) -> Real: ...
def mC(ty: Nat, t: Nat, a: Nat) -> Real:
    return mD(ty, t, a, 0) + mD(ty, t, a, 1) + mD(ty, t, a, 2)
def cvC(b: Real, s: Real, l: Nat) -> Real:
    return gvol(b + s) * (s / (b + s)) ** l
def cvB(b: Real, s: Real) -> Real:
    return b * s / (b + s)
def gmom(k: Nat, b: Real) -> Real:
    return sqrt(pi) / sqrt(b) / 2 if k == 0 else gmom(k - 1, b) * (2 * real(k) - 1) / (2 * b)
@table(2, 16, 20, 12, 12)
def fP(ty: Nat, L: Nat, t: Nat, a: Nat, b: Nat) -> Real:
    return sum(pC(ty, t, k) * gmom(L + 1 + 4 * k, fB(ty, L, t, a) + fB(ty, L, t, b)) for k in range(3))
@table(2, 16, tK(0), 20, 12)
def fQ(ty: Nat, L: Nat, j: Nat, t: Nat, a: Nat) -> Real:
    return sum(fC(ty, L, j, t, b) * fP(ty, L, t, a, b) for b in range(fN(ty, t)))
def fM(ty: Nat, L: Nat, t: Nat, j: Nat, k: Nat) -> Real:
    return sum(fC(ty, L, j, t, a) * fQ(ty, L, k, t, a) for a in range(fN(ty, t)))
def cD2(A: Nat, B: Nat) -> Real:
    return (cX(A, 0) - cX(B, 0)) ** 2 + (cX(A, 1) - cX(B, 1)) ** 2 + (cX(A, 2) - cX(B, 2)) ** 2
def eHi(ty: Nat, t: Nat) -> Real:
    return 4 * pi * sum(aC(ty, t, a) * sum(aC(ty, t, b) * sum(pC(ty, t, k) * gmom(0 + 1 + 4 * k, aB(ty, t, a) + aB(ty, t, b)) for k in range(3)) for b in range(aN(ty, t))) for a in range(aN(ty, t)))
def gOv(a: Real, b: Real, d: Real) -> Real:
    return exp(-(a * b / (a + b)) * d) * gvol(a + b)
def eLo(A: Nat, t: Nat) -> Real:
    return sum(sum(aC(cT(A), t, a) * sum(aC(cT(B), t, b) * gOv(aB(cT(A), t, a), aB(cT(B), t, b), cD2(A, B)) for b in range(aN(cT(B), t))) for a in range(aN(cT(A), t))) for B in range(nC()))
def eBd(A: Nat, t: Nat) -> Real:
    return eHi(cT(A), t) if t < nHi() else eLo(A, t)
twoE = sum(bO(t) / 2 * sum(eBd(A, t) for A in range(nC())) + 68 * (0 if t < nHi() else bW(t) / 2) for t in range(nBd()))
assert all(cT(A) < nTy() for A in range(nC()))
assert all(0 < bT(t) and 0 <= bW(t) for t in range(nBd()))
assert all(all(0 < pC(ty, t, 0) and 0 <= pC(ty, t, 1) and 0 <= pC(ty, t, 2) and all(0 < aB(ty, t, a) for a in range(aN(ty, t))) and all(0 <= mB(ty, t, a) for a in range(mN(ty, t))) and all(all(0 < fB(ty, L, t, a) for a in range(fN(ty, t))) for L in range(tN(ty))) for t in range(nBd())) for ty in range(nTy()))
assert all(all(psd(tK(ty), lambda j, k: (1 if j == k else 0) - sum(tY(ty, L, i, j) * tY(ty, L, i, k) for i in range(tK(ty))) - 2 * sum(bO(t) * fM(ty, L, t, j, k) for t in range(nBd()))) for L in range(tN(ty))) for ty in range(nTy()))

def nR() -> Nat: ...
def rr(c: Nat) -> Real: ...
def mxA() -> Nat: ...
def mxM() -> Nat: ...
def oV() -> Nat: ...
def tZ(ty: Nat) -> Real: ...
def tTh(ty: Nat, c: Nat) -> Real: ...
def tD(ty: Nat, c: Nat) -> Real: ...
def tDi(ty: Nat) -> Real: ...
def tW(ty: Nat, c: Nat) -> Real: ...
def tNu(ty: Nat, c: Nat) -> Real: ...
@table(nR(), 24)
def rD(c: Nat, k: Nat) -> Real:
    return (rr(c + 1) ** 2 - rr(c) ** 2) ** (3 + k)
@table(20, nR(), 3)
def pL(k: Nat, c: Nat, q: Nat) -> Real:
    return (1 if q == 0 else 0) if k == 0 else lmul(pL(k - 1, c, 0), pL(k - 1, c, 1), pL(k - 1, c, 2), (rr(c) + rr(c + 1)) / 2, (rr(c + 1) - rr(c)) / 2, 0, q)
def pTay(k: Nat, c: Nat, m0: Real, m1: Real, m2: Real, m3: Real, q: Nat) -> Real:
    return lmul(pL(k, c, 0), pL(k, c, 1), pL(k, c, 2), ltay(rr(c), rr(c + 1), m0, m1, m2, m3, 0), ltay(rr(c), rr(c + 1), m0, m1, m2, m3, 1), ltay(rr(c), rr(c + 1), m0, m1, m2, m3, 2), q)
def v1C(ty: Nat, t: Nat, a: Nat) -> Real:
    return bO(t) * (aC(ty, t, a) * cvC(aB(ty, t, a), 2 * bT(t), 0))
def v2C(ty: Nat, t: Nat, a: Nat) -> Real:
    return -bO(t) / 2 * (mC(ty, t, a) * cvC(mB(ty, t, a), 4 * bT(t), 0))
@table(nTy(), nBd(), mxA())
def v1B(ty: Nat, t: Nat, a: Nat) -> Real:
    return cvB(aB(ty, t, a), 2 * bT(t))
@table(nTy(), nBd(), mxM())
def v2B(ty: Nat, t: Nat, a: Nat) -> Real:
    return cvB(mB(ty, t, a), 4 * bT(t))
@table(nTy(), nBd(), mxA(), oV() + 4)
def v1K(ty: Nat, t: Nat, a: Nat, o: Nat) -> Real:
    return tco(3 + oV(), v1C(ty, t, a), v1B(ty, t, a), o)
@table(nTy(), nBd(), mxM(), oV() + 4)
def v2K(ty: Nat, t: Nat, a: Nat, o: Nat) -> Real:
    return tco(3 + oV(), v2C(ty, t, a), v2B(ty, t, a), o)
def vM(ty: Nat, c: Nat, o: Nat) -> Real:
    return sum(sum(v1K(ty, t, a, o) * exp(-v1B(ty, t, a) * rr(c) ** 2) for a in range(aN(ty, t))) + sum(v2K(ty, t, a, o) * exp(-v2B(ty, t, a) * rr(c) ** 2) for a in range(mN(ty, t))) for t in range(nBd()))
@table(nR(), nTy(), 4)
def vT(c: Nat, ty: Nat, o: Nat) -> Real:
    return vM(ty, c, o) if o < 3 else sum(abs(vM(ty, c, 3 + k)) * rD(c, k) for k in range(oV() + 1))
@table(nTy(), nR(), 3)
def vL(ty: Nat, c: Nat, q: Nat) -> Real:
    return pTay(2, c, vT(c, ty, 0), vT(c, ty, 1), vT(c, ty, 2), vT(c, ty, 3), q) + pL(2, c, q) * lsc(tD(ty, c) + tDi(ty), q) + pL(1, c, q) * lsc(-tZ(ty), q)
def gTail(c: Real, b: Real, k: Nat) -> Real:
    return abs(c) * exp(rr(nR()) * (real(k) - b * rr(nR())))
@table(nTy())
def tTau(ty: Nat) -> Real:
    return (tDi(ty) - tZ(ty) / rr(nR()) - sum(sum(gTail(v1C(ty, t, a), v1B(ty, t, a), 0) for a in range(aN(ty, t))) + sum(gTail(v2C(ty, t, a), v2B(ty, t, a), 0) for a in range(mN(ty, t))) for t in range(nBd()))) / 2
def nCh() -> Nat: ...
def chT(h: Nat) -> Nat: ...
def chL(h: Nat) -> Nat: ...
def wN(h: Nat) -> Nat: ...
def wC(h: Nat, i: Nat) -> Nat: ...
def wL(h: Nat, i: Nat) -> Real: ...
def cV(h: Nat, c: Nat, q: Nat) -> Real:
    return vL(chT(h), c, q) + (real(chL(h)) * (real(chL(h)) + 1) / 2 if q == 0 else 0) * lsc(tTh(chT(h), c), q)
def cKk(h: Nat, c: Nat) -> Real:
    return tTh(chT(h), c) / 2 * (1 - tW(chT(h), c))
def cKw(h: Nat, c: Nat) -> Real:
    return tTh(chT(h), c) / 2 * tW(chT(h), c)
@table(nCh(), nR())
def cS(h: Nat, c: Nat) -> Real:
    return (cKw(h, c) * conV(rr(c), rr(c + 1)) + cV(h, c, 0) - (abs(cV(h, c, 1)) + cV(h, c, 2))) / 2
def cMu(h: Nat, c: Nat) -> Real:
    return cS(h, c) * tNu(chT(h), c)
def cAR(h: Nat, c: Nat) -> Real:
    return cKk(h, c) * conR(rr(c), rr(c + 1))
def cAL(h: Nat, c: Nat) -> Real:
    return cKk(h, c) * conL(rr(c), rr(c + 1)) if c < nR() else 0
@table(nCh(), nR())
def cK(h: Nat, c: Nat) -> Real:
    return cAR(h, c) * cAL(h, c + 1) / (cAR(h, c) + cAL(h, c + 1) + 1 / real(10) ** 30)
def cDg(h: Nat, c: Nat) -> Real:
    return (rr(c + 1) - rr(c)) * (cV(h, c, 0) - cV(h, c, 2) - (abs(cV(h, c, 1)) + cV(h, c, 2)) ** 2 / cS(h, c) - cMu(h, c)) + (rr(c + 1) - rr(c)) ** 2 * sum(wL(h, i) if c == wC(h, i) else 0 for i in range(wN(h)))
@table(nCh(), nR())
def cPv(h: Nat, c: Nat) -> Real:
    return cDg(h, c) + cK(h, c) + (0 if c == 0 else cK(h, c - 1) - cK(h, c - 1) ** 2 / cPv(h, c - 1))
def cEr(h: Nat, c: Nat, s: Real, e: Real) -> Real:
    return (rr(c + 1) - rr(c)) * ((abs(s) + e) ** 2 / cS(h, c) + e ** 2 / cMu(h, c))
assert rr(0) == 0 and 1 <= rr(nR()) and all(rr(c) < rr(c + 1) for c in range(nR()))
assert all(0 <= tZ(ty) and 0 < tTau(ty) and all(0 <= tTh(ty, c) and 0 <= tW(ty, c) and tW(ty, c) <= 1 and 0 < tNu(ty, c) for c in range(nR())) for ty in range(nTy()))
assert all(chT(h) < nTy() and all(0 < cS(h, c) and 0 < cPv(h, c) for c in range(nR())) for h in range(nCh()))

def nU() -> Nat: ...
def uO(ty: Nat, l: Nat) -> Nat: ...
def uTy(u: Nat) -> Nat: ...
def uLl(u: Nat) -> Nat: ...
def uJj(u: Nat) -> Nat: ...
def oG() -> Nat: ...
def sN(ty: Nat, e: Nat) -> Nat: ...
def sI(ty: Nat, c: Nat) -> Nat: ...
def sB(ty: Nat, c: Nat, q: Nat) -> Real: ...
def sC(e: Nat, u: Nat, i: Nat) -> Real: ...
@table(2, nU(), nR())
def sV(e: Nat, u: Nat, c: Nat) -> Real:
    return sum(sC(e, u, sI(uTy(u), c) + q) * sB(uTy(u), c, q) for q in range(4))
def gmB(ty: Nat, L: Nat, t: Nat, a: Nat) -> Real:
    return cvB(fB(ty, L, t, a), 2 * bT(t))
def gmC(ty: Nat, L: Nat, j: Nat, t: Nat, a: Nat) -> Real:
    return bO(t) * (fC(ty, L, j, t, a) * cvC(fB(ty, L, t, a), 2 * bT(t), L))
@table(nR(), 2, 16, 20, 12)
def gmE(c: Nat, ty: Nat, L: Nat, t: Nat, a: Nat) -> Real:
    return exp(-gmB(ty, L, t, a) * rr(c) ** 2)
@table(nU(), oG() + 4, 20, 12)
def gmK(u: Nat, o: Nat, t: Nat, a: Nat) -> Real:
    return tco(3 + oG(), gmC(uTy(u), uLl(u), uJj(u), t, a), gmB(uTy(u), uLl(u), t, a), o)
def gmM(u: Nat, ty: Nat, L: Nat, c: Nat, o: Nat) -> Real:
    return sum(sum(gmK(u, o, t, a) * gmE(c, ty, L, t, a) for a in range(fN(ty, t))) for t in range(nBd()))
@table(nR(), nU(), 4)
def gmY(c: Nat, u: Nat, o: Nat) -> Real:
    return gmM(u, uTy(u), uLl(u), c, o) if o < 3 else sum(abs(gmM(u, uTy(u), uLl(u), c, 3 + k)) * rD(c, k) for k in range(oG() + 1))
@table(nU(), nR(), 3)
def gmL(u: Nat, c: Nat, q: Nat) -> Real:
    return pTay(uLl(u) + 2, c, gmY(c, u, 0), gmY(c, u, 1), gmY(c, u, 2), gmY(c, u, 3), q)
def ppL(ty: Nat, e: Nat, j: Nat, l: Nat, c: Nat, q: Nat) -> Real:
    return sum(gmL(uO(ty, L) + j, c, q) * lsc(sum(sV(e, uO(ty, k) + j, c) * kap(L, k, l) for k in range(sN(ty, e))), q) for L in range(tN(ty)))
@table(nR())
def rVol(c: Nat) -> Real:
    return (rr(c + 1) ** 3 - rr(c) ** 3) / 3
def sDot(e: Nat, u: Nat, f: Nat, v: Nat) -> Real:
    return sum(sV(e, u, c) * sV(f, v, c) * rVol(c) for c in range(nR()))
@table(tK(0), tK(0), 2, 2, 2, 16)
def sG(j: Nat, k: Nat, ty: Nat, e: Nat, f: Nat, l: Nat) -> Real:
    return sDot(e, uO(ty, l) + j, f, uO(ty, l) + k) if j < tK(ty) and k < tK(ty) and l < sN(ty, e) and l < sN(ty, f) else 0
def sWW(ty: Nat, l: Nat, j: Nat, k: Nat, e: Nat, a: Nat, f: Nat, b: Nat) -> Real:
    return sum((tY(ty, L, j, k) + (real(1) if j == k else 0)) / 2 * sum(sG(a, b, ty, e, f, m) * kap(L, m, l) for m in range(tN(ty))) for L in range(tN(ty)))
def nSh() -> Nat: ...
def mxP() -> Nat: ...
def oF() -> Nat: ...
def shN(h: Nat) -> Nat: ...
def shO(h: Nat) -> Nat: ...
def shH(s: Nat) -> Nat: ...
def shG(s: Nat) -> Real: ...
def shC(s: Nat, a: Nat) -> Real: ...
def prN(h: Nat) -> Nat: ...
def prB(h: Nat, a: Nat) -> Real: ...
@table(nR(), nCh(), mxP())
def shE(c: Nat, h: Nat, a: Nat) -> Real:
    return exp(-prB(h, a) * rr(c) ** 2)
@table(nSh(), oF() + 4, mxP())
def shK(s: Nat, o: Nat, a: Nat) -> Real:
    return tco(3 + oF(), shC(s, a), prB(shH(s), a), o)
def shM(s: Nat, c: Nat, o: Nat) -> Real:
    return sum(shK(s, o, a) * shE(c, shH(s), a) for a in range(prN(shH(s))))
@table(nR(), nSh(), 4)
def shY(c: Nat, s: Nat, o: Nat) -> Real:
    return shM(s, c, o) if o < 3 else sum(abs(shM(s, c, 3 + k)) * rD(c, k) for k in range(oF() + 1))
def shLin(s: Nat, c: Nat, q: Nat) -> Real:
    return pTay(chL(shH(s)) + 2, c, shY(c, s, 0), shY(c, s, 1), shY(c, s, 2), shY(c, s, 3), q)
def nRow() -> Nat: ...
def rO(h: Nat) -> Nat: ...
def rOf(h: Nat, d: Nat) -> Nat: ...
def rH(w: Nat) -> Nat: ...
def rK(w: Nat) -> Nat: ...
def rJ(w: Nat) -> Nat: ...
def rW(w: Nat) -> Real: ...
def rCnt(h: Nat, d: Nat) -> Nat:
    return wN(h) if d == 4 else (shN(h) if d == 5 else (tK(chT(h)) if chL(h) < sN(chT(h), d // 2) else 0))
def kLin(h: Nat, d: Nat, j: Nat, c: Nat, q: Nat) -> Real:
    return pL(0, c, q) * lsc(real(1) if c == wC(h, j) else 0, q) if d == 4 else (shLin(shO(h) + j, c, q) if d == 5 else (pL(2, c, q) * lsc(sV(d // 2, uO(chT(h), chL(h)) + j, c), q) if d % 2 == 0 else ppL(chT(h), 1 - d // 2, j, chL(h), c, q)))
def rLin(w: Nat, c: Nat, q: Nat) -> Real:
    return kLin(rH(w), rK(w), rJ(w), c, q)
def kTail(h: Nat, d: Nat, j: Nat) -> Real:
    return sum(gTail(shC(shO(h) + j, a), prB(h, a), chL(h) + 2) for a in range(prN(h))) if d == 5 else 0
@table(nR(), nRow())
def rB(c: Nat, w: Nat) -> Real:
    return (rr(c + 1) - rr(c)) * rLin(w, c, 0)
@table(nRow(), nR())
def rG(w: Nat, c: Nat) -> Real:
    return rB(c, w) + (0 if c == 0 else cK(rH(w), c - 1) / cPv(rH(w), c - 1) * rG(w, c - 1))
@table(nRow())
def rEr(w: Nat) -> Real:
    return (sum(cEr(rH(w), c, rLin(w, c, 1), abs(rLin(w, c, 2))) for c in range(nR())) + kTail(rH(w), rK(w), rJ(w)) ** 2 / tTau(chT(rH(w))) * pi) / rW(w)
def rEp(w: Nat) -> Real: ...
def mxJ() -> Nat: ...
@table(nCh(), nR())
def cIp(h: Nat, c: Nat) -> Real:
    return 1 / cPv(h, c)
def rDot(h: Nat, v: Nat, w: Nat) -> Real:
    return sum(rG(v, c) * rG(w, c) * cIp(h, c) for c in range(nR()))
@table(nRow(), mxJ())
def rGG(w: Nat, j: Nat) -> Real:
    return rDot(rH(w), w, rO(rH(w)) + j) if rO(rH(w)) + j <= w else 0
def chG(h: Nat, i: Nat, j: Nat) -> Real:
    return (rGG(rO(h) + i, j) if j <= i else rGG(rO(h) + j, i)) + (rEr(rO(h) + i) + rEp(rO(h) + i) if i == j else 0)
def kMd(h: Nat, d: Nat, e: Nat, j: Nat) -> Real:
    return -(2 * sum(kap(m, m, 0) * sG(j, j, chT(h), 1, 1, m) for m in range(tN(chT(h))))) if d == 0 and e == 0 else (1 if d == 0 and e == 1 else (-1 if d == 2 and e == 3 else (-wL(h, j) if d == 4 and e == 4 else (-shG(shO(h) + j) if d == 5 and e == 5 else 0))))
def kM(h: Nat, d: Nat, j: Nat, e: Nat, k: Nat) -> Real:
    return ((sWW(chT(h), chL(h), j, k, 1, k, 1, j) if e == 0 else (-sWW(chT(h), chL(h), j, k, 0, k, 1, j) if e == 2 else 0)) if d == 0 else ((sWW(chT(h), chL(h), j, k, 0, j, 1, k) if e == 0 else (-sWW(chT(h), chL(h), j, k, 0, j, 0, k) if e == 2 else 0)) if d == 2 else 0)) + (kMd(h, d, e, j) if j == k else 0)
@table(nRow(), mxJ())
def rM(w: Nat, j: Nat) -> Real:
    return kM(rH(w), rK(w), rJ(w), rK(rO(rH(w)) + j), rJ(rO(rH(w)) + j)) if j < rOf(rH(w), 6) else 0
def chI(ty: Nat, l: Nat) -> Nat: ...
def tL(ty: Nat) -> Nat: ...
@table(nRow(), mxJ())
def zG(w: Nat, j: Nat) -> Real:
    return chG(rH(w), w - rO(rH(w)), j) if j < rOf(rH(w), 6) else 0
@table(nRow(), mxJ())
def zP(w: Nat, j: Nat) -> Real:
    return sum((rM(w, b) + rM(rO(rH(w)) + b, w - rO(rH(w)))) / 2 * zG(rO(rH(w)) + b, j) for b in range(rOf(rH(w), 6))) if j < rOf(rH(w), 6) else 0
assert all(all(sN(ty, e) <= tN(ty) for e in range(2)) and all(all(uTy(uO(ty, l) + j) == ty and uLl(uO(ty, l) + j) == l and uJj(uO(ty, l) + j) == j for j in range(tK(ty))) for l in range(tN(ty))) for ty in range(nTy()))
assert all(all(shH(shO(h) + j) == h for j in range(shN(h))) and all(0 < prB(h, a) and real(chL(h) + 2) <= prB(h, a) * rr(nR()) for a in range(prN(h))) for h in range(nCh()))
assert all(rOf(h, 0) == 0 and all(rOf(h, d + 1) == rOf(h, d) + rCnt(h, d) and all(rK(rO(h) + (rOf(h, d) + j)) == d and rJ(rO(h) + (rOf(h, d) + j)) == j for j in range(rCnt(h, d))) for d in range(6)) and all(rH(rO(h) + i) == h and rK(rO(h) + i) < 6 and rJ(rO(h) + i) < rCnt(h, rK(rO(h) + i)) and 0 < rW(rO(h) + i) and 0 < rEp(rO(h) + i) for i in range(rOf(h, 6))) and sum(rW(rO(h) + i) for i in range(rOf(h, 6))) <= 1 for h in range(nCh()))
assert all(tN(ty) <= tL(ty) and shN(chI(ty, tL(ty))) == 0 and all(chI(ty, l) < nCh() and chT(chI(ty, l)) == ty and chL(chI(ty, l)) == l for l in range(tL(ty) + 1)) for ty in range(nTy()))
assert all(psd(rOf(h, 6), lambda i, j: zG(rO(h) + i, j) + sum(zG(rO(h) + a, i) * zP(rO(h) + a, j) for a in range(rOf(h, 6)))) for h in range(nCh()))

def pV(q: Nat, ty: Nat, c: Nat) -> Real: ...
def nQ() -> Nat: ...
def bxM(q: Nat) -> Real: ...
def bxN(A: Nat, k: Nat) -> Nat: ...
def bxW(k: Nat) -> Nat: ...
def bxL(q: Nat, k: Nat, ty: Nat) -> Nat: ...
def bxO(q: Nat, k: Nat, ty: Nat) -> Nat: ...
def bxA(i: Nat) -> Nat: ...
def bxB(i: Nat) -> Nat: ...
def bxC(e: Nat, i: Nat) -> Nat: ...
def bxV(q: Nat, ty: Nat, c: Nat) -> Real:
    return tTh(ty, c) if q == 0 else (tD(ty, c) if q == 1 else pV(q - 2, ty, c))
def lnA(i: Nat) -> Real:
    return (real(bxA(i)) - 1000000000000) / 1000000000
def lnB(i: Nat) -> Real:
    return (real(bxB(i)) - 10000000) / 10000000000
def bxD(A: Nat, x: Nat, y: Nat, z: Nat) -> Nat:
    return bxN(A, 3) + (x * x + y * y + z * z) - 2 * (x * bxN(A, 0) + y * bxN(A, 1) + z * bxN(A, 2))
def bxI(q: Nat, k: Nat, ty: Nat, d: Nat) -> Nat:
    return bxO(q, k, ty) + (d // bxW(k) if d < bxL(q, k, ty) * bxW(k) else bxL(q, k, ty))
@table(5)
def bxS(m: Nat) -> Real:
    return real(sum(bxN(A, m) for A in range(nC()))) * 10000000
def bxF(h: Nat, x: Nat, y: Nat, z: Nat, t0: Real, t1: Real, t2: Real, t3: Real, t4: Real) -> Real:
    return t3 + t4 * real(x * x + y * y + z * z) - 2 * (t0 * x + t1 * y + t2 * z) + real(2 * h) * (abs(t4 * x - t0) + abs(t4 * y - t1) + abs(t4 * z - t2)) + real(3 * h * h) * max(t4, 0)
def bxU(q: Nat, k: Nat, x: Nat, y: Nat, z: Nat) -> Real:
    @table(nC())
    def ixA(A: Nat) -> Nat:
        return bxI(q, k, cT(A), bxD(A, x, y, z))
    def ixT(m: Nat) -> Real:
        return real(sum(bxB(ixA(A)) * bxN(A, m) for A in range(nC()))) - bxS(m)
    return (real(sum(bxA(ixA(A)) for A in range(nC()))) - real(nC() * 1000000000000)) * 10 + bxF(2 ** k, x, y, z, ixT(0), ixT(1), ixT(2), ixT(3), ixT(4))
def bxBad(q: Nat, k: Nat, x: Nat, y: Nat, z: Nat) -> Nat:
    return 0 if bxU(q, k, x + 2 ** k, y + 2 ** k, z + 2 ** k) <= bxM(q) * 10000000000 else (1 if k == 0 else sum(sum(sum(bxBad(q, k - 1, x + a * 2 ** k, y + b * 2 ** k, z + c * 2 ** k) for c in range(2)) for b in range(2)) for a in range(2)))
assert all(bxN(A, 3) == bxN(A, 0) ** 2 + bxN(A, 1) ** 2 + bxN(A, 2) ** 2 and bxN(A, 4) == 1 and sum((real(bxN(A, k)) - (1000 * cX(A, k) + 16384)) ** 2 for k in range(3)) * 1000000000000 <= 1 and all(8100 <= bxN(A, k) and bxN(A, k) <= 24600 for k in range(3)) for A in range(nC()))
assert all(all(0 <= bxM(q) and all(rr(c + 1) <= 8 or bxV(q, ty, c) <= 0 for c in range(nR())) for q in range(nQ())) for ty in range(nTy()))
assert all(all(all(all((bxC(0, bxO(q, k, ty) + i) == 0 or 1000 * rr(bxC(0, bxO(q, k, ty) + i)) + 1.74 * real(2 ** k) <= sqrt(real(i * bxW(k)))) and bxC(0, bxO(q, k, ty) + i) <= nR() and bxC(1, bxO(q, k, ty) + i) <= nR() and ((i < bxL(q, k, ty) and sqrt(real((i + 1) * bxW(k))) + 1.74 * real(2 ** k) <= 1000 * rr(bxC(1, bxO(q, k, ty) + i))) or (bxC(1, bxO(q, k, ty) + i) == nR() and 0 <= lnA(bxO(q, k, ty) + i) and 0 <= lnB(bxO(q, k, ty) + i))) and all(c < bxC(0, bxO(q, k, ty) + i) or (bxV(q, ty, c) <= lnA(bxO(q, k, ty) + i) + lnB(bxO(q, k, ty) + i) * max(1000 * rr(c) - 0.000001, 0) ** 2 and bxV(q, ty, c) <= lnA(bxO(q, k, ty) + i) + lnB(bxO(q, k, ty) + i) * (1000 * rr(c + 1) + 0.000001) ** 2) for c in range(bxC(1, bxO(q, k, ty) + i))) for i in range(bxL(q, k, ty) + 1)) for k in range(9)) for q in range(nQ())) for ty in range(nTy()))
assert all(all(all(all(bxBad(q, 8, 512 * a, 512 * b, 512 * c) == 0 for q in range(nQ())) for c in range(64)) for b in range(64)) for a in range(64))

def bQ(t: Nat) -> Nat: ...
def pvP(ty: Nat, t: Nat, r: Real) -> Real:
    return pC(ty, t, 0) + pC(ty, t, 1) * r ** 8 + pC(ty, t, 2) * r ** 16
def pvD(ty: Nat, t: Nat, r: Real) -> Real:
    return 4 * pC(ty, t, 1) * r ** 6 + 8 * pC(ty, t, 2) * r ** 14
@table(nTy(), nHi(), mxM(), oV() + 4)
def mjK(ty: Nat, t: Nat, a: Nat, o: Nat) -> Real:
    return tco(3 + oV(), mC(ty, t, a), mB(ty, t, a), o)
def mjF(m0: Real, m1: Real, p0: Real, p1: Real, d: Real) -> Real:
    return m0 * p0 + min(m0 * p1 + m1 * p0, 0) * d + min(m1 * p1, 0) * d ** 2
def mjU(ty: Nat, t: Nat, c: Nat) -> Real:
    @table(mN(ty, t))
    def mjE(a: Nat) -> Real:
        return exp(-mB(ty, t, a) * rr(c) ** 2)
    def mjM(o: Nat) -> Real:
        return sum(mjK(ty, t, a, o) * mjE(a) for a in range(mN(ty, t)))
    return mjF(mjM(0) + min(mjM(2), 0) * (rr(c + 1) ** 2 - rr(c) ** 2) ** 2 - sum(abs(mjM(3 + k)) * rD(c, k) for k in range(oV() + 1)), mjM(1), pvP(ty, t, rr(c)), pvD(ty, t, rr(c)), rr(c + 1) ** 2 - rr(c) ** 2)
def krR(c: Nat) -> Real:
    return 0.001 * 1.0005 ** c
def krM(r: Real, o: Nat) -> Real:
    return sum(tco(2, bW(t), bT(t), o) * exp(-bT(t) * r ** 2) for t in range(nBd()))
def krU(a: Real, d: Real) -> Real:
    return mjF(-(krM(a, 0) + abs(krM(a, 2)) * d ** 2), -krM(a, 1), a, 1 / (2 * a), d)
assert 0 < nTy() and 2 <= nQ() and bxM(0) <= 1 and 17 <= nC()
assert all(bQ(t) < nQ() and bxM(bQ(t)) + real(nC()) * 0.000000001 <= 1 and all(1 / pvP(ty, t, rr(nR())) <= 0.000000001 and all(1 / pvP(ty, t, rr(c)) <= bxV(bQ(t), ty, c) + 0.000000001 for c in range(nR())) for ty in range(nTy())) for t in range(nBd()))
assert all(all(t < nHi() or mN(ty, t) == 0 for ty in range(nTy())) for t in range(nBd()))
assert all(all(0 < mN(ty, t) and mB(ty, t, 0) == 0 and 1 / pvP(ty, t, rr(nR())) <= sum(mC(ty, t, a) if a == 0 else -(abs(mC(ty, t, a)) * exp(-mB(ty, t, a) * rr(nR()) ** 2)) for a in range(mN(ty, t))) and all(1 <= mjU(ty, t, c) for c in range(nR())) for ty in range(nTy())) for t in range(nHi()))
assert sum(bW(t) for t in range(nBd())) <= 1000 and sum(bW(t) / bT(t) for t in range(nBd())) <= krR(42000) and all(-1 <= krU(krR(c), krR(c + 1) ** 2 - krR(c) ** 2) for c in range(42000))
assert all(tZ(cT(A)) == (nucZ(A) if A < 17 else 0) for A in range(nC()))

def nF() -> Nat: ...
def nM() -> Nat: ...
def mzN(k: Nat) -> Nat: ...
def fS(n: Nat) -> Nat: ...
def fG(n: Nat) -> Nat: ...
def fJ(n: Nat) -> Nat: ...
def fI(A: Nat, l: Nat, m: Nat, j: Nat) -> Nat: ...
def siS(s: Nat) -> Nat: ...
def siO(s: Nat) -> Nat: ...
def piA(p: Nat) -> Nat: ...
def piH(p: Nat) -> Nat: ...
def piK(p: Nat) -> Nat: ...
def giA(g: Nat) -> Nat: ...
def giL(g: Nat) -> Nat: ...
def giM(g: Nat) -> Nat: ...
def moC(i: Nat, n: Nat) -> Real: ...
def moL(i: Nat) -> Real: ...
def moK() -> Real: ...
def moP(a: Real, b: Real, l: Nat, k: Nat, d: Real) -> Real:
    return exp(-(a * b / (a + b)) * d) * gvol(a + b) * (b / (a + b)) ** l * (a / (a + b)) ** k
@table(nC(), nC())
def moD(A: Nat, B: Nat) -> Real:
    return (cX(A, 0) - cX(B, 0)) ** 2 + (cX(A, 1) - cX(B, 1)) ** 2 + (cX(A, 2) - cX(B, 2)) ** 2
@table(mzN(0), mzN(0))
def moKK(p: Nat, q: Nat) -> Real:
    return moP(prB(piH(p), piK(p)), prB(piH(q), piK(q)), chL(piH(p)), chL(piH(q)), moD(piA(p), piA(q)))
@table(mzN(0))
def moIv(p: Nat) -> Real:
    return 1 / (2 * prB(piH(p), piK(p)))
def moR0(s: Nat, t: Nat, p: Nat, q: Nat, j: Nat) -> Real:
    return sum(shC(s, a) * sum(shC(t, b) * (moKK(p + a, q + b) * (moIv(p + a) + moIv(q + b)) ** j) for b in range(prN(shH(t)))) for a in range(prN(shH(s))))
def moR(s: Nat, t: Nat, j: Nat) -> Real:
    return moR0(siS(s), siS(t), siO(s), siO(t), j) if j <= chL(shH(siS(s))) and j <= chL(shH(siS(t))) else 0.0
@table(mzN(1), mzN(1), 4)
def moR1(s: Nat, t: Nat, j: Nat) -> Real:
    return moR(s, t, j)
@table(mzN(2), mzN(2), 12)
def moR2(s: Nat, t: Nat, j: Nat) -> Real:
    return moR(s, t, j)
@table(nC(), nC(), 3, 12)
def moX(A: Nat, B: Nat, k: Nat, p: Nat) -> Real:
    return (cX(B, k) - cX(A, k)) ** p
@table(12, 12)
def moB(d: Nat, p: Nat) -> Real:
    return real(choose(d, p))
def moV(l: Nat, m: Nat, d: Nat, A: Nat, B: Nat, a: Nat, b: Nat, c: Nat) -> Real:
    return sum(moB(d, p) * (moX(A, B, 0, p) * sum(moB(d - p, q) * (moX(A, B, 1, q) * moX(A, B, 2, d - p - q) * hT(l, m, a + p, b + q, c + (d - p - q))) for q in range(d - p + 1))) for p in range(d + 1)) / real(factorial(d))
def moW(g: Nat, B: Nat, j: Nat, p: Nat, q: Nat) -> Real:
    return moV(giL(g), giM(g), giL(g) - j, giA(g), B, p, q, j - p - q)
@table(mzN(3), nC(), 3, 3, 3)
def moW1(g: Nat, B: Nat, j: Nat, p: Nat, q: Nat) -> Real:
    return moW(g, B, j, p, q)
def moW2(g: Nat, B: Nat, j: Nat, p: Nat, q: Nat) -> Real:
    return moW1(g, B, j, p, q) if j < 3 else moW(g, B, j, p, q)
def moA(g: Nat, h: Nat, j: Nat) -> Real:
    return sum(moB(j, p) * sum(moB(j - p, q) * (moW2(g, giA(h), j, p, q) * moW2(h, giA(g), j, p, q)) for q in range(j - p + 1)) for p in range(j + 1)) / real(factorial(j)) if j <= giL(g) and j <= giL(h) else 0.0
@table(mzN(3), mzN(3), 4)
def moA1(g: Nat, h: Nat, j: Nat) -> Real:
    return moA(g, h, j)
@table(mzN(4), mzN(4), 12)
def moA2(g: Nat, h: Nat, j: Nat) -> Real:
    return moA(g, h, j)
def moO(s: Nat, t: Nat, g: Nat, h: Nat) -> Real:
    return sum(moR1(s, t, j) * moA1(g, h, j) if j < 4 else moR2(s, t, j) * moA2(g, h, j) for j in range(min(giL(g), giL(h)) + 1))
@table(nF(), nF())
def moS(a: Nat, b: Nat) -> Real:
    return moO(fS(a), fS(b), fG(a), fG(b)) if b <= a else 0.0
@table(nM(), nF())
def moE(i: Nat, a: Nat) -> Real:
    return shG(siS(fS(a))) * moC(i, a)
@table(nM(), nF())
def moH(j: Nat, a: Nat) -> Real:
    return sum(moS(a, b) * moE(j, b) for b in range(a)) + moS(a, a) * moE(j, a) / 2
@table(nM(), nM())
def moT(i: Nat, j: Nat) -> Real:
    return sum(moE(i, a) * moH(j, a) for a in range(nF()))
@table(nM(), nM())
def moN(i: Nat, j: Nat) -> Real:
    return sum(moE(i, a) * moC(j, a) for a in range(nF()))
def moTotal() -> Real:
    return nucRep - twoE - 68 * (bxM(1) + sum(tDi(cT(A)) for A in range(nC())) + moK()) - 4 * sum(moL(i) * moT(i, i) for i in range(nM()))
assert all(cT(A) < nTy() for A in range(nC()))
assert all(giA(fG(n)) < nC() and giL(fG(n)) < tL(cT(giA(fG(n)))) and giM(fG(n)) < 2 * giL(fG(n)) + 1 and fJ(n) < shN(chI(cT(giA(fG(n))), giL(fG(n)))) and fI(giA(fG(n)), giL(fG(n)), giM(fG(n)), fJ(n)) == n and shO(chI(cT(giA(fG(n))), giL(fG(n)))) + fJ(n) == siS(fS(n)) for n in range(nF()))
assert all(all(all(all(fI(A, l, m, j) < nF() and giA(fG(fI(A, l, m, j))) == A and giL(fG(fI(A, l, m, j))) == l and giM(fG(fI(A, l, m, j))) == m and fJ(fI(A, l, m, j)) == j for j in range(shN(chI(cT(A), l)))) for m in range(2 * l + 1)) for l in range(tL(cT(A)))) for A in range(nC()))
assert all(shH(siS(fS(n))) < nCh() and chL(shH(siS(fS(n)))) == giL(fG(n)) and all(piA(siO(fS(n)) + a) == giA(fG(n)) and piH(siO(fS(n)) + a) == shH(siS(fS(n))) and piK(siO(fS(n)) + a) == a for a in range(prN(shH(siS(fS(n)))))) for n in range(nF()))
assert 0 < moK() and all(0 < moL(i) for i in range(nM())) and all(n < nM() or 0 <= shG(siS(fS(n))) for n in range(nF()))
assert psd(nM(), lambda i, j: -moN(i, j) - (moL(i) if i == j else 0.0) - (1 - moL(i)) * (1 - moL(j)) * (moT(i, j) + moT(j, i)) / moK())

def uM() -> Nat: ...
def uA(p: Nat) -> Real: ...
def uX(p: Nat, k: Nat) -> Real: ...
def uC(i: Nat, p: Nat) -> Real: ...
@table(uM(), uM())
def uR(p: Nat, q: Nat) -> Real:
    return (uX(p, 0) - uX(q, 0)) ** 2 + (uX(p, 1) - uX(q, 1)) ** 2 + (uX(p, 2) - uX(q, 2)) ** 2
@table(uM(), uM())
def uE(p: Nat, q: Nat) -> Real:
    return uA(p) + uA(q)
@table(uM(), uM())
def uK(p: Nat, q: Nat) -> Real:
    return exp(-(uA(p) * uA(q) / uE(p, q)) * uR(p, q))
@table(uM(), uM(), 3)
def uY(p: Nat, q: Nat, k: Nat) -> Real:
    return (uA(p) * uX(p, k) + uA(q) * uX(q, k)) / uE(p, q)
@table(uM(), uM())
def uS(p: Nat, q: Nat) -> Real:
    return uK(p, q) * gvol(uE(p, q))
def uH(p: Nat, q: Nat) -> Real:
    return uA(p) * uA(q) / uE(p, q) * (3 - 2 * (uA(p) * uA(q) / uE(p, q)) * uR(p, q)) * uS(p, q) + uK(p, q) * -(2 * pi / uE(p, q) * sum(nucZ(n) * boys(0, uE(p, q) * ((uY(p, q, 0) - nX(n, 0)) ** 2 + (uY(p, q, 1) - nX(n, 1)) ** 2 + (uY(p, q, 2) - nX(n, 2)) ** 2)) for n in range(17)))
@table(34, uM())
def uSC(i: Nat, p: Nat) -> Real:
    return sum(uS(p, q) * uC(i, q) for q in range(uM()))
@table(34, 34)
def uW(i: Nat, j: Nat) -> Real:
    return sum(uC(j, p) * uSC(i, p) for p in range(uM())) - sum(uW(k, j) * uW(k, i) / uW(k, k) for k in range(i))
@table(34, uM())
def uU(i: Nat, p: Nat) -> Real:
    return (uC(i, p) - sum(uW(k, i) / sqrt(uW(k, k)) * uU(k, p) for k in range(i))) / sqrt(uW(i, i))
@table(uM(), uM())
def uP(p: Nat, q: Nat) -> Real:
    return sum(uU(i, p) * uU(i, q) for i in range(34))
@table(uM(), uM())
def uF(p: Nat, q: Nat) -> Real:
    return (0.5 if p == q else 1) * uK(p, q) / uE(p, q)
@table(32768)
def uBx(k: Nat) -> Real:
    return exp(real(k) * 0.0005) - 1.0001
@table(32768, 5)
def uBt(k: Nat, n: Nat) -> Real:
    return boys(n, uBx(k))
@table(32768, 2)
def uBs(k: Nat, n: Nat) -> Real:
    return uBt(k, 2) / 2 if n == 0 else uBt(k, 3) / 6
def uBi(x: Real) -> Nat:
    k0 = 16384 if uBx(16384) < x else 0
    k1 = k0 + 8192 if uBx(k0 + 8192) < x else k0
    k2 = k1 + 4096 if uBx(k1 + 4096) < x else k1
    k3 = k2 + 2048 if uBx(k2 + 2048) < x else k2
    k4 = k3 + 1024 if uBx(k3 + 1024) < x else k3
    k5 = k4 + 512 if uBx(k4 + 512) < x else k4
    k6 = k5 + 256 if uBx(k5 + 256) < x else k5
    k7 = k6 + 128 if uBx(k6 + 128) < x else k6
    k8 = k7 + 64 if uBx(k7 + 64) < x else k7
    k9 = k8 + 32 if uBx(k8 + 32) < x else k8
    k10 = k9 + 16 if uBx(k9 + 16) < x else k9
    k11 = k10 + 8 if uBx(k10 + 8) < x else k10
    k12 = k11 + 4 if uBx(k11 + 4) < x else k11
    k13 = k12 + 2 if uBx(k12 + 2) < x else k12
    k14 = k13 + 1 if uBx(k13 + 1) < x else k13
    return k14
def uBd(c: Real, x: Real, k: Nat, d: Real) -> Real:
    return boys(0, x) if d < 0 else uBt(k, 0) - d * (uBt(k, 1) - d * (uBs(k, 0) - d * (uBs(k, 1) + d * uBt(k, 4)))) if c < 0 else uBt(k, 0) - d * (uBt(k, 1) - d * (uBs(k, 0) - d * (uBs(k, 1) - d * uBt(k, 4))))
def uBk(c: Real, x: Real, k: Nat) -> Real:
    return uBd(c, x, k, x - uBx(k))
def uB(c: Real, x: Real) -> Real:
    return uBk(c, x, uBi(x))
def uTerm(p: Nat, q: Nat, r: Nat, s: Nat) -> Real:
    c = uF(p, q) * uF(r, s) * (4 * uP(p, q) * uP(r, s) - uP(p, s) * uP(q, r) - uP(p, r) * uP(q, s))
    e = uE(p, q) + uE(r, s)
    return 4 * abs(c) if abs(c) < 0.0000000000001 else c * (sqrt(pi / e) * uB(c, uE(p, q) * uE(r, s) / e * ((uY(p, q, 0) - uY(r, s, 0)) ** 2 + (uY(p, q, 1) - uY(r, s, 1)) ** 2 + (uY(p, q, 2) - uY(r, s, 2)) ** 2)))
@table(uM(), uM())
def uG(p: Nat, r: Nat) -> Real:
    return sum(uTerm(p, q, r, s) for q in range(p + 1) for s in range(r + 1)) if r < p + 1 else 0
uTotal = nucRep + sum((uP(p, q) + uP(p, q)) * uH(p, q) for p in range(uM()) for q in range(uM())) + 4 * pi ** 2 * sum((1 if p == r else 2) * uG(p, r) for p in range(uM()) for r in range(p + 1))
assert all(0.0625 <= uA(p) for p in range(uM()))
assert all(0 < uW(i, i) for i in range(34))

assert -1895.4852 <= show(moTotal())
assert show(uTotal) < -1863.4972
```

## Proof

Comments that start with `-->` or `/->` are Lean's own output: what is new in the first goal and its hypotheses before the next tactic, apart from very long entries. In them, … is a subterm that hasn't changed since that goal or hypothesis was last shown.

```lean
-- Left out here: 1193 repetitive declarations (Config, unit, unitOf, …, orbitals_of_gramSchmidt).
section
noncomputable section
namespace W
open QM Real Finset Numerics
def ga (a : ℝ) (A : Space) (x : Space) : ℝ := exp (-a * ‖x - A‖ ^ 2)
def pt (X : ℕ → ℝ) : Space := !₂[X 0, X 1, X 2]
def nuc (a : ℕ) : Space := pt (nX a)
variable {a b c d : ℝ} {A B C D : Space}
theorem nuclei_eq : nuclei = nucleiOf 17 nucZ nX := by
  simp [nuclei, nucleiOf, List.range, List.range.loop, nucZ, nX, nucX]
theorem ga_gto : ga a A = gto a A 0 := by ext x; simp [ga, gto]
theorem ga_pos (x) : 0 < ga a A x := exp_pos _
@[simp] theorem ga_zero (x) : ga 0 A x = 1 := by simp [ga]
theorem trial_ga (h : 0 < a) : Trial (ga a A) := ga_gto ▸ trial_gto h
theorem nsq (x : Space) : ‖x‖ ^ 2 = x 0 ^ 2 + x 1 ^ 2 + x 2 ^ 2 := by
  simp [EuclideanSpace.norm_sq_eq, Fin.sum_univ_three]
theorem dsq (X Y : ℕ → ℝ) : ‖pt X - pt Y‖ ^ 2 = (X 0 - Y 0) ^ 2 + (X 1 - Y 1) ^ 2 + (X 2 - Y 2) ^ 2 := by
  simp [nsq, pt]
theorem pc_pt (X Y : ℕ → ℝ) : productCentre a (pt X) b (pt Y) = pt fun k => (a * X k + b * Y k) / (a + b) := by
  ext k; fin_cases k <;> simp [productCentre, pt]
theorem ga_mul (h : 0 < a + b) (x) : ga a A x * ga b B x =
    exp (-(a * b / (a + b)) * ‖A - B‖ ^ 2) * ga (a + b) (productCentre a A b B) x := by
  simp only [ga, ← exp_add, nsq, productCentre, PiLp.sub_apply]
  congr 1; field_simp; ring
theorem ex00 (h u v) : qm_expansion 0 0 0 h u v = 1 := by rw [qm_expansion]; simp
theorem pc0 (h : 0 < a) : productCentre a A 0 B = A := by
  ext k; /-> k : Fin 3  ⊢ (productCentre a A 0 B).ofLp k = A.ofLp k -/ simp [productCentre, h.ne']
theorem ga_int (h : 0 < a) : ∫ x, ga a A x = gvol a := by
  have := gto_overlap (a := a) (b := 0) (A := A) (B := A) (l := 0) (m := 0) (by simpa)
  --> this : ∫ (x : Space), gto a A 0 x * gto 0 A 0 x = ∏ k, qm_overlap a (A.ofLp k) (0 k) 0 (A.ofLp k) (0 k)
  simp [← ga_gto, qm_overlap, qm_product, ex00, -sqrt_div, -sqrt_div'] at this
  --> this : ∫ (x : Space), ga a A x = √(π / a) ^ 3
  rw [this, gvol, pow_succ, sq_sqrt (by positivity)]
theorem gvol_pos (h : 0 < a) : 0 < gvol a := by unfold gvol; positivity
theorem ga_ov (h : 0 < a + b) : ∫ x, ga a A x * ga b B x =
    exp (-(a * b / (a + b)) * ‖A - B‖ ^ 2) * gvol (a + b) := by
  simp only [ga_mul h, integral_const_mul, ga_int h]
theorem ga_coul (h : 0 < a) : ∫ x, 1 / ‖x - C‖ * ga a A x = 2 * π / a * boys 0 (a * ‖A - C‖ ^ 2) := by
  have := gto_coulomb (a := a) (b := 0) (A := A) (B := A) (C := C) (l := 0) (m := 0) (by simpa)
  simpa [← ga_gto, hermiteSum, qm_product, ex00, pc0 h, hermiteCoulomb_zero, nsq] using this
theorem ga_eri (h : 0 < a) (hb : 0 < b) : ∫ x, ∫ y, ga a A x * ga b B y / ‖x - y‖ =
    2 * π ^ 2 * √(π / (a + b)) / (a * b) * boys 0 (a * b / (a + b) * ‖A - B‖ ^ 2) := by
  have := gto_repulsion (a := a) (b := 0) (A := A) (B := A) (l := 0) (m := 0) (c := b) (d := 0) (C := B) (D := B)
    (n := 0) (o := 0) (by simpa) (by simpa)
  --> this : ∫ (x : Space) (y : Space), gto a A 0 x * gto 0 A 0 x * (gto b B 0 y * gto 0 B 0 y) / ‖x - y‖ = 2 * π ^ 2 * √(π / (a + 0 + (b + 0))) / ((a + 0) * (b + 0)) * hermiteSum a A 0 0 A 0 fun t => hermiteSum b B 0 0 B 0 fun s => (-1) ^ (s 0 + s 1 + s 2) * hermiteCoulomb 0 ((a + 0) * (b + 0) / (a + 0 + (b + 0))) (t + s) (productCentre a A 0 A - productCentre b B 0 B)
  simpa [← ga_gto, hermiteSum, qm_product, ex00, pc0 h, pc0 hb, hermiteCoulomb_zero, nsq] using this
theorem ga_kin (h : 0 < a + b) : ∑ k, (∫ x, pd (unit k) (ga a A) x * pd (unit k) (ga b B) x) / 2 =
    a * b / (a + b) * (3 - 2 * (a * b / (a + b)) * ‖A - B‖ ^ 2) * ∫ x, ga a A x * ga b B x := by
  have e (A B : ℝ) : qm_slopes a A 0 b B 0 = 2 * (a * b / (a + b)) * (1 - 2 * (a * b / (a + b)) * (A - B) ^ 2) * qm_overlap a A 0 b B 0 := by
    simp [qm_slopes, qm_overlap, qm_product, qm_expansion]; field_simp; /-> ⊢ a * b * (2 * a * b * (A - B) * (B - A) + (a + b)) = a * b * (a + b - 2 * a * b * (A - B) ^ 2) -/ ring
  simp [ga_gto, gto_slopes h, gto_overlap h, e, Fin.sum_univ_three, Fin.prod_univ_three, nsq]
  ring
def vnuc (x : Space) : ℝ := -∑ a ∈ range 17, nucZ a / ‖x - nuc a‖
@[fun_prop] theorem weight_vnuc : Weight vnuc := by unfold vnuc; fun_prop
theorem ga_vnuc (h : 0 < a) : ∫ x, vnuc x * ga a A x = -(2 * π / a * ∑ n ∈ range 17, nucZ n * boys 0 (a * ‖A - nuc n‖ ^ 2)) := by
  have this (x) : vnuc x * ga a A x = -∑ n ∈ range 17, nucZ n * (1 / ‖x - nuc n‖ * ga a A x) := by
    simp only [vnuc, neg_mul, sum_mul]; congr 2; ext; /-> x✝ : ℕ  ⊢ nucZ x✝ / ‖x - nuc x✝‖ * ga a A x = nucZ x✝ * (1 / ‖x - nuc x✝‖ * ga a A x) -/ ring
  simp only [this, integral_neg]
  --> ⊢ -∫ (a_1 : Space), ∑ n ∈ range 17, nucZ n * (1 / ‖a_1 - nuc n‖ * ga a A a_1) = …
  rw [integral_finset_sum]
  --> ⊢ -∑ i ∈ range 17, ∫ (a_1 : Space), nucZ i * (1 / ‖a_1 - nuc i‖ * ga a A a_1) = …
  · simp only [integral_const_mul, ga_coul h, mul_sum]; congr 2; ext; /-> x✝ : ℕ  ⊢ nucZ x✝ * (2 * π / a * boys 0 (a * ‖A - nuc x✝‖ ^ 2)) = 2 * π / a * (nucZ x✝ * boys 0 (a * ‖A - nuc x✝‖ ^ 2)) -/ ring
  --> ⊢ ∀ i ∈ range 17, Integrable (fun a_2 => nucZ i * (1 / ‖a_2 - nuc i‖ * ga a A a_2)) volume
  · intro n _
    --> n : ℕ;  a✝ : n ∈ range 17  ⊢ Integrable (fun a_1 => nucZ n * (1 / ‖a_1 - nuc n‖ * ga a A a_1)) volume
    have := trial_ga (A := A) h
    --> this : Trial (ga a A)
    fun_prop
theorem sum_sym (n : ℕ) (f : ℕ → ℕ → ℝ) : ∑ p ∈ range n, ∑ q ∈ range n, f p q =
    ∑ p ∈ range n, ∑ q ∈ range (p + 1), (if p = q then 0.5 else 1) * (f p q + f q p) := by
  induction n with
  | zero => simp
  | succ n ih =>
    rw [sum_range_succ (fun p => ∑ q ∈ range (p + 1), _), ← ih]
    simp only [sum_range_succ, sum_add_distrib]
    rw [sum_congr rfl (f := fun q => (if n = q then 0.5 else 1) * (f n q + f q n)) (g := fun q => f n q + f q n) (fun q hq => by simp [(mem_range.1 hq).ne'])]
    simp [sum_add_distrib]; ring
theorem sum_sym' (n : ℕ) (f : ℕ → ℕ → ℝ) (h : ∀ p q, f q p = f p q) : ∑ p ∈ range n, ∑ q ∈ range n, f p q =
    ∑ p ∈ range n, ∑ q ∈ range (p + 1), (if p = q then 1 else 2) * f p q := by
  rw [sum_sym]; refine sum_congr rfl fun p _ => sum_congr rfl fun q _ => ?_
  --> p : ℕ;  x✝¹ : p ∈ range n;  q : ℕ;  x✝ : q ∈ range (p + 1)
  --> ⊢ (if p = q then 0.5 else 1) * (f p q + f q p) = (if p = q then 1 else 2) * f p q
  rw [h p q]; /-> ⊢ (if p = q then 0.5 else 1) * (f p q + f p q) = (if p = q then 1 else 2) * f p q -/ split_ifs <;> ring
end W
end
end

-- Module Harm
section
noncomputable section
namespace W
open QM Real Finset Numerics MeasureTheory
structure HH (l : ℕ) (f : Space → ℝ) : Prop where
  s : ContDiff ℝ (⊤ : ℕ∞) f
  e : ∀ x, ∑ k, x k * pd (unit k) f x = l * f x
  h : ∀ x, ∑ k, pd (unit k) (pd (unit k) f) x = 0
variable {l l' : ℕ} {f g : Space → ℝ}
theorem spd (h : ContDiff ℝ (⊤ : ℕ∞) f) (v) : ContDiff ℝ (⊤ : ℕ∞) (pd v f) := by fun_prop
theorem sdf (h : ContDiff ℝ (⊤ : ℕ∞) f) {x} : DifferentiableAt ℝ f x := h.differentiable (by simp) x
theorem pdc (v x : Space) (k) : pd v (fun y : Space => y k) x = v k :=
  pd_of_hasFDerivAt (EuclideanSpace.proj (𝕜 := ℝ) k).hasFDerivAt
theorem HH.const (h : HH 0 f) : ∃ c, f = fun _ => c := by
  refine ⟨f 0, funext fun x => ?_⟩
  --> x : Space  ⊢ f x = f 0
  have d (t : ℝ) : HasDerivAt (fun t : ℝ => f (t • x)) (pd x f (t • x)) t := by
    have := (sdf h.s).hasFDerivAt.comp_hasDerivAt t ((hasDerivAt_id t).smul_const x)
    --> this : HasDerivAt (f ∘ fun y => id y • x) ((fderiv ℝ f (id t • x)) (1 • x)) t
    rwa [one_smul] at this
  obtain ⟨t, ht, e⟩ := exists_hasDerivAt_eq_slope _ _ one_pos (fun t _ => (d t).continuousAt.continuousWithinAt) fun t _ => d t
  --> t : ℝ;  ht : t ∈ Set.Ioo 0 1;  e : pd x f (t • x) = (f (1 • x) - f (0 • x)) / (1 - 0)
  have := h.e (t • x)
  --> this : ∑ k, (t • x).ofLp k * pd (unit k) f (t • x) = ↑0 * f (t • x)
  simp only [PiLp.smul_apply, smul_eq_mul, mul_assoc, ← mul_sum, ← Sphere.pd_eq_sum, e] at this
  --> this : t * ((f (1 • x) - f (0 • x)) / (1 - 0)) = ↑0 * f (t • x)
  simpa [ht.1.ne', sub_eq_zero] using this
theorem pdk (v : Space) (c : ℝ) : pd v (fun _ => c) = fun _ => 0 := by ext; simp [pd]
theorem HH.d (h : HH l f) (v) : HH (l - 1) (pd v f) := by
  have s := h.s
  --> s : ContDiff ℝ (↑⊤) f
  rcases l with _ | l
  --> h : HH 0 f  ⊢ HH (0 - 1) (pd v f)
  · obtain ⟨c, rfl⟩ := h.const
    --> c : ℝ;  s : ContDiff ℝ ↑⊤ fun x => c;  h : HH 0 fun x => c  ⊢ HH (0 - 1) (pd v fun x => c)
    exact ⟨spd s v, by simp [pdk], by simp [pdk]⟩
  --> h : HH (l + 1) f  ⊢ HH (l + 1 - 1) (pd v f)
  refine ⟨spd s v, fun x => ?_, fun x => ?_⟩
  --> x : Space  ⊢ ∑ k, x.ofLp k * pd (unit k) (pd v f) x = ↑(l + 1 - 1) * pd v f x
  · have := congrArg (pd v · x) (funext h.e)
    --> this : pd v (fun x => ∑ k, x.ofLp k * pd (unit k) f x) x = pd v (fun x => ↑(l + 1) * f x) x
    beta_reduce at this
    rw [pd_const_mul, pd_sum _ fun k _ => sdf (by fun_prop)] at this
    --> this : ∑ i, pd v (fun x => x.ofLp i * pd (unit i) f x) x = ↑(l + 1) * pd v f x
    have e (k) : pd v (fun y : Space => y k * pd (unit k) f y) x = v k * pd (unit k) f x + x k * pd (unit k) (pd v f) x := by
      rw [pd_mul (by fun_prop) (sdf (spd s _)), pdc, pd_comm s]
    simp only [e, sum_add_distrib] at this
    --> this : ∑ x_1, v.ofLp x_1 * pd (unit x_1) f x + ∑ x_1, x.ofLp x_1 * pd (unit x_1) (pd v f) x = ↑(l + 1) * pd v f x
    rw [← Sphere.pd_eq_sum] at this
    --> this : pd v f x + ∑ x_1, x.ofLp x_1 * pd (unit x_1) (pd v f) x = ↑(l + 1) * pd v f x
    push_cast at this ⊢; /-> this : pd v f x + ∑ x_1, x.ofLp x_1 * pd (unit x_1) (pd v f) x = (↑l + 1) * pd v f x  ⊢ ∑ x_1, x.ofLp x_1 * pd (unit x_1) (pd v f) x = ↑l * pd v f x -/ linarith
  --> x : Space  ⊢ ∑ k, pd (unit k) (pd (unit k) (pd v f)) x = 0
  · have := congrArg (pd v · x) (funext h.h)
    --> this : pd v (fun x => ∑ k, pd (unit k) (pd (unit k) f) x) x = pd v (fun x => 0) x
    simp only [pdk] at this
    --> this : pd v (fun x => ∑ k, pd (unit k) (pd (unit k) f) x) x = 0
    rw [pd_sum _ fun k _ => sdf (spd (spd s _) _)] at this
    --> this : ∑ i, pd v (pd (unit i) (pd (unit i) f)) x = 0
    rw [← this]; refine sum_congr rfl fun k _ => ?_
    --> k : Fin 3;  x✝ : k ∈ univ
    --> ⊢ pd (unit k) (pd (unit k) (pd v f)) x = pd v (pd (unit k) (pd (unit k) f)) x
    rw [show pd (unit k) (pd v f) = pd v (pd (unit k) f) from funext fun _ => pd_comm s _, pd_comm (spd s _)]
theorem funk {x : Space} (hx : ‖x‖ = 1) (n : ℕ) (h : HH l f) :
    ∫ ω, inner ℝ x ω ^ n * f ω ∂solidAngle = hMu n l * f x := by
  induction n using Nat.strong_induction_on generalizing l f with | _ n ih => ?_
  --> ih : ∀ m < n, ∀ {l : ℕ} {f : Space → ℝ}, HH l f → ∫ (ω : Space), inner ℝ x ω ^ m * f ω ∂solidAngle = hMu m l * f x
  have s := h.s
  --> s : ContDiff ℝ (↑⊤) f
  have c := s.continuous
  --> c : Continuous f
  rcases n with _ | n
  --> ih : ∀ m < 0, ∀ {l : ℕ} {f : Space → ℝ}, HH l f → ∫ (ω : Space), inner ℝ x ω ^ m * f ω ∂solidAngle = hMu m l * f x
  --> ⊢ ∫ (ω : Space), inner ℝ x ω ^ 0 * f ω ∂solidAngle = hMu 0 l * f x
  · rw [hMu]
    --> ⊢ … = (if 0 = 0 then if l = 0 then 4 * π else 0 else ((↑(0 - 1) * if 0 = 1 then 0 else hMu (0 - 2) l) + ↑l * hMu (0 - 1) (l - 1)) / ↑(0 + l + 1)) * f x
    rcases l with _ | l
    --> h : HH 0 f
    --> ⊢ … = (if 0 = 0 then if 0 = 0 then 4 * π else 0 else ((↑(0 - 1) * if 0 = 1 then 0 else hMu (0 - 2) 0) + ↑0 * hMu (0 - 1) (0 - 1)) / ↑(0 + 0 + 1)) * f x
    · obtain ⟨c, rfl⟩ := h.const
      --> c✝ : ℝ;  s : ContDiff ℝ ↑⊤ fun x => c✝;  c : Continuous fun x => c✝;  h : HH 0 fun x => c✝
      --> ⊢ ∫ (ω : Space), inner ℝ x ω ^ 0 * (fun x => c✝) ω ∂solidAngle = … * (fun x => c✝) x
      rw [integral_solidAngle (by fun_prop)]; simp; /-> ⊢ (1 + 1) * ((π + π) * c✝) = 4 * π * c✝ -/ ring
    --> h : HH (l + 1) f
    --> ⊢ … = (if 0 = 0 then if l + 1 = 0 then 4 * π else 0 else ((↑(0 - 1) * if 0 = 1 then 0 else hMu (0 - 2) (l + 1)) + ↑(l + 1) * hMu (0 - 1) (l + 1 - 1)) / ↑(0 + (l + 1) + 1)) * f x
    have c1 (k) := (spd s (unit k)).continuous
    --> c1 : ∀ (k : Fin 3), Continuous (pd (unit k) f)
    have c2 (k) := (spd (spd s (unit k)) (unit k)).continuous
    --> c2 : ∀ (k : Fin 3), Continuous (pd (unit k) (pd (unit k) f))
    have b (k) := solidAngle_by_parts (spd s (unit k)) (unit k)
    --> b : ∀ (k : Fin 3), ∫ (ω : Space), pd (unit k) (pd (unit k) f) ω - inner ℝ (unit k) ω * (pd ω (pd (unit k) f) ω + 2 * pd (unit k) f ω) ∂solidAngle = 0
    have e (k ω) : pd ω (pd (unit k) f) ω = l * pd (unit k) f ω := by rw [Sphere.pd_eq_sum]; /-> ⊢ ∑ k_1, ω.ofLp k_1 * pd (unit k_1) (pd (unit k) f) ω = ↑l * pd (unit k) f ω -/ exact (h.d _).e ω
    have i (k) (ω : Space) : inner ℝ (unit k) ω = ω k := by simp [unit, EuclideanSpace.inner_single_left]
    simp only [e, i] at b
    --> b : ∀ (k : Fin 3), ∫ (ω : Space), pd (unit k) (pd (unit k) f) ω - ω.ofLp k * (↑l * pd (unit k) f ω + 2 * pd (unit k) f ω) ∂solidAngle = 0
    have := sum_eq_zero (s := univ) fun k _ => b k
    --> this : ∑ x, ∫ (ω : Space), pd (unit x) (pd (unit x) f) ω - ω.ofLp x * (↑l * pd (unit x) f ω + 2 * pd (unit x) f ω) ∂solidAngle = 0
    rw [← integral_finsetSum _ fun k _ => integrable_solidAngle (by fun_prop),
      solidAngle_congr (g := fun ω => -((l + 2) * (l + 1)) * f ω), integral_const_mul] at this
    --> this : -((↑l + 2) * (↑l + 1)) * ∫ (a : Space), f a ∂solidAngle = 0
    · simpa using (mul_eq_zero.1 this).resolve_left (neg_ne_zero.2 (by positivity))
    --> this : ∫ (a : Space), ∑ i, (pd (unit i) (pd (unit i) f) a - a.ofLp i * (↑l * pd (unit i) f a + 2 * pd (unit i) f a)) ∂solidAngle = 0
    --> ⊢ ∀ (ω : Space), ‖ω‖ = 1 → ∑ i, (pd (unit i) (pd (unit i) f) ω - ω.ofLp i * (↑l * pd (unit i) f ω + 2 * pd (unit i) f ω)) = -((↑l + 2) * (↑l + 1)) * f ω
    intro ω _
    --> ω : Space;  a✝ : ‖ω‖ = 1
    have h1 := h.e ω; have h2 := h.h ω
    --> h1 : ∑ k, ω.ofLp k * pd (unit k) f ω = ↑(l + 1) * f ω;  h2 : ∑ k, pd (unit k) (pd (unit k) f) ω = 0
    simp only [Fin.sum_univ_three] at h1 h2 ⊢; push_cast at h1
    --> h2 : pd (unit 0) (pd (unit 0) f) ω + pd (unit 1) (pd (unit 1) f) ω + pd (unit 2) (pd (unit 2) f) ω = 0
    --> h1 : ω.ofLp 0 * pd (unit 0) f ω + ω.ofLp 1 * pd (unit 1) f ω + ω.ofLp 2 * pd (unit 2) f ω = (↑l + 1) * f ω
    --> ⊢ pd (unit 0) (pd (unit 0) f) ω - ω.ofLp 0 * (↑l * pd (unit 0) f ω + 2 * pd (unit 0) f ω) + (pd (unit 1) (pd (unit 1) f) ω - ω.ofLp 1 * (↑l * pd (unit 1) f ω + 2 * pd (unit 1) f ω)) + (pd (unit 2) (pd (unit 2) f) ω - ω.ofLp 2 * (↑l * pd (unit 2) f ω + 2 * pd (unit 2) f ω)) = -((↑l + 2) * (↑l + 1)) * f ω
    linear_combination h2 - (l + 2) * h1
  --> ih : ∀ m < n + 1, …  ⊢ ∫ (ω : Space), inner ℝ x ω ^ (n + 1) * f ω ∂solidAngle = hMu (n + 1) l * f x
  have c1 := (spd s x).continuous
  --> c1 : Continuous (pd x f)
  have si : ContDiff ℝ (⊤ : ℕ∞) fun ω : Space => inner ℝ x ω := (innerSL ℝ x).contDiff
  have b := solidAngle_by_parts ((si.pow n).mul s) x
  --> b : ∫ (ω : Space), pd x (fun x_1 => inner ℝ x x_1 ^ n * f x_1) ω - inner ℝ x ω * (pd ω (fun x_1 => inner ℝ x x_1 ^ n * f x_1) ω + 2 * (inner ℝ x ω ^ n * f ω)) ∂solidAngle = 0
  have pi (v ω : Space) : pd v (fun ω => inner ℝ x ω) ω = inner ℝ x v := pd_of_hasFDerivAt (innerSL ℝ x).hasFDerivAt
  have eu (ω) : pd ω f ω = l * f ω := by rw [Sphere.pd_eq_sum, h.e]
  rw [solidAngle_congr (g := fun ω => n * (inner ℝ x ω ^ (n - 1) * f ω) + inner ℝ x ω ^ n * pd x f ω - (n + l + 2) * (inner ℝ x ω ^ (n + 1) * f ω)),
    integral_sub, integral_add, integral_const_mul, integral_const_mul, ih _ (by omega) h, ih n (by omega) (h.d x), eu] at b
  --> b : ↑n * (hMu (n - 1) l * f x) + hMu n (l - 1) * (↑l * f x) - (↑n + ↑l + 2) * ∫ (a : Space), inner ℝ x a ^ (n + 1) * f a ∂solidAngle = 0
  · rw [hMu, if_neg (by omega), div_mul_eq_mul_div, eq_div_iff (by positivity)]
    --> ⊢ (∫ (ω : Space), inner ℝ x ω ^ (n + 1) * f ω ∂solidAngle) * ↑(n + 1 + l + 1) = ((↑(n + 1 - 1) * if n + 1 = 1 then 0 else hMu (n + 1 - 2) l) + ↑l * hMu (n + 1 - 1) (l - 1)) * f x
    rcases n with _ | n <;> simp at b ⊢ <;> linarith
  --> b : ∫ (a : Space), ↑n * (inner ℝ x a ^ (n - 1) * f a) + inner ℝ x a ^ n * pd x f a ∂solidAngle - ∫ (a : Space), (↑n + ↑l + 2) * (inner ℝ x a ^ (n + 1) * f a) ∂solidAngle = 0
  --> ⊢ Integrable (fun a => ↑n * (inner ℝ x a ^ (n - 1) * f a)) solidAngle
  iterate 4 exact integrable_solidAngle (by fun_prop)
  --> ⊢ ∀ (ω : Space), ‖ω‖ = 1 → pd x (fun x_1 => inner ℝ x x_1 ^ n * f x_1) ω - inner ℝ x ω * (pd ω (fun x_1 => inner ℝ x x_1 ^ n * f x_1) ω + 2 * (inner ℝ x ω ^ n * f ω)) = ↑n * (inner ℝ x ω ^ (n - 1) * f ω) + inner ℝ x ω ^ n * pd x f ω - (↑n + ↑l + 2) * (inner ℝ x ω ^ (n + 1) * f ω)
  intro ω _
  --> ω : Space;  a✝ : ‖ω‖ = 1
  simp only [pd_mul (sdf (si.pow n)) (sdf s), pd_pow (sdf si), pi, eu, real_inner_self_eq_norm_sq, hx]
  --> ⊢ ↑n * inner ℝ x ω ^ (n - 1) * 1 ^ 2 * f ω + inner ℝ x ω ^ n * pd x f ω - inner ℝ x ω * (↑n * inner ℝ x ω ^ (n - 1) * inner ℝ x ω * f ω + inner ℝ x ω ^ n * (↑l * f ω) + 2 * (inner ℝ x ω ^ n * f ω)) = …
  rcases n with _ | n <;> simp <;> ring
theorem hMu_z (n l) (h : n < l) : hMu n l = 0 := by
  induction n using Nat.strong_induction_on generalizing l with | _ n ih => ?_
  --> ih : ∀ m < n, ∀ (l : ℕ), m < l → hMu m l = 0
  rw [hMu]; by_cases h0 : n = 0
  --> h0 : n = 0
  --> ⊢ (if n = 0 then if l = 0 then 4 * π else 0 else ((↑(n - 1) * if n = 1 then 0 else hMu (n - 2) l) + ↑l * hMu (n - 1) (l - 1)) / ↑(n + l + 1)) = 0
  · rw [if_pos h0, if_neg (by omega)]
  --> h0 : ¬n = 0
  --> ⊢ (if n = 0 then if l = 0 then 4 * π else 0 else ((↑(n - 1) * if n = 1 then 0 else hMu (n - 2) l) + ↑l * hMu (n - 1) (l - 1)) / ↑(n + l + 1)) = 0
  · simp [h0, ih (n - 2) (by omega) l (by omega), ih (n - 1) (by omega) (l - 1) (by omega)]
theorem hMu_p (n) : 0 < hMu n n := by
  induction n with
  --> ⊢ 0 < hMu 0 0
  | zero => rw [hMu]; /-> ⊢ 0 < if 0 = 0 then if 0 = 0 then 4 * π else 0 else ((↑(0 - 1) * if 0 = 1 then 0 else hMu (0 - 2) 0) + ↑0 * hMu (0 - 1) (0 - 1)) / ↑(0 + 0 + 1) -/ simp [pi_pos]
  --> ih : 0 < hMu n n  ⊢ 0 < hMu (n + 1) (n + 1)
  | succ n ih => rw [hMu]; simp [hMu_z (n - 1) (n + 1) (by omega)]; /-> ⊢ 0 < (↑n + 1) * hMu n n / (↑n + 1 + (↑n + 1) + 1) -/ positivity
abbrev I2 := Σ _ : ℕ, ℕ
def LM (n : ℕ) : Finset I2 := (range n).sigma fun l => range (2 * l + 1)
def Yh (a : I2) : Space → ℝ := solidHarmonic a.1 (a.2 - a.1)
abbrev OK (a : I2) := a.2 < 2 * a.1 + 1
variable {a b : I2} {n : ℕ}
theorem mLM : a ∈ LM n ↔ a.1 < n ∧ OK a := by simp only [LM, mem_sigma, mem_range]
theorem okLM (h : a ∈ LM n) : OK a := (mLM.1 h).2
theorem okI (h : OK a) : (a.2 - a.1 : ℤ) ∈ Icc (-a.1 : ℤ) a.1 := by unfold OK at h; rw [mem_Icc]; /-> h : a.snd < 2 * a.fst + 1  ⊢ -↑a.fst ≤ ↑a.snd - ↑a.fst ∧ ↑a.snd - ↑a.fst ≤ ↑a.fst -/ omega
@[fun_prop] theorem cY (a) : Continuous (Yh a) := (contDiff_solidHarmonic _ _).continuous
theorem hY (h : OK a) : HH a.1 (Yh a) := ⟨contDiff_solidHarmonic _ _, pd_solidHarmonic (okI h), lap_solidHarmonic _ _⟩
theorem eqI : (a.1 = b.1 ∧ (a.2 - a.1 : ℤ) = b.2 - b.1) ↔ a = b := by cases a; cases b; simp; /-> fst✝¹ snd✝¹ fst✝ snd✝ : ℕ  ⊢ fst✝¹ = fst✝ → (↑snd✝¹ - ↑fst✝¹ = ↑snd✝ - ↑fst✝ ↔ snd✝¹ = snd✝) -/ omega
theorem oY (h : OK a) (h' : OK b) : ∫ ω, Yh a ω * Yh b ω ∂solidAngle = if a = b then 1 else 0 := by
  simp only [Yh, solidHarmonic_orthonormal (okI h) (okI h'), eqI]
theorem sumLM (n) (F : ℕ → ℤ → ℝ) : ∑ l ∈ range n, ∑ m ∈ Icc (-l : ℤ) l, F l m = ∑ a ∈ LM n, F a.1 (a.2 - a.1) := by
  rw [LM, sum_sigma]; /-> ⊢ … = ∑ a ∈ range n, ∑ s ∈ range (2 * a + 1), F ⟨a, s⟩.fst (↑⟨a, s⟩.snd - ↑⟨a, s⟩.fst) -/ refine sum_congr rfl fun l _ => (sum_nbij' (fun m : ℕ => (m - l : ℤ)) (fun m => (m + l).toNat) ?_ ?_ ?_ ?_ ?_).symm <;> simp <;> omega
def Zh (l : ℕ) (x ω : Space) : ℝ := ∑ m ∈ range (2 * l + 1), Yh ⟨l, m⟩ x * Yh ⟨l, m⟩ ω
@[fun_prop] theorem cZ (l x) : Continuous (Zh l x) := by unfold Zh; /-> ⊢ Continuous fun ω => ∑ m ∈ range (2 * l + 1), Yh ⟨l, m⟩ x * Yh ⟨l, m⟩ ω -/ fun_prop
theorem isum {ι} (s : Finset ι) (c : ι → ℝ) (F : ι → Space → ℝ) (h : ∀ i, Continuous (F i) := by intro _; fun_prop) :
    ∫ ω, ∑ i ∈ s, c i * F i ω ∂solidAngle = ∑ i ∈ s, c i * ∫ ω, F i ω ∂solidAngle := by
  rw [integral_finsetSum _ fun i _ => (integrable_solidAngle (h i)).const_mul _]; /-> ⊢ ∑ i ∈ s, ∫ (a : Space), c i * F i a ∂solidAngle = ∑ i ∈ s, c i * ∫ (ω : Space), F i ω ∂solidAngle -/ simp only [integral_const_mul]
theorem zrec {x : Space} (hx : ‖x‖ = 1) (n) (hg : Continuous g) : ∫ ω, Zh n x ω * g ω ∂solidAngle =
    (∫ ω, inner ℝ x ω ^ n * g ω ∂solidAngle - ∑ j ∈ range n, hMu n j * ∫ ω, Zh j x ω * g ω ∂solidAngle) / hMu n n := by
  have k (b) (hb : OK b) : ∫ ω, Yh b ω * (inner ℝ x ω ^ n - ∑ a ∈ LM (n + 1), hMu n a.1 * (Yh a x * Yh a ω)) ∂solidAngle = 0 := by
    rw [solidAngle_congr (g := fun ω => inner ℝ x ω ^ n * Yh b ω - ∑ a ∈ LM (n + 1), hMu n a.1 * Yh a x * (Yh a ω * Yh b ω)),
      integral_sub, isum _ _ _, funk hx n (hY hb), sum_congr rfl fun a ha => by rw [oY (okLM ha) hb]]
    --> ⊢ (hMu n b.fst * Yh b x - ∑ a ∈ LM (n + 1), hMu n a.fst * Yh a x * if a = b then 1 else 0) = 0
    · simp only [mul_ite, mul_one, mul_zero, sum_ite_eq', mLM, hb, and_true]; split_ifs; /-> h✝ : b.fst < n + 1  ⊢ hMu n b.fst * Yh b x - hMu n b.fst * Yh b x = 0 -/ simp
      --> h✝ : ¬b.fst < n + 1  ⊢ hMu n b.fst * Yh b x - 0 = 0
      simp [hMu_z n b.1 (by omega)]
    --> ⊢ Integrable (fun ω => inner ℝ x ω ^ n * Yh b ω) solidAngle
    iterate 2 exact integrable_solidAngle (by fun_prop)
    --> ⊢ ∀ (ω : Space), ‖ω‖ = 1 → … = inner ℝ x ω ^ n * Yh b ω - ∑ a ∈ LM (n + 1), hMu n a.fst * Yh a x * (Yh a ω * Yh b ω)
    intro ω _; rw [mul_comm, sub_mul, sum_mul]; /-> ω : Space;  a✝ : ‖ω‖ = 1  ⊢ inner ℝ x ω ^ n * Yh b ω - ∑ i ∈ LM (n + 1), hMu n i.fst * (Yh i x * Yh i ω) * Yh b ω = … -/ simp only [mul_assoc]
  have := solidHarmonic_basis.complete (fun ω => inner ℝ x ω ^ n - ∑ a ∈ LM (n + 1), hMu n a.1 * (Yh a x * Yh a ω)) (Sphere.memLp (by fun_prop)) (by
    --> ⊢ ∀ (i : (l : ℕ) × ↥(Icc (-↑l) ↑l)), ∫ (x_1 : Space), solidHarmonic i.fst (↑i.snd) x_1 * (inner ℝ x x_1 ^ n - ∑ a ∈ LM (n + 1), hMu n a.fst * (Yh a x * Yh a x_1)) ∂solidAngle = 0
    rintro ⟨l, m, hm⟩; have h := mem_Icc.1 hm
    --> l : ℕ;  m : ℤ;  hm : m ∈ Icc (-↑l) ↑l;  h : -↑l ≤ m ∧ m ≤ ↑l
    --> ⊢ ∫ (x_1 : Space), solidHarmonic ⟨l, ⟨m, hm⟩⟩.fst (↑⟨l, ⟨m, hm⟩⟩.snd) x_1 * … ∂solidAngle = 0
    have := k ⟨l, (m + l).toNat⟩ (by simp only [OK]; /-> ⊢ (m + ↑l).toNat < 2 * l + 1 -/ omega)
    --> this : ∫ (ω : Space), Yh ⟨l, (m + ↑l).toNat⟩ ω * (inner ℝ x ω ^ n - ∑ a ∈ LM (n + 1), hMu n a.fst * (Yh a x * Yh a ω)) ∂solidAngle = 0
    rwa [show Yh ⟨l, (m + l).toNat⟩ = solidHarmonic l m from congrArg (solidHarmonic l) (by simp only []; omega)] at this)
  --> this : (fun ω => inner ℝ x ω ^ n - ∑ a ∈ LM (n + 1), hMu n a.fst * (Yh a x * Yh a ω)) =ᵐ[solidAngle] 0
  have e : ∫ ω, inner ℝ x ω ^ n * g ω ∂solidAngle = ∫ ω, ∑ j ∈ range (n + 1), hMu n j * (Zh j x ω * g ω) ∂solidAngle :=
    integral_congr_ae (this.mono fun ω h => by
      --> ω : Space;  h : (fun ω => inner ℝ x ω ^ n - ∑ a ∈ LM (n + 1), hMu n a.fst * (Yh a x * Yh a ω)) ω = 0 ω
      --> ⊢ (fun ω => inner ℝ x ω ^ n * g ω) ω = (fun ω => ∑ j ∈ range (n + 1), hMu n j * (Zh j x ω * g ω)) ω
      simp only [sub_eq_zero.1 h, LM, sum_sigma, Zh, sum_mul, mul_sum, mul_assoc])
  rw [e, isum _ _ _, sum_range_succ, eq_div_iff (hMu_p n).ne']; /-> ⊢ (∫ (ω : Space), Zh n x ω * g ω ∂solidAngle) * hMu n n = ∑ x_1 ∈ range n, hMu n x_1 * ∫ (ω : Space), Zh x_1 x ω * g ω ∂solidAngle + hMu n n * … - … -/ ring
theorem zzY {x : Space} (hx : ‖x‖ = 1) (L k) (h : HH l f) : ∫ ω, Zh L x ω * (Zh k x ω * f ω) ∂solidAngle = kap L k l * f x := by
  have c := h.s.continuous
  --> c : Continuous f
  have t (L n) : ∫ ω, Zh L x ω * (inner ℝ x ω ^ n * f ω) ∂solidAngle = hTt L n l * f x := by
    induction L using Nat.strong_induction_on with | _ L ih => ?_
    --> ih : ∀ m < L, ∫ (ω : Space), Zh m x ω * (inner ℝ x ω ^ n * f ω) ∂solidAngle = hTt m n l * f x
    rw [zrec hx L (by fun_prop), hTt, sum_congr rfl fun j hj => by rw [ih j (mem_range.1 hj)]]
    --> ⊢ (∫ (ω : Space), inner ℝ x ω ^ L * (inner ℝ x ω ^ n * f ω) ∂solidAngle - ∑ j ∈ range L, hMu L j * (hTt j n l * f x)) / hMu L L = (hMu (L + n) l - ∑ j ∈ range L, hMu L j * hTt j n l) / hMu L L * f x
    simp only [← mul_assoc, ← pow_add, funk hx _ h, ← sum_mul]; /-> ⊢ (hMu (L + n) l * f x - (∑ i ∈ range L, hMu L i * hTt i n l) * f x) / hMu L L = … -/ ring
  induction L using Nat.strong_induction_on with | _ L ih => ?_
  --> ih : ∀ m < L, ∫ (ω : Space), Zh m x ω * (Zh k x ω * f ω) ∂solidAngle = kap m k l * f x
  rw [zrec hx L (by fun_prop), kap, sum_congr rfl fun j hj => by rw [ih j (mem_range.1 hj)]]
  --> ⊢ (∫ (ω : Space), inner ℝ x ω ^ L * (Zh k x ω * f ω) ∂solidAngle - ∑ j ∈ range L, hMu L j * (kap j k l * f x)) / hMu L L = (hTt k L l - ∑ j ∈ range L, hMu L j * kap j k l) / hMu L L * f x
  simp only [mul_left_comm _ (Zh k x _), t]; simp only [← mul_assoc, ← sum_mul]; /-> ⊢ (hTt k L l * f x - (∑ i ∈ range L, hMu L i * kap i k l) * f x) / hMu L L = … -/ ring
def Gt (c a b : I2) : ℝ := ∫ ω, Yh c ω * (Yh a ω * Yh b ω) ∂solidAngle
theorem Gt_c (c a b) : Gt c a b = Gt c b a := by simp only [Gt, mul_comm]
theorem gaunt0 {x : Space} (hx : ‖x‖ = 1) (L k) (h : OK b) : ∑ M ∈ range (2 * L + 1), ∑ m ∈ range (2 * k + 1),
    Yh ⟨L, M⟩ x * Yh ⟨k, m⟩ x * Gt ⟨L, M⟩ ⟨k, m⟩ b = kap L k b.1 * Yh b x := by
  rw [← zzY hx L k (hY h), ← sum_product']; unfold Gt
  --> ⊢ ∑ x_1 ∈ range (2 * L + 1) ×ˢ range (2 * k + 1), Yh ⟨L, x_1.1⟩ x * Yh ⟨k, x_1.2⟩ x * ∫ (ω : Space), Yh ⟨L, x_1.1⟩ ω * (Yh ⟨k, x_1.2⟩ ω * Yh b ω) ∂solidAngle = ∫ (ω : Space), Zh L x ω * (Zh k x ω * Yh b ω) ∂solidAngle
  rw [← isum _ _ _]; congr 1; ext ω
  --> ω : Space
  --> ⊢ ∑ i ∈ …, Yh ⟨L, i.1⟩ x * Yh ⟨k, i.2⟩ x * (Yh ⟨L, i.1⟩ ω * (Yh ⟨k, i.2⟩ ω * Yh b ω)) = Zh L x ω * (Zh k x ω * Yh b ω)
  rw [sum_product, ← mul_assoc, Zh, Zh, sum_mul_sum]; simp only [sum_mul]
  --> ⊢ ∑ x_1 ∈ range (2 * L + 1), ∑ x_2 ∈ range (2 * k + 1), Yh ⟨L, x_1⟩ x * Yh ⟨k, x_2⟩ x * (Yh ⟨L, x_1⟩ ω * (Yh ⟨k, x_2⟩ ω * Yh b ω)) = ∑ x_1 ∈ range (2 * L + 1), ∑ i ∈ range (2 * k + 1), Yh ⟨L, x_1⟩ x * Yh ⟨L, x_1⟩ ω * (Yh ⟨k, i⟩ x * Yh ⟨k, i⟩ ω) * Yh b ω
  exact sum_congr rfl fun _ _ => sum_congr rfl fun _ _ => by ring
theorem gaunt1 {x : Space} (hx : ‖x‖ = 1) (n) (F : ℕ → ℕ → ℝ) (h : OK b) :
    ∑ c ∈ LM n, ∑ a ∈ LM n, F c.1 a.1 * (Yh c x * Yh a x * Gt c a b) = (∑ L ∈ range n, ∑ k ∈ range n, F L k * kap L k b.1) * Yh b x := by
  simp only [LM, sum_sigma, sum_mul]; refine sum_congr rfl fun L _ => ?_
  --> L : ℕ;  x✝ : L ∈ range n
  --> ⊢ ∑ x_1 ∈ range (2 * L + 1), ∑ x_2 ∈ range n, ∑ x_3 ∈ range (2 * x_2 + 1), F L x_2 * (Yh ⟨L, x_1⟩ x * Yh ⟨x_2, x_3⟩ x * Gt ⟨L, x_1⟩ ⟨x_2, x_3⟩ b) = ∑ i ∈ range n, F L i * kap L i b.fst * Yh b x
  rw [sum_comm]; refine sum_congr rfl fun k _ => ?_
  --> k : ℕ;  x✝ : k ∈ range n
  --> ⊢ ∑ x_1 ∈ range (2 * L + 1), ∑ x_2 ∈ range (2 * k + 1), F L k * (Yh ⟨L, x_1⟩ x * Yh ⟨k, x_2⟩ x * Gt ⟨L, x_1⟩ ⟨k, x_2⟩ b) = F L k * kap L k b.fst * Yh b x
  simp only [← mul_sum, gaunt0 hx L k h]; /-> ⊢ F L k * (kap L k b.fst * Yh b x) = F L k * kap L k b.fst * Yh b x -/ ring
theorem gaunt2 (n) (F : ℕ → ℕ → ℝ) {d} (h : OK b) (h' : OK d) :
    ∑ c ∈ LM n, ∑ a ∈ LM n, F c.1 a.1 * Gt c a b * Gt c a d = if b = d then ∑ L ∈ range n, ∑ k ∈ range n, F L k * kap L k b.1 else 0 := by
  rw [← mul_boole, ← oY h h', ← integral_const_mul, ← sum_product']
  --> ⊢ ∑ x ∈ LM n ×ˢ LM n, F x.1.fst x.2.fst * Gt x.1 x.2 b * Gt x.1 x.2 d = ∫ (a : Space), (∑ L ∈ range n, …) * (Yh b a * Yh d a) ∂solidAngle
  refine (isum _ _ (fun (p : I2 × I2) ω => Yh p.1 ω * (Yh p.2 ω * Yh d ω))).symm.trans (solidAngle_congr fun ω hω => ?_)
  --> ω : Space;  hω : ‖ω‖ = 1
  --> ⊢ ∑ i ∈ LM n ×ˢ LM n, F i.1.fst i.2.fst * Gt i.1 i.2 b * (Yh i.1 ω * (Yh i.2 ω * Yh d ω)) = … * (Yh b ω * Yh d ω)
  rw [← mul_assoc, ← gaunt1 hω n F h, sum_product]; simp only [sum_mul]
  --> ⊢ ∑ x ∈ LM n, ∑ x_1 ∈ LM n, F x.fst x_1.fst * Gt x x_1 b * (Yh x ω * (Yh x_1 ω * Yh d ω)) = ∑ x ∈ LM n, ∑ i ∈ LM n, F x.fst i.fst * (Yh x ω * Yh i ω * Gt x i b) * Yh d ω
  exact sum_congr rfl fun _ _ => sum_congr rfl fun _ _ => by ring
theorem unsold {x : Space} (hx : ‖x‖ = 1) (l) : ∑ m ∈ range (2 * l + 1), Yh ⟨l, m⟩ x * Yh ⟨l, m⟩ x = kap l l 0 := by
  have o : OK ⟨0, 0⟩ := by decide
  obtain ⟨c, hc⟩ := (hY o).const
  --> c : ℝ;  hc : Yh ⟨0, 0⟩ = fun x => c
  have c0 : c ≠ 0 := by rintro rfl; /-> hc : Yh ⟨0, 0⟩ = fun x => 0  ⊢ False -/ simpa [hc] using oY o o
  have := gaunt0 hx l l o
  --> this : ∑ M ∈ range (2 * l + 1), ∑ m ∈ range (2 * l + 1), Yh ⟨l, M⟩ x * Yh ⟨l, m⟩ x * Gt ⟨l, M⟩ ⟨l, m⟩ ⟨0, 0⟩ = kap l l ⟨0, 0⟩.fst * Yh ⟨0, 0⟩ x
  simp only [Gt, hc, ← mul_assoc, integral_mul_const] at this
  --> this : ∑ x_1 ∈ range (2 * l + 1), ∑ x_2 ∈ range (2 * l + 1), (Yh ⟨l, x_1⟩ x * Yh ⟨l, x_2⟩ x * ∫ (a : Space), Yh ⟨l, x_1⟩ a * Yh ⟨l, x_2⟩ a ∂solidAngle) * c = kap l l 0 * c
  apply mul_right_cancel₀ c0; rw [← this, sum_mul]; refine sum_congr rfl fun m hm => ?_
  --> m : ℕ;  hm : m ∈ range (2 * l + 1)
  --> ⊢ Yh ⟨l, m⟩ x * Yh ⟨l, m⟩ x * c = ∑ x_1 ∈ range (2 * l + 1), (Yh ⟨l, m⟩ x * Yh ⟨l, x_1⟩ x * ∫ (a : Space), Yh ⟨l, m⟩ a * Yh ⟨l, x_1⟩ a ∂solidAngle) * c
  rw [sum_congr rfl fun k hk => by rw [oY (a := ⟨l, m⟩) (b := ⟨l, k⟩) (mem_range.1 hm) (mem_range.1 hk)]]
  --> ⊢ Yh ⟨l, m⟩ x * Yh ⟨l, m⟩ x * c = ∑ k ∈ range (2 * l + 1), (Yh ⟨l, m⟩ x * Yh ⟨l, k⟩ x * if ⟨l, m⟩ = ⟨l, k⟩ then 1 else 0) * c
  simp [hm, -mem_range]
end W
end
end

-- Module Ovl
section
noncomputable section
namespace W
open QM Real Finset Numerics MeasureTheory
variable {l l' : ℕ} {f g : Space → ℝ} {p : ℝ}
theorem HH.eq (h : HH (l + 1) f) (x) : f x = (l + 1 : ℝ)⁻¹ * ∑ k, x k * pd (unit k) f x := by
  rw [h.e]; push_cast; /-> ⊢ f x = (↑l + 1)⁻¹ * ((↑l + 1) * f x) -/ field_simp
theorem HH.t (h : HH l f) : Tempered f := by
  induction l generalizing f with
  --> h : HH 0 f
  | zero => obtain ⟨c, rfl⟩ := h.const; /-> c : ℝ;  h : HH 0 fun x => c  ⊢ Tempered fun x => c -/ fun_prop
  | succ l ih =>
    --> ih : ∀ {f : Space → ℝ}, HH l f → Tempered f;  h : HH (l + 1) f
    have := fun k => ih (h.d (unit k))
    --> this : ∀ (k : Fin 3), Tempered (pd (unit k) f)
    rw [funext h.eq]; generalize hF : (fun k => pd (unit k) f) = F
    --> F : Fin 3 → Space → ℝ;  hF : (fun k => pd (unit k) f) = F
    --> ⊢ Tempered fun x => (↑l + 1)⁻¹ * ∑ k, x.ofLp k * pd (unit k) f x
    simp only [show ∀ k, pd (unit k) f = F k from congrFun hF] at this ⊢; /-> this : ∀ (k : Fin 3), Tempered (F k)  ⊢ Tempered fun x => (↑l + 1)⁻¹ * ∑ x_1, x.ofLp x_1 * F x_1 x -/ fun_prop
theorem HH.smul (h : HH l f) (t : ℝ) (x) : f (t • x) = t ^ l * f x := by
  induction l generalizing f with
  --> h : HH 0 f  ⊢ f (t • x) = t ^ 0 * f x
  | zero => obtain ⟨c, rfl⟩ := h.const; /-> c : ℝ;  h : HH 0 fun x => c  ⊢ (fun x => c) (t • x) = t ^ 0 * (fun x => c) x -/ simp
  --> ih : ∀ {f : Space → ℝ}, HH l f → f (t • x) = t ^ l * f x;  h : HH (l + 1) f
  --> ⊢ f (t • x) = t ^ (l + 1) * f x
  | succ l ih => rw [h.eq, h.eq x]; simp [ih (h.d _), Fin.sum_univ_three]; /-> ⊢ (↑l + 1)⁻¹ * (t * x.ofLp 0 * (t ^ l * pd (unit 0) f x) + t * x.ofLp 1 * (t ^ l * pd (unit 1) f x) + t * x.ofLp 2 * (t ^ l * pd (unit 2) f x)) = t ^ (l + 1) * ((↑l + 1)⁻¹ * (x.ofLp 0 * pd (unit 0) f x + x.ofLp 1 * pd (unit 1) f x + x.ofLp 2 * pd (unit 2) f x)) -/ ring
def Ang (u v : Space) : ℕ → (Space → ℝ) → (Space → ℝ) → ℝ
  | 0, f, g => f u * g v
  | j + 1, f, g => (∑ k, Ang u v j (pd (unit k) f) (pd (unit k) g)) / (j + 1)
theorem ang0 (u v j f) : Ang u v j f (fun _ => 0) = 0 ∧ Ang u v j (fun _ => 0) f = 0 := by
  induction j generalizing f <;> simp [Ang, pdk, *]
theorem ang_z (u v j) (h : HH l f) (h' : HH l' g) (hj : min l l' < j) : Ang u v j f g = 0 := by
  induction j generalizing l l' f g with
  --> hj : min l l' < 0  ⊢ Ang u v 0 f g = 0
  | zero => omega
  | succ j ih =>
    --> ih : ∀ {l l' : ℕ} {f g : Space → ℝ}, HH l f → HH l' g → min l l' < j → Ang u v j f g = 0
    --> hj : min l l' < j + 1  ⊢ Ang u v (j + 1) f g = 0
    rcases l with _ | l
    --> h : HH 0 f;  hj : min 0 l' < j + 1
    · obtain ⟨c, rfl⟩ := h.const; /-> c : ℝ;  h : HH 0 fun x => c  ⊢ Ang u v (j + 1) (fun x => c) g = 0 -/ simp [Ang, pdk, ang0]
    --> h : HH (l + 1) f;  hj : min (l + 1) l' < j + 1
    rcases l' with _ | l'
    --> h' : HH 0 g;  hj : min (l + 1) 0 < j + 1
    · obtain ⟨c, rfl⟩ := h'.const; /-> c : ℝ;  h' : HH 0 fun x => c  ⊢ (Ang u v (j + 1) f fun x => c) = 0 -/ simp [Ang, pdk, ang0]
    --> h' : HH (l' + 1) g;  hj : min (l + 1) (l' + 1) < j + 1
    simp [Ang, fun k => ih (h.d (unit k)) (h'.d (unit k)) (by omega)]
theorem ang_e (u v : Space) (j) (h : HH l f) : ∑ k, u k * Ang u v j (pd (unit k) f) g = (l - j) * Ang u v j f g := by
  induction j generalizing l f g with
  --> ⊢ ∑ k, u.ofLp k * Ang u v 0 (pd (unit k) f) g = (↑l - ↑0) * Ang u v 0 f g
  | zero => simp [Ang, ← mul_assoc, ← sum_mul, h.e]
  | succ j ih =>
    --> ih : ∀ {l : ℕ} {f g : Space → ℝ}, HH l f → ∑ k, u.ofLp k * Ang u v j (pd (unit k) f) g = (↑l - ↑j) * Ang u v j f g
    --> ⊢ ∑ k, u.ofLp k * Ang u v (j + 1) (pd (unit k) f) g = (↑l - ↑(j + 1)) * Ang u v (j + 1) f g
    rcases l with _ | l
    --> h : HH 0 f
    --> ⊢ ∑ k, u.ofLp k * Ang u v (j + 1) (pd (unit k) f) g = (↑0 - ↑(j + 1)) * Ang u v (j + 1) f g
    · obtain ⟨c, rfl⟩ := h.const; /-> c : ℝ;  h : HH 0 fun x => c  ⊢ ∑ k, u.ofLp k * Ang u v (j + 1) (pd (unit k) fun x => c) g = (↑0 - ↑(j + 1)) * Ang u v (j + 1) (fun x => c) g -/ simp [Ang, pdk, ang0]
    --> h : HH (l + 1) f
    --> ⊢ ∑ k, u.ofLp k * Ang u v (j + 1) (pd (unit k) f) g = (↑(l + 1) - ↑(j + 1)) * Ang u v (j + 1) f g
    have e (i) : ∑ k, u k * Ang u v j (pd (unit i) (pd (unit k) f)) (pd (unit i) g) = (l - j) * Ang u v j (pd (unit i) f) (pd (unit i) g) := by
      rw [← ih (l := l) (h.d _)]; congr! 3; ext x; /-> a✝ : x✝ ∈ univ;  x : Space  ⊢ pd (unit i) (pd (unit x✝) f) x = pd (unit x✝) (pd (unit i) f) x -/ exact pd_comm h.s _
    simp only [Ang, ← mul_div_assoc, ← sum_div, mul_sum]; rw [sum_comm]; /-> ⊢ (∑ y, ∑ x, u.ofLp x * Ang u v j (pd (unit y) (pd (unit x) f)) (pd (unit y) g)) / (↑j + 1) = (∑ i, (↑(l + 1) - ↑(j + 1)) * Ang u v j (pd (unit i) f) (pd (unit i) g)) / (↑j + 1) -/ simp [e]
theorem ang_s (s t : ℝ) (u v : Space) (j) (h : HH l f) (h' : HH l' g) :
    Ang (s • u) (t • v) j f g = s ^ (l - j) * t ^ (l' - j) * Ang u v j f g := by
  induction j generalizing l l' f g with
  --> ⊢ Ang (s • u) (t • v) 0 f g = s ^ (l - 0) * t ^ (l' - 0) * Ang u v 0 f g
  | zero => simp [Ang, h.smul, h'.smul]; /-> ⊢ s ^ l * f u * (t ^ l' * g v) = s ^ l * t ^ l' * (f u * g v) -/ ring
  --> ih : ∀ {l l' : ℕ} {f g : Space → ℝ}, HH l f → HH l' g → Ang (s • u) (t • v) j f g = s ^ (l - j) * t ^ (l' - j) * Ang u v j f g
  --> ⊢ Ang (s • u) (t • v) (j + 1) f g = s ^ (l - (j + 1)) * t ^ (l' - (j + 1)) * Ang u v (j + 1) f g
  | succ j ih => simp only [Ang, ih (h.d _) (h'.d _), ← mul_sum, Nat.sub_sub, add_comm 1, mul_div_assoc]
def Jg (p : ℝ) (P A B : Space) (f g : Space → ℝ) := ∫ x, f (x - A) * g (x - B) * ga p P x
theorem jstep (hp : 0 < p) (P A B) (h : HH l f) (h' : HH l' g) : l * Jg p P A B f g =
    ∑ k, ((P - A) k * Jg p P A B (pd (unit k) f) g + 1 / (2 * p) * Jg p P A B (pd (unit k) f) (pd (unit k) g)) := by
  have tg : Trial (ga p P) := trial_ga hp
  have T {l l' f g} (h : HH l f) (h' : HH l' g) : Tempered fun x => f (x - A) * g (x - B) := by
    have := h.t; have := h'.t; /-> this✝ : Tempered f;  this : Tempered g -/ fun_prop
  have I {F : Space → ℝ} (h : Tempered F) : Integrable fun x => F x * ga p P x := by fun_prop
  have I' {F : Space → ℝ} (h : Tempered F) (k) (c : ℝ) : Integrable fun x : Space => (x k - c) * (F x * ga p P x) := by fun_prop
  have D {f : Space → ℝ} (h : ContDiff ℝ (⊤ : ℕ∞) f) (A x : Space) : DifferentiableAt ℝ (fun y => f (y - A)) x := sdf (by fun_prop)
  have e (k) : ∫ x : Space, (x k - A k) * (pd (unit k) f (x - A) * g (x - B) * ga p P x) = (P - A) k * Jg p P A B (pd (unit k) f) g
      + 1 / (2 * p) * Jg p P A B (pd (unit k) f) (pd (unit k) g) + 1 / (2 * p) * Jg p P A B (pd (unit k) (pd (unit k) f)) g := by
    have t := T (h.d (unit k)) h'
    --> t : Tempered fun x => pd (unit k) f (x - A) * g (x - B)
    have b := by_parts t tg (unit k)
    --> b : ∫ (x : Space), pd (unit k) f (x - A) * g (x - B) * pd (unit k) (ga p P) x = -∫ (x : Space), pd (unit k) (fun x => pd (unit k) f (x - A) * g (x - B)) x * ga p P x
    have dg (x : Space) (c) : c * pd (unit k) (ga p P) x = -(2 * p) * ((x k - A k) * (c * ga p P x) - (P - A) k * (c * ga p P x)) := by
      unfold ga; rw [pd_exp (sdf (by fun_prop)), pd_const_mul, pd_norm_sq, PiLp.sub_apply]; /-> ⊢ c * (rexp (-p * ‖x - P‖ ^ 2) * (-p * (2 * (x.ofLp k - P.ofLp k)))) = -(2 * p) * ((x.ofLp k - A.ofLp k) * (c * rexp (-p * ‖x - P‖ ^ 2)) - (P.ofLp k - A.ofLp k) * (c * rexp (-p * ‖x - P‖ ^ 2))) -/ ring
    simp only [dg, pd_mul (D (h.d _).s _ _) (D h'.s _ _), pd_translate, add_mul] at b
    --> b : ∫ (x : Space), -(2 * p) * ((x.ofLp k - A.ofLp k) * (pd (unit k) f (x - A) * g (x - B) * ga p P x) - (P - A).ofLp k * (pd (unit k) f (x - A) * g (x - B) * ga p P x)) = -∫ (x : Space), pd (unit k) (pd (unit k) f) (x - A) * g (x - B) * ga p P x + pd (unit k) f (x - A) * pd (unit k) g (x - B) * ga p P x
    rw [integral_const_mul, integral_sub (I' t _ _) ((I t).const_mul _), integral_const_mul, integral_add (I (T ((h.d _).d _) h')) (I (T (h.d _) (h'.d _)))] at b
    --> b : -(2 * p) * ((∫ (a : Space), (a.ofLp k - A.ofLp k) * (pd (unit k) f (a - A) * g (a - B) * ga p P a)) - (P - A).ofLp k * ∫ (a : Space), pd (unit k) f (a - A) * g (a - B) * ga p P a) = -((∫ (a : Space), pd (unit k) (pd (unit k) f) (a - A) * g (a - B) * ga p P a) + ∫ (a : Space), pd (unit k) f (a - A) * pd (unit k) g (a - B) * ga p P a)
    have q {a b c d : ℝ} (h : -(2 * p) * (a - b) = -(c + d)) : a = b + 1 / (2 * p) * d + 1 / (2 * p) * c := by field_simp; /-> ⊢ a * 2 * p = b * 2 * p + d + c -/ linarith
    exact q b
  have := sum_congr (s₁ := univ) rfl fun k _ => e k
  --> this : ∑ k, ∫ (x : Space), (x.ofLp k - A.ofLp k) * (pd (unit k) f (x - A) * g (x - B) * ga p P x) = ∑ k, ((P - A).ofLp k * Jg p P A B (pd (unit k) f) g + 1 / (2 * p) * Jg p P A B (pd (unit k) f) (pd (unit k) g) + 1 / (2 * p) * Jg p P A B (pd (unit k) (pd (unit k) f)) g)
  have z : ∑ k, Jg p P A B (pd (unit k) (pd (unit k) f)) g = 0 := by
    unfold Jg; rw [← integral_finsetSum _ fun k _ => I (T ((h.d _).d _) h')]; /-> ⊢ ∫ (a : Space), ∑ i, pd (unit i) (pd (unit i) f) (a - A) * g (a - B) * ga p P a = 0 -/ simp [← sum_mul, h.h]
  rw [sum_add_distrib, ← mul_sum, z, mul_zero, add_zero, ← integral_finsetSum _ fun k _ => I' (T (h.d (unit k)) h') k (A k)] at this
  --> this : ∫ (a : Space), ∑ i, (a.ofLp i - A.ofLp i) * (pd (unit i) f (a - A) * g (a - B) * ga p P a) = ∑ x, ((P - A).ofLp x * Jg p P A B (pd (unit x) f) g + 1 / (2 * p) * Jg p P A B (pd (unit x) f) (pd (unit x) g))
  rw [← this, Jg, ← integral_const_mul]
  --> ⊢ ∫ (a : Space), ↑l * (f (a - A) * g (a - B) * ga p P a) = ∫ (a : Space), ∑ i, (a.ofLp i - A.ofLp i) * (pd (unit i) f (a - A) * g (a - B) * ga p P a)
  simp only [← mul_assoc, ← sum_mul, ← h.e]; /-> ⊢ ∫ (a : Space), (∑ x, (a - A).ofLp x * pd (unit x) f (a - A)) * g (a - B) * ga p P a = ∫ (a : Space), (∑ i, (a.ofLp i - A.ofLp i) * pd (unit i) f (a - A)) * g (a - B) * ga p P a -/ rfl
theorem jmean (hp : 0 < p) (P A B) (h : HH l f) (c : ℝ) : Jg p P A B f (fun _ => c) = gvol p * (c * f (P - A)) := by
  induction l generalizing f with
  --> h : HH 0 f
  | zero => obtain ⟨d, rfl⟩ := h.const; rw [Jg, integral_const_mul, ga_int hp]; /-> d : ℝ;  h : HH 0 fun x => d  ⊢ d * c * gvol p = gvol p * (c * (fun x => d) (P - A)) -/ ring
  | succ l ih =>
    --> ih : ∀ {f : Space → ℝ}, HH l f → (Jg p P A B f fun x => c) = gvol p * (c * f (P - A))
    --> h : HH (l + 1) f
    have := jstep hp P A B h (l' := 0) (g := fun _ => c) ⟨contDiff_const, by simp [pdk], by simp [pdk]⟩
    --> this : (↑(l + 1) * Jg p P A B f fun x => c) = ∑ k, (((P - A).ofLp k * Jg p P A B (pd (unit k) f) fun x => c) + 1 / (2 * p) * Jg p P A B (pd (unit k) f) (pd (unit k) fun x => c))
    have z (f) : Jg p P A B f (fun _ => 0) = 0 := by simp [Jg]
    --> z : ∀ (f : Space → ℝ), (Jg p P A B f fun x => 0) = 0
    have e := h.e (P - A)
    --> e : ∑ k, (P - A).ofLp k * pd (unit k) f (P - A) = ↑(l + 1) * f (P - A)
    simp only [pdk, z, ih (h.d _), Fin.sum_univ_three] at this e
    --> this : … = (P - A).ofLp 0 * (gvol p * (c * pd (unit 0) f (P - A))) + 1 / (2 * p) * 0 + ((P - A).ofLp 1 * (gvol p * (c * pd (unit 1) f (P - A))) + 1 / (2 * p) * 0) + ((P - A).ofLp 2 * (gvol p * (c * pd (unit 2) f (P - A))) + 1 / (2 * p) * 0)
    --> e : (P - A).ofLp 0 * pd (unit 0) f (P - A) + (P - A).ofLp 1 * pd (unit 1) f (P - A) + (P - A).ofLp 2 * pd (unit 2) f (P - A) = ↑(l + 1) * f (P - A)
    apply mul_left_cancel₀ (a := ((l + 1 : ℕ) : ℝ)) (by positivity)
    --> ⊢ (↑(l + 1) * Jg p P A B f fun x => c) = ↑(l + 1) * (gvol p * (c * f (P - A)))
    linear_combination this + gvol p * c * e
theorem jall (hp : 0 < p) (P A B) (h : HH l f) (h' : HH l' g) (n) (hn : l ≤ n) :
    Jg p P A B f g = gvol p * ∑ j ∈ range (n + 1), (1 / (2 * p)) ^ j * Ang (P - A) (P - B) j f g := by
  induction l generalizing f g l' n with
  | zero =>
    --> h : HH 0 f;  hn : 0 ≤ n
    obtain ⟨d, rfl⟩ := h.const
    --> d : ℝ;  h : HH 0 fun x => d
    --> ⊢ Jg p P A B (fun x => d) g = gvol p * ∑ j ∈ range (n + 1), (1 / (2 * p)) ^ j * Ang (P - A) (P - B) j (fun x => d) g
    simp [sum_range_succ', Ang, pdk, ang0]; rw [← jmean hp P B A h']; /-> ⊢ Jg p P A B (fun x => d) g = Jg p P B A g fun x => d -/ simp only [Jg, mul_comm]
  | succ l ih =>
    --> ih : ∀ {l' : ℕ} {f g : Space → ℝ}, HH l f → HH l' g → ∀ (n : ℕ), l ≤ n → Jg p P A B f g = gvol p * ∑ j ∈ range (n + 1), (1 / (2 * p)) ^ j * Ang (P - A) (P - B) j f g
    --> h : HH (l + 1) f;  hn : l + 1 ≤ n
    obtain _ | n := n; /-> hn : l + 1 ≤ 0  ⊢ Jg p P A B f g = gvol p * ∑ j ∈ range (0 + 1), (1 / (2 * p)) ^ j * Ang (P - A) (P - B) j f g -/ omega
    --> hn : l + 1 ≤ n + 1
    --> ⊢ Jg p P A B f g = gvol p * ∑ j ∈ range (n + 1 + 1), (1 / (2 * p)) ^ j * Ang (P - A) (P - B) j f g
    apply mul_left_cancel₀ (a := ((l + 1 : ℕ) : ℝ)) (by positivity)
    --> ⊢ ↑(l + 1) * Jg p P A B f g = ↑(l + 1) * (gvol p * …)
    rw [jstep hp P A B h h']
    --> ⊢ ∑ k, ((P - A).ofLp k * Jg p P A B (pd (unit k) f) g + 1 / (2 * p) * Jg p P A B (pd (unit k) f) (pd (unit k) g)) = …
    simp only [fun k => ih (h.d (unit k)) h' (n + 1) (by omega), fun k => ih (h.d (unit k)) (h'.d (unit k)) n (by omega)]
    --> ⊢ ∑ x, ((P - A).ofLp x * (gvol p * ∑ j ∈ range (n + 1 + 1), (1 / (2 * p)) ^ j * Ang (P - A) (P - B) j (pd (unit x) f) g) + 1 / (2 * p) * (gvol p * ∑ j ∈ range (n + 1), (1 / (2 * p)) ^ j * Ang (P - A) (P - B) j (pd (unit x) f) (pd (unit x) g))) = …
    generalize P - A = u; generalize P - B = v
    --> u v : Space
    --> ⊢ ∑ x, (u.ofLp x * (gvol p * ∑ j ∈ range (n + 1 + 1), (1 / (2 * p)) ^ j * Ang u v j (pd (unit x) f) g) + 1 / (2 * p) * (gvol p * ∑ j ∈ range (n + 1), (1 / (2 * p)) ^ j * Ang u v j (pd (unit x) f) (pd (unit x) g))) = ↑(l + 1) * (gvol p * ∑ j ∈ range (n + 1 + 1), (1 / (2 * p)) ^ j * Ang u v j f g)
    simp only [mul_left_comm _ (gvol p), ← mul_add, ← mul_sum]; congr 1
    --> ⊢ ∑ i, (u.ofLp i * ∑ j ∈ range (n + 1 + 1), (1 / (2 * p)) ^ j * Ang u v j (pd (unit i) f) g + 1 / (2 * p) * ∑ j ∈ range (n + 1), (1 / (2 * p)) ^ j * Ang u v j (pd (unit i) f) (pd (unit i) g)) = ↑(l + 1) * …
    simp only [sum_add_distrib, mul_sum, sum_comm (s := univ), mul_left_comm (u _)]
    --> ⊢ ∑ y ∈ range (n + 1 + 1), ∑ x, (1 / (2 * p)) ^ y * (u.ofLp x * Ang u v y (pd (unit x) f) g) + ∑ y ∈ range (n + 1), ∑ x, 1 / (2 * p) * ((1 / (2 * p)) ^ y * Ang u v y (pd (unit x) f) (pd (unit x) g)) = ∑ i ∈ range (n + 1 + 1), ↑(l + 1) * ((1 / (2 * p)) ^ i * Ang u v i f g)
    simp only [← mul_sum univ, ang_e u v _ h]
    --> ⊢ ∑ x ∈ range (n + 1 + 1), (1 / (2 * p)) ^ x * ((↑(l + 1) - ↑x) * Ang u v x f g) + ∑ x ∈ range (n + 1), 1 / (2 * p) * ((1 / (2 * p)) ^ x * ∑ i, Ang u v x (pd (unit i) f) (pd (unit i) g)) = …
    rw [sum_range_succ' _ (n + 1), sum_range_succ' _ (n + 1), add_right_comm, ← sum_add_distrib]; congr 1
    --> ⊢ ∑ x ∈ range (n + 1), ((1 / (2 * p)) ^ (x + 1) * ((↑(l + 1) - ↑(x + 1)) * Ang u v (x + 1) f g) + …) = ∑ k ∈ range (n + 1), ↑(l + 1) * ((1 / (2 * p)) ^ (k + 1) * Ang u v (k + 1) f g)
    · refine sum_congr rfl fun j _ => ?_
      --> j : ℕ;  x✝ : j ∈ range (n + 1)
      --> ⊢ (1 / (2 * p)) ^ (j + 1) * ((↑(l + 1) - ↑(j + 1)) * Ang u v (j + 1) f g) + 1 / (2 * p) * ((1 / (2 * p)) ^ j * ∑ i, Ang u v j (pd (unit i) f) (pd (unit i) g)) = ↑(l + 1) * ((1 / (2 * p)) ^ (j + 1) * Ang u v (j + 1) f g)
      rw [Ang]; push_cast; simp only [pow_succ]; field_simp; /-> ⊢ (∑ k, Ang u v j (pd (unit k) f) (pd (unit k) g)) * (↑l + 1 - (↑j + 1) + (↑j + 1)) = (↑l + 1) * ∑ k, Ang u v j (pd (unit k) f) (pd (unit k) g) -/ ring
    --> ⊢ (1 / (2 * p)) ^ 0 * ((↑(l + 1) - ↑0) * Ang u v 0 f g) = ↑(l + 1) * ((1 / (2 * p)) ^ 0 * Ang u v 0 f g)
    · simp
theorem ovl {a b : ℝ} (hp : 0 < a + b) (A B) (h : HH l f) (h' : HH l' g) :
    ∫ x, ga a A x * f (x - A) * (ga b B x * g (x - B)) = exp (-(a * b / (a + b)) * ‖A - B‖ ^ 2) * gvol (a + b) *
      ∑ j ∈ range (min l l' + 1), (1 / (2 * (a + b))) ^ j * (b / (a + b)) ^ (l - j) * (a / (a + b)) ^ (l' - j) * Ang (B - A) (A - B) j f g := by
  have e (x) : ga a A x * f (x - A) * (ga b B x * g (x - B)) = exp (-(a * b / (a + b)) * ‖A - B‖ ^ 2) * (f (x - A) * g (x - B) * ga (a + b) (productCentre a A b B) x) := by
    rw [mul_mul_mul_comm, ga_mul hp]; /-> ⊢ … * … * (f (x - A) * g (x - B)) = rexp (-(a * b / (a + b)) * ‖A - B‖ ^ 2) * (f (x - A) * g (x - B) * ga (a + b) (productCentre a A b B) x) -/ ring
  have e1 : productCentre a A b B - A = (b / (a + b)) • (B - A) := by ext k; simp [productCentre]; field_simp; /-> k : Fin 3  ⊢ a * A.ofLp k + b * B.ofLp k - A.ofLp k * (a + b) = b * (B.ofLp k - A.ofLp k) -/ ring
  have e2 : productCentre a A b B - B = (a / (a + b)) • (A - B) := by ext k; simp [productCentre]; field_simp; /-> k : Fin 3  ⊢ a * A.ofLp k + b * B.ofLp k - B.ofLp k * (a + b) = a * (A.ofLp k - B.ofLp k) -/ ring
  simp only [e]; rw [integral_const_mul, ← Jg, jall hp _ A B h h' l le_rfl, mul_assoc, e1, e2]; congr 2
  --> ⊢ ∑ j ∈ range (l + 1), (1 / (2 * (a + b))) ^ j * Ang ((b / (a + b)) • (B - A)) ((a / (a + b)) • (A - B)) j f g = …
  rw [← sum_subset (range_mono (show min l l' + 1 ≤ l + 1 by omega))]
  --> ⊢ ∑ x ∈ range (min l l' + 1), (1 / (2 * (a + b))) ^ x * Ang ((b / (a + b)) • (B - A)) ((a / (a + b)) • (A - B)) x f g = …
  · simp only [ang_s _ _ _ _ _ h h', mul_assoc]
  --> ⊢ ∀ x ∈ range (l + 1), x ∉ range (min l l' + 1) → (1 / (2 * (a + b))) ^ x * Ang ((b / (a + b)) • (B - A)) ((a / (a + b)) • (A - B)) x f g = 0
  · intro j _ hj; /-> j : ℕ;  a✝ : j ∈ range (l + 1);  hj : j ∉ range (min l l' + 1)  ⊢ (1 / (2 * (a + b))) ^ j * Ang ((b / (a + b)) • (B - A)) ((a / (a + b)) • (A - B)) j f g = 0 -/ rw [ang_z _ _ j h h' (by rw [mem_range] at hj; omega), mul_zero]
theorem gconv {a b : ℝ} (hp : 0 < a + b) (A B) (h : HH l f) :
    ∫ x, ga a A x * f (x - A) * ga b B x = gvol (a + b) * (b / (a + b)) ^ l * (ga (a * b / (a + b)) A B * f (B - A)) := by
  have := ovl hp A B h (l' := 0) (g := fun _ => 1) ⟨contDiff_const, by simp [pdk], by simp [pdk]⟩
  --> this : ∫ (x : Space), ga a A x * f (x - A) * (ga b B x * 1) = rexp (-(a * b / (a + b)) * ‖A - B‖ ^ 2) * gvol (a + b) * ∑ j ∈ range (min l 0 + 1), (1 / (2 * (a + b))) ^ j * (b / (a + b)) ^ (l - j) * (a / (a + b)) ^ (0 - j) * Ang (B - A) (A - B) j f fun x => 1
  simp [Ang] at this; rw [this, ga, norm_sub_rev, neg_mul]; /-> this : ∫ (x : Space), ga a A x * f (x - A) * ga b B x = rexp (-(a * b / (a + b) * ‖A - B‖ ^ 2)) * gvol (a + b) * ((b / (a + b)) ^ l * f (B - A))  ⊢ rexp (-(a * b / (a + b) * ‖B - A‖ ^ 2)) * gvol (a + b) * ((b / (a + b)) ^ l * f (B - A)) = gvol (a + b) * (b / (a + b)) ^ l * (rexp (-(a * b / (a + b) * ‖B - A‖ ^ 2)) * f (B - A)) -/ ring
def tri (d : ℕ) (X Y Z : ℝ) (u : ℕ → ℕ → ℕ → ℝ) : ℝ := (∑ p ∈ range (d + 1), (d.choose p : ℝ) * (X ^ p *
  ∑ q ∈ range (d - p + 1), ((d - p).choose q : ℝ) * (Y ^ q * Z ^ (d - p - q) * u p q (d - p - q)))) / d.factorial
theorem tri0 (X Y Z u) : tri 0 X Y Z u = u 0 0 0 := by simp [tri]
theorem triS (d X Y Z u) : tri (d + 1) X Y Z u = (X * tri d X Y Z (fun a b c => u (a + 1) b c) + Y * tri d X Y Z (fun a b c => u a (b + 1) c) + Z * tri d X Y Z (fun a b c => u a b (c + 1))) / (d + 1) := by
  unfold tri
  rw [sum_choose_succ_mul fun p e => X ^ p * ∑ q ∈ range (e + 1), (e.choose q : ℝ) * (Y ^ q * Z ^ (e - q) * u p q (e - q))]
  simp only [← mul_div_assoc, ← add_div, div_div, Nat.factorial_succ]; congr 1; swap; push_cast; /-> ⊢ (↑d + 1) * ↑d.factorial = ↑d.factorial * (↑d + 1) -/ ring
  simp only [mul_sum (range (d + 1)), ← sum_add_distrib]; refine sum_congr rfl fun p hp => ?_
  --> p : ℕ;  hp : p ∈ range (d + 1)  ⊢ (long)
  rw [show d + 1 - p = d - p + 1 by rw [mem_range] at hp; omega, sum_choose_succ_mul fun q e => Y ^ q * Z ^ e * u p q e]
  simp only [mul_sum, ← sum_add_distrib]; refine sum_congr rfl fun q hq => ?_
  --> q : ℕ;  hq : q ∈ range (d - p + 1)  ⊢ (long)
  rw [show d - p + 1 - q = d - p - q + 1 by rw [mem_range] at hq; omega]; ring
theorem triC {d X Y Z} {u v : ℕ → ℕ → ℕ → ℝ} (h : ∀ a b c, a + b + c = d → u a b c = v a b c) : tri d X Y Z u = tri d X Y Z v := by
  unfold tri; congr! 7 with p hp q hq; rw [mem_range] at hp hq; /-> p : ℕ;  hp : p < d + 1;  q : ℕ;  hq : q < d - p + 1  ⊢ u p q (d - p - q) = v p q (d - p - q) -/ exact h _ _ _ (by omega)
structure Jet (F : ℕ → ℕ → ℕ → Space → ℝ) : Prop where
  s : ∀ a b c, Differentiable ℝ (F a b c)
  d : ∀ a b c (v x : Space), pd v (F a b c) x = v 0 * F (a + 1) b c x + v 1 * F a (b + 1) c x + v 2 * F a b (c + 1) x
theorem Jet.k {F} (h : Jet F) (a b c) : pd (unit 0) (F a b c) = F (a + 1) b c ∧ pd (unit 1) (F a b c) = F a (b + 1) c ∧ pd (unit 2) (F a b c) = F a b (c + 1) := by
  simp [funext_iff, h.d, unit]
def Co (f : Space → ℝ) (t : ℕ → ℕ → ℕ → ℝ) := ∃ F, Jet F ∧ (∀ x, F 0 0 0 x = f x) ∧ ∀ a b c, F a b c 0 = t a b c
variable {t t' : ℕ → ℕ → ℕ → ℝ}
theorem Co.c (h : Co f t) (e : ∀ x, f x = g x) (e' : ∀ a b c, t' a b c = t a b c) : Co g t' := by
  obtain ⟨F, h, h1, h2⟩ := h; /-> F : ℕ → ℕ → ℕ → Space → ℝ;  h : Jet F;  h1 : ∀ (x : Space), F 0 0 0 x = f x;  h2 : ∀ (a b c : ℕ), F a b c 0 = t a b c -/ exact ⟨F, h, by simp [*], by simp [*]⟩
theorem Co.lin (h : Co f t) (h' : Co g t') (p q : ℝ) : Co (fun x => p * f x + q * g x) fun a b c => p * t a b c + q * t' a b c := by
  obtain ⟨F, h, h1, h2⟩ := h; obtain ⟨G, h', h3, h4⟩ := h'
  --> F : ℕ → ℕ → ℕ → Space → ℝ;  h : Jet F;  h1 : ∀ (x : Space), F 0 0 0 x = f x
  --> h2 : ∀ (a b c : ℕ), F a b c 0 = t a b c;  G : ℕ → ℕ → ℕ → Space → ℝ;  h' : Jet G
  --> h3 : ∀ (x : Space), G 0 0 0 x = g x;  h4 : ∀ (a b c : ℕ), G a b c 0 = t' a b c
  have := h.s; have := h'.s
  --> this✝ : ∀ (a b c : ℕ), Differentiable ℝ (F a b c);  this : ∀ (a b c : ℕ), Differentiable ℝ (G a b c)
  refine ⟨fun a b c x => p * F a b c x + q * G a b c x, ⟨by intros; fun_prop, fun a b c v x => ?_⟩, by simp [*], by simp [*]⟩
  --> a b c : ℕ;  v x : Space
  --> ⊢ pd v (fun x => p * F a b c x + q * G a b c x) x = v.ofLp 0 * (p * F (a + 1) b c x + q * G (a + 1) b c x) + v.ofLp 1 * (p * F a (b + 1) c x + q * G a (b + 1) c x) + v.ofLp 2 * (p * F a b (c + 1) x + q * G a b (c + 1) x)
  rw [pd_add (by fun_prop) (by fun_prop), pd_const_mul, pd_const_mul, h.d, h'.d]; /-> ⊢ p * (v.ofLp 0 * F (a + 1) b c x + v.ofLp 1 * F a (b + 1) c x + v.ofLp 2 * F a b (c + 1) x) + q * (v.ofLp 0 * G (a + 1) b c x + v.ofLp 1 * G a (b + 1) c x + v.ofLp 2 * G a b (c + 1) x) = … -/ ring
theorem Co.m (h : Co f t) (k : Fin 3) : Co (fun x => x k * f x) fun a b c => if k = 0 then a * t (a - 1) b c else if k = 1 then b * t a (b - 1) c else c * t a b (c - 1) := by
  obtain ⟨F, h, h1, h2⟩ := h
  --> F : ℕ → ℕ → ℕ → Space → ℝ;  h : Jet F;  h1 : ∀ (x : Space), F 0 0 0 x = f x
  --> h2 : ∀ (a b c : ℕ), F a b c 0 = t a b c
  have := h.s
  --> this : ∀ (a b c : ℕ), Differentiable ℝ (F a b c)
  refine ⟨fun a b c x => x k * F a b c x + if k = 0 then a * F (a - 1) b c x else if k = 1 then b * F a (b - 1) c x else c * F a b (c - 1) x,
    ⟨by intros; split_ifs <;> fun_prop, fun a b c v x => ?_⟩, by simp [*], by simp [*]⟩
  --> a b c : ℕ;  v x : Space  ⊢ (long)
  fin_cases k <;> simp <;> rw [pd_add (by fun_prop) (by fun_prop), pd_const_mul, pd_mul (by fun_prop) (by fun_prop), pdc, h.d, h.d]
  · cases a <;> simp <;> ring
  · cases b <;> simp <;> ring
  · cases c <;> simp <;> ring
def pl (m s : ℕ) (x : Space) : ℝ := ((if s = 0 then 1 else -Complex.I) * (x 0 + x 1 * Complex.I) ^ m).re
theorem coW (m s) (hs : s < 2) : Co (pl m s) (hW m s) := by
  induction m generalizing s with
  | zero =>
    --> ⊢ Co (pl 0 s) (hW 0 s)
    refine ⟨fun a b c _ => if s + a + b + c = 0 then 1 else 0, ⟨fun _ _ _ => differentiable_const _, by simp [pdk]⟩, ?_, fun a b c => by rw [hW]; /-> a b c : ℕ  ⊢ (fun a b c x => if s + a + b + c = 0 then 1 else 0) a b c 0 = if 0 = 0 then if s + a + b + c = 0 then 1 else 0 else ↑a * hW (0 - 1) s (a - 1) b c + (2 * ↑s - 1) * ↑b * hW (0 - 1) (1 - s) a (b - 1) c -/ rfl⟩
    --> ⊢ ∀ (x : Space), (fun a b c x => if s + a + b + c = 0 then 1 else 0) 0 0 0 x = pl 0 s x
    interval_cases s <;> simp [pl]
  | succ m ih =>
    --> ih : ∀ s < 2, Co (pl m s) (hW m s)  ⊢ Co (pl (m + 1) s) (hW (m + 1) s)
    refine (((ih s hs).m 0).lin ((ih (1 - s) (by omega)).m 1) 1 (2 * s - 1)).c (fun x => ?_) fun a b c => by rw [hW]; simp; /-> a b c : ℕ  ⊢ (2 * ↑s - 1) * ↑b * hW m (1 - s) a (b - 1) c = (2 * ↑s - 1) * (↑b * hW m (1 - s) a (b - 1) c) -/ ring
    --> x : Space  ⊢ 1 * (x.ofLp 0 * pl m s x) + (2 * ↑s - 1) * (x.ofLp 1 * pl m (1 - s) x) = pl (m + 1) s x
    interval_cases s <;> simp [pl, pow_succ] <;> ring
theorem coQ (m s) (hs : s < 2) (j) : Co (fun x => legendreFactor m (x 2) (‖x‖ ^ 2) j * pl m s x) (hQ j m s) := by
  induction j using Nat.strong_induction_on with | _ j ih => ?_
  --> ih : ∀ m_1 < j, Co (fun x => legendreFactor m (x.ofLp 2) (‖x‖ ^ 2) m_1 * pl m s x) (hQ m_1 m s)
  have w := coW m s hs
  --> w : Co (pl m s) (hW m s)
  rcases j with _ | _ | j
  --> ih : ∀ m_1 < 0, Co (fun x => legendreFactor m (x.ofLp 2) (‖x‖ ^ 2) m_1 * pl m s x) (hQ m_1 m s)
  --> ⊢ Co (fun x => legendreFactor m (x.ofLp 2) (‖x‖ ^ 2) 0 * pl m s x) (hQ 0 m s)
  · exact (w.lin w (∏ i ∈ range m, (2 * i + 1 : ℝ)) 0).c (by simp [legendreFactor]) fun a b c => by rw [hQ]; /-> a b c : ℕ  ⊢ (if 0 = 0 then (∏ i ∈ range m, (2 * ↑i + 1)) * hW m s a b c else ((2 * ↑(0 + m) - 1) * ↑c * hQ (0 - 1) m s a b (c - 1) - if 0 = 1 then 0 else (↑(0 + 2 * m) - 1) * (↑(a * (a - 1)) * hQ (0 - 2) m s (a - 2) b c + ↑(b * (b - 1)) * hQ (0 - 2) m s a (b - 2) c + ↑(c * (c - 1)) * hQ (0 - 2) m s a b (c - 2))) / ↑0) = (∏ i ∈ range m, (2 * ↑i + 1)) * hW m s a b c + 0 * hW m s a b c -/ simp
  --> ih : ∀ m_1 < 0 + 1, Co (fun x => legendreFactor m (x.ofLp 2) (‖x‖ ^ 2) m_1 * pl m s x) (hQ m_1 m s)
  --> ⊢ Co (fun x => legendreFactor m (x.ofLp 2) (‖x‖ ^ 2) (0 + 1) * pl m s x) (hQ (0 + 1) m s)
  · exact (((ih 0 (by omega)).m 2).lin w (2 * m + 1) 0).c (fun x => by simp [legendreFactor]; ring) fun a b c => by rw [hQ]; simp; /-> a b c : ℕ  ⊢ (2 * (1 + ↑m) - 1) * ↑c * hQ 0 m s a b (c - 1) = (2 * ↑m + 1) * (↑c * hQ 0 m s a b (c - 1)) -/ ring
  --> ih : ∀ m_1 < j + 1 + 1, Co (fun x => legendreFactor m (x.ofLp 2) (‖x‖ ^ 2) m_1 * pl m s x) (hQ m_1 m s)
  --> ⊢ Co (fun x => legendreFactor m (x.ofLp 2) (‖x‖ ^ 2) (j + 1 + 1) * pl m s x) (hQ (j + 1 + 1) m s)
  have h := ih j (by omega)
  --> h : Co (fun x => legendreFactor m (x.ofLp 2) (‖x‖ ^ 2) j * pl m s x) (hQ j m s)
  refine (((ih (j + 1) (by omega)).m 2).lin ((((h.m 0).m 0).lin ((h.m 1).m 1) 1 1).lin ((h.m 2).m 2) 1 1) ((2 * j + 2 * m + 3) / (j + 2)) (-(j + 2 * m + 1) / (j + 2))).c (fun x => ?_) fun a b c => ?_
  --> x : Space
  --> ⊢ (2 * ↑j + 2 * ↑m + 3) / (↑j + 2) * (x.ofLp 2 * (legendreFactor m (x.ofLp 2) (‖x‖ ^ 2) (j + 1) * pl m s x)) + -(↑j + 2 * ↑m + 1) / (↑j + 2) * (1 * (1 * (x.ofLp 0 * (x.ofLp 0 * (legendreFactor m (x.ofLp 2) (‖x‖ ^ 2) j * pl m s x))) + 1 * (x.ofLp 1 * (x.ofLp 1 * (legendreFactor m (x.ofLp 2) (‖x‖ ^ 2) j * pl m s x)))) + 1 * (x.ofLp 2 * (x.ofLp 2 * (legendreFactor m (x.ofLp 2) (‖x‖ ^ 2) j * pl m s x)))) = …
  · rw [legendreFactor.eq_3]; simp only [nsq]; ring
  --> a b c : ℕ  ⊢ (long)
  · rw [hQ]; simp [Nat.sub_sub]; ring
theorem coY {a : I2} (h : OK a) : Co (Yh a) (hT a.1 a.2) := by
  obtain ⟨l, m⟩ := a
  --> l m : ℕ;  h : OK ⟨l, m⟩  ⊢ Co (Yh ⟨l, m⟩) (hT ⟨l, m⟩.fst ⟨l, m⟩.snd)
  have e : (m - l : ℤ).natAbs = hAbs l m := by unfold hAbs; /-> ⊢ (↑m - ↑l).natAbs = if l ≤ m then m - l else l - m -/ split_ifs <;> omega
  have q := coQ (hAbs l m) (if l ≤ m then 0 else 1) (by split_ifs <;> omega) (l - hAbs l m)
  --> q : Co (fun x => legendreFactor (hAbs l m) (x.ofLp 2) (‖x‖ ^ 2) (l - hAbs l m) * pl (hAbs l m) (if l ≤ m then 0 else 1) x) (hQ (l - hAbs l m) (hAbs l m) (if l ≤ m then 0 else 1))
  refine (q.lin q √((2 * l + 1) * (l - hAbs l m).factorial / ((if m = l then 4 else 2) * π * (l + hAbs l m).factorial)) 0).c (fun x => ?_) fun a b c => by rw [hT, if_pos h, zero_mul, add_zero]
  --> x : Space
  --> ⊢ √((2 * ↑l + 1) * ↑(l - hAbs l m).factorial / ((if m = l then 4 else 2) * π * ↑(l + hAbs l m).factorial)) * (legendreFactor (hAbs l m) (x.ofLp 2) (‖x‖ ^ 2) (l - hAbs l m) * pl (hAbs l m) (if l ≤ m then 0 else 1) x) + 0 * (legendreFactor (hAbs l m) (x.ofLp 2) (‖x‖ ^ 2) (l - hAbs l m) * pl (hAbs l m) (if l ≤ m then 0 else 1) x) = Yh ⟨l, m⟩ x
  simp only [Yh, solidHarmonic, e, sub_eq_zero, Nat.cast_inj, zero_mul, add_zero, pl, sub_nonneg, Nat.cast_le]
  --> ⊢ … * (… * ((if (if l ≤ m then 0 else 1) = 0 then 1 else -Complex.I) * (↑(x.ofLp 0) + ↑(x.ofLp 1) * Complex.I) ^ hAbs l m).re) = √((2 * ↑l + 1) * ↑(l - hAbs l m).factorial / ((if m = l then 4 else 2) * π * ↑(l + hAbs l m).factorial)) * (… * ((if l ≤ m then 1 else -Complex.I) * (↑(x.ofLp 0) + ↑(x.ofLp 1) * Complex.I) ^ hAbs l m).re)
  by_cases h : l ≤ m <;> simp only [h, if_true, if_false, one_ne_zero]
def Vd (l m j : ℕ) (R : Space) (a b c : ℕ) := tri (l - j) (R 0) (R 1) (R 2) fun p q r => hT l m (a + p) (b + q) (c + r)
theorem jetY {i : I2} (h : OK i) : ∃ F, Jet F ∧ F 0 0 0 = Yh i ∧ ∀ R a b c, F a b c R = Vd i.1 i.2 (a + b + c) R a b c := by
  obtain ⟨F, J, h1, h2⟩ := coY h
  --> F : ℕ → ℕ → ℕ → Space → ℝ;  J : Jet F;  h1 : ∀ (x : Space), F 0 0 0 x = Yh i x
  --> h2 : ∀ (a b c : ℕ), F a b c 0 = hT i.fst i.snd a b c
  refine ⟨F, J, funext h1, fun R a b c => ?_⟩
  --> R : Space;  a b c : ℕ
  have H : HH (i.1 - (a + b + c)) (F a b c) := by
    induction c with
    --> ih : HH (i.fst - (a + b + c)) (F a b c)  ⊢ HH (i.fst - (a + b + (c + 1))) (F a b (c + 1))
    | succ c ih => rw [← (J.k a b c).2.2]; /-> ⊢ HH (i.fst - (a + b + (c + 1))) (pd (unit 2) (F a b c)) -/ exact ih.d _
    --> ⊢ HH (i.fst - (a + b + 0)) (F a b 0)
    | zero => induction b with
      --> ih : HH (i.fst - (a + b + 0)) (F a b 0)  ⊢ HH (i.fst - (a + (b + 1) + 0)) (F a (b + 1) 0)
      | succ b ih => rw [← (J.k a b 0).2.1]; /-> ⊢ HH (i.fst - (a + (b + 1) + 0)) (pd (unit 1) (F a b 0)) -/ exact ih.d _
      --> ⊢ HH (i.fst - (a + 0 + 0)) (F a 0 0)
      | zero => induction a with
        --> ih : HH (i.fst - (a + 0 + 0)) (F a 0 0)  ⊢ HH (i.fst - (a + 1 + 0 + 0)) (F (a + 1) 0 0)
        | succ a ih => rw [← (J.k a 0 0).1]; /-> ⊢ HH (i.fst - (a + 1 + 0 + 0)) (pd (unit 0) (F a 0 0)) -/ exact ih.d _
        --> ⊢ HH (i.fst - (0 + 0 + 0)) (F 0 0 0)
        | zero => rw [funext h1]; /-> ⊢ HH (i.fst - (0 + 0 + 0)) (Yh i) -/ exact hY h
  unfold Vd; generalize i.1 - (a + b + c) = d at H
  --> d : ℕ;  H : HH d (F a b c)
  --> ⊢ F a b c R = tri d (R.ofLp 0) (R.ofLp 1) (R.ofLp 2) fun p q r => hT i.fst i.snd (a + p) (b + q) (c + r)
  induction d generalizing a b c with
  --> H : HH 0 (F a b c)
  --> ⊢ F a b c R = tri 0 (R.ofLp 0) (R.ofLp 1) (R.ofLp 2) fun p q r => hT i.fst i.snd (a + p) (b + q) (c + r)
  | zero => obtain ⟨k, e⟩ := H.const; /-> k : ℝ;  e : F a b c = fun x => k -/ simp [tri0, ← h2, e]
  | succ d ih =>
    --> ih : ∀ (a b c : ℕ), HH d (F a b c) → F a b c R = tri d (R.ofLp 0) (R.ofLp 1) (R.ofLp 2) fun p q r => hT i.fst i.snd (a + p) (b + q) (c + r)
    --> H : HH (d + 1) (F a b c)
    --> ⊢ F a b c R = tri (d + 1) (R.ofLp 0) (R.ofLp 1) (R.ofLp 2) fun p q r => hT i.fst i.snd (a + p) (b + q) (c + r)
    have h0 := H.d (unit 0); have h1 := H.d (unit 1); have h2 := H.d (unit 2)
    --> h0 : HH (d + 1 - 1) (pd (unit 0) (F a b c));  h1 : HH (d + 1 - 1) (pd (unit 1) (F a b c))
    --> h2 : HH (d + 1 - 1) (pd (unit 2) (F a b c))
    simp only [J.k] at h0 h1 h2
    --> h0 : HH (d + 1 - 1) (F (a + 1) b c);  h1 : HH (d + 1 - 1) (F a (b + 1) c)
    --> h2 : HH (d + 1 - 1) (F a b (c + 1))
    rw [H.eq, triS]; simp only [Fin.sum_univ_three, J.k, ih _ _ _ h0, ih _ _ _ h1, ih _ _ _ h2, inv_mul_eq_div, Nat.add_right_comm _ 1]; rfl
theorem angY {i k : I2} (h : OK i) (h' : OK k) (u v j) :
    Ang u v j (Yh i) (Yh k) = tri j 1 1 1 fun a b c => Vd i.1 i.2 j u a b c * Vd k.1 k.2 j v a b c := by
  obtain ⟨F, J, h1, h2⟩ := jetY h; obtain ⟨G, K, h3, h4⟩ := jetY h'
  --> F : ℕ → ℕ → ℕ → Space → ℝ;  J : Jet F;  h1 : F 0 0 0 = Yh i
  --> h2 : ∀ (R : Space) (a b c : ℕ), F a b c R = Vd i.fst i.snd (a + b + c) R a b c
  --> G : ℕ → ℕ → ℕ → Space → ℝ;  K : Jet G;  h3 : G 0 0 0 = Yh k
  --> h4 : ∀ (R : Space) (a b c : ℕ), G a b c R = Vd k.fst k.snd (a + b + c) R a b c
  have (a b c : ℕ) : Ang u v j (F a b c) (G a b c) = tri j 1 1 1 fun p q r => F (a + p) (b + q) (c + r) u * G (a + p) (b + q) (c + r) v := by
    induction j generalizing a b c with
    --> ⊢ Ang u v 0 (F a b c) (G a b c) = tri 0 1 1 1 …
    | zero => simp [Ang, tri0]
    --> ih : ∀ (a b c : ℕ), Ang u v j (F a b c) (G a b c) = tri j 1 1 1 fun p q r => F (a + p) (b + q) (c + r) u * G (a + p) (b + q) (c + r) v
    --> ⊢ Ang u v (j + 1) (F a b c) (G a b c) = tri (j + 1) 1 1 1 …
    | succ j ih => rw [triS]; simp only [Ang, Fin.sum_univ_three, J.k, K.k, ih, one_mul, Nat.add_right_comm _ 1]; rfl
  rw [← h1, ← h3, this]; /-> ⊢ (tri j 1 1 1 fun p q r => F (0 + p) (0 + q) (0 + r) u * G (0 + p) (0 + q) (0 + r) v) = … -/ exact triC fun a b c e => by simp only [zero_add, h2, h4, e]
end W
end
end

-- Module Ops
section
noncomputable section
namespace W
open QM Real Finset Numerics MeasureTheory Function
section
variable (X : Type) [NormedAddCommGroup X] [NormedSpace ℝ X] [MeasureSpace X] [BorelSpace X] [FiniteDimensional ℝ X]
def RS : Submodule ℝ (X → ℝ) where
  carrier := {f | Rapid f}
  add_mem' := fun {f g} (a : Rapid f) (b : Rapid g) => a.add b
  zero_mem' := Rapid.zero
  smul_mem' := fun c f (a : Rapid f) => a.const_mul c
variable {X}
@[fun_prop] theorem rap (f : RS X) : Rapid f.1 := f.2
theorem rext {f g : RS X} (h : ∀ x, f.1 x = g.1 x) : f = g := Subtype.ext (funext h)
def mu : RS X →ₗ[ℝ] RS X →ₗ[ℝ] RS X := LinearMap.mk₂ ℝ (fun f g => ⟨fun x => f.1 x * g.1 x, (rap f).mul_slow (rap g).slow⟩)
  (fun _ _ _ => rext fun _ => add_mul ..) (fun _ _ _ => rext fun _ => mul_assoc ..)
  (fun _ _ _ => rext fun _ => mul_add ..) (fun _ _ _ => rext fun _ => mul_left_comm ..)
@[simp] theorem mu_ap (f g : RS X) (x) : (mu f g).1 x = f.1 x * g.1 x := rfl
theorem rbd {f : X → ℝ} (h : Rapid f) : ∃ C, ∀ x, ‖f x‖ ≤ C := by simpa using h.2 0
variable [(volume : Measure X).IsAddHaarMeasure]
def iI : RS X →ₗ[ℝ] ℝ := ⟨⟨fun f => ∫ x, f.1 x, fun f g => integral_add (rap f).integrable (rap g).integrable⟩, fun c f => integral_const_mul c f.1⟩
def ip : RS X →ₗ[ℝ] RS X →ₗ[ℝ] ℝ := mu.compr₂ iI
theorem ip_ap (f g : RS X) : ip f g = ∫ x, f.1 x * g.1 x := rfl
theorem iI_mu (f g : RS X) : iI (mu f g) = ip f g := rfl
theorem ip_c (f g : RS X) : ip f g = ip g f := by simp only [ip_ap, mul_comm]
theorem ip_0 (f : RS X) : 0 ≤ ip f f := integral_nonneg fun _ => mul_self_nonneg _
end
variable {N : ℕ}
theorem int_up (g : RS Space) (ψ : RS (Config N)) (x i) : Integrable fun y => g.1 y * ψ.1 (update x i y) := by
  obtain ⟨C, h⟩ := rbd (rap ψ)
  --> C : ℝ;  h : ∀ (x : Config N), ‖↑ψ x‖ ≤ C
  exact (rap g).integrable.mul_bdd ((rap ψ).1.comp (measurable_update x)).aestronglyMeasurable (.of_forall fun _ => h _)
theorem rap_e (i : Fin N) (f g : RS Space) (ψ : RS (Config N)) : Rapid fun x : Config N => f.1 (x i) * ∫ y, g.1 y * ψ.1 (update x i y) := by
  refine ⟨((rap f).1.comp (measurable_pi_apply i)).mul (StronglyMeasurable.measurable (StronglyMeasurable.integral_prod_right
    (f := fun x y => g.1 y * ψ.1 (update x i y)) (((rap g).1.comp measurable_snd).mul ((rap ψ).1.comp measurable_update')).stronglyMeasurable)), fun n => ?_⟩
  --> n : ℕ
  --> ⊢ ∃ C, ∀ (x : Config N), (1 + ‖x‖) ^ n * |↑f (x i) * ∫ (y : Space), ↑g y * ↑ψ (update x i y)| ≤ C
  obtain ⟨C, hC⟩ := (rap f).2 n
  --> C : ℝ;  hC : ∀ (x : Space), (1 + ‖x‖) ^ n * |↑f x| ≤ C
  obtain ⟨D, hD⟩ := (rap ψ).2 n
  --> D : ℝ;  hD : ∀ (x : Config N), (1 + ‖x‖) ^ n * |↑ψ x| ≤ D
  refine ⟨∫ y, |g.1 y| * (C * D), fun x => ?_⟩
  --> x : Config N
  --> ⊢ (1 + ‖x‖) ^ n * |↑f (x i) * ∫ (y : Space), ↑g y * ↑ψ (update x i y)| ≤ ∫ (y : Space), |↑g y| * (C * D)
  rw [abs_mul, ← mul_assoc]
  --> ⊢ (1 + ‖x‖) ^ n * |↑f (x i)| * |∫ (y : Space), ↑g y * ↑ψ (update x i y)| ≤ ∫ (y : Space), |↑g y| * (C * D)
  refine (mul_le_mul_of_nonneg_left abs_integral_le_integral_abs (by positivity)).trans ?_
  --> ⊢ (1 + ‖x‖) ^ n * |↑f (x i)| * ∫ (a : Space), |↑g a * ↑ψ (update x i a)| ≤ ∫ (y : Space), |↑g y| * (C * D)
  rw [← integral_const_mul]
  --> ⊢ ∫ (a : Space), (1 + ‖x‖) ^ n * |↑f (x i)| * |↑g a * ↑ψ (update x i a)| ≤ ∫ (y : Space), |↑g y| * (C * D)
  refine integral_mono ((int_up g ψ x i).abs.const_mul _) ((rap g).integrable.abs.mul_const _) fun y => ?_
  --> y : Space  ⊢ (1 + ‖x‖) ^ n * |↑f (x i)| * |↑g y * ↑ψ (update x i y)| ≤ |↑g y| * (C * D)
  have h1 : ‖x‖ ≤ ‖x i‖ + ‖update x i y‖ := (pi_norm_le_iff_of_nonneg (by positivity)).2 fun j => by
    --> j : Fin N  ⊢ ‖x j‖ ≤ ‖x i‖ + ‖update x i y‖
    by_cases h : j = i
    --> h : j = i
    · simp [h]
    --> h : ¬j = i
    · have := norm_le_pi_norm (update x i y) j; rw [update_of_ne h] at this; /-> this : ‖x j‖ ≤ ‖update x i y‖ -/ linarith [norm_nonneg (x i)]
  have h2 : 1 + ‖x‖ ≤ (1 + ‖x i‖) * (1 + ‖update x i y‖) := by nlinarith [norm_nonneg (x i), norm_nonneg (update x i y)]
  calc _ ≤ ((1 + ‖x i‖) * (1 + ‖update x i y‖)) ^ n * |f.1 (x i)| * |g.1 y * ψ.1 (update x i y)| := by beta_reduce; gcongr
    _ = |g.1 y| * (((1 + ‖x i‖) ^ n * |f.1 (x i)|) * ((1 + ‖update x i y‖) ^ n * |ψ.1 (update x i y)|)) := by rw [abs_mul, mul_pow]; /-> ⊢ (1 + ‖x i‖) ^ n * (1 + ‖update x i y‖) ^ n * |↑f (x i)| * (|↑g y| * |↑ψ (update x i y)|) = … -/ ring
    _ ≤ _ := mul_le_mul_of_nonneg_left (mul_le_mul (hC _) (hD _) (by positivity) (le_trans (by positivity) (hC 0))) (abs_nonneg _)
def e0 (i : Fin N) (f g : RS Space) : RS (Config N) →ₗ[ℝ] RS (Config N) where
  toFun ψ := ⟨_, rap_e i f g ψ⟩
  map_add' ψ φ := rext fun x => by simp [mul_add, integral_add (int_up g ψ x i) (int_up g φ x i)]
  map_smul' c ψ := rext fun x => by simp [mul_left_comm _ c, integral_const_mul]
def e1 (i : Fin N) : RS Space →ₗ[ℝ] RS Space →ₗ[ℝ] RS (Config N) →ₗ[ℝ] RS (Config N) := LinearMap.mk₂ ℝ (e0 i)
  (fun _ _ _ => LinearMap.ext fun ψ => rext fun _ => add_mul ..) (fun _ _ _ => LinearMap.ext fun ψ => rext fun _ => mul_assoc ..)
  (fun _ g h => LinearMap.ext fun ψ => rext fun x => by simp [e0, add_mul, mul_add, integral_add (int_up g ψ x i) (int_up h ψ x i)])
  (fun c _ _ => LinearMap.ext fun ψ => rext fun x => by simp [e0, mul_assoc, mul_left_comm _ c, integral_const_mul])
variable (i j : Fin N) (f g f' g' : RS Space) (ψ φ : RS (Config N))
theorem e1_ap (x) : (e1 i f g ψ).1 x = f.1 (x i) * ∫ y, g.1 y * ψ.1 (update x i y) := rfl
theorem put1 (x y) : (Slice.one i).put x y = update x i y := by
  funext j; by_cases h : j = i <;> simp [Slice.put, Slice.one, h]
theorem e1_fub : Integrable (fun x => (∫ y, f.1 y * φ.1 (update x i y)) * ∫ y, g.1 y * ψ.1 (update x i y)) (Slice.one i).rest ∧
    ∫ x, (∫ y, f.1 y * φ.1 (update x i y)) * (∫ y, g.1 y * ψ.1 (update x i y)) ∂(Slice.one i).rest = ip φ (e1 i f g ψ) := by
  have := (Slice.one i).fubini (rap (mu φ (e1 i f g ψ))).integrable
  --> this : Integrable (fun x => ∫ (y : Space), ↑((mu φ) ((((e1 i) f) g) ψ)) ((Slice.one i).put x y)) (Slice.one i).rest ∧ ∫ (x : Config N), ∫ (y : Space), ↑((mu φ) ((((e1 i) f) g) ψ)) ((Slice.one i).put x y) ∂(Slice.one i).rest = ∫ (x : Config N), ↑((mu φ) ((((e1 i) f) g) ψ)) x
  have e (x) : ∫ y, (mu φ (e1 i f g ψ)).1 ((Slice.one i).put x y) = (∫ y, f.1 y * φ.1 (update x i y)) * ∫ y, g.1 y * ψ.1 (update x i y) := by
    rw [← integral_mul_const]; congr 1; funext y; simp only [put1, mu_ap, e1_ap, update_self, update_idem]; /-> y : Space  ⊢ ↑φ (update x i y) * (↑f y * …) = ↑f y * ↑φ (update x i y) * ∫ (y : Space), ↑g y * ↑ψ (update x i y) -/ ring
  simp only [e] at this; /-> this : Integrable (fun x => (∫ (y : Space), ↑f y * ↑φ (update x i y)) * ∫ (y : Space), ↑g y * ↑ψ (update x i y)) (Slice.one i).rest ∧ ∫ (x : Config N), (∫ (y : Space), ↑f y * ↑φ (update x i y)) * ∫ (y : Space), ↑g y * ↑ψ (update x i y) ∂(Slice.one i).rest = … -/ exact this
theorem e1_adj : ip φ (e1 i f g ψ) = ip (e1 i g f φ) ψ := by
  rw [ip_c _ ψ, ← (e1_fub ..).2, ← (e1_fub ..).2]; congr 1; funext x; /-> x : Config N  ⊢ (∫ (y : Space), ↑f y * ↑φ (update x i y)) * ∫ (y : Space), ↑g y * ↑ψ (update x i y) = (∫ (y : Space), ↑g y * ↑ψ (update x i y)) * ∫ (y : Space), ↑f y * ↑φ (update x i y) -/ ring
theorem e1_cs (t : ℝ) : 2 * t * ip φ (e1 i f g ψ) ≤ t * t * ip φ (e1 i f f φ) + ip ψ (e1 i g g ψ) := by
  obtain ⟨a, a'⟩ := e1_fub i f g ψ φ
  --> a : Integrable (fun x => (∫ (y : Space), ↑f y * ↑φ (update x i y)) * ∫ (y : Space), ↑g y * ↑ψ (update x i y)) (Slice.one i).rest
  --> a' : ∫ (x : Config N), (∫ (y : Space), ↑f y * ↑φ (update x i y)) * ∫ (y : Space), ↑g y * ↑ψ (update x i y) ∂(Slice.one i).rest = (ip φ) ((((e1 i) f) g) ψ)
  obtain ⟨b, b'⟩ := e1_fub i f f φ φ
  --> b : Integrable (fun x => (∫ (y : Space), ↑f y * ↑φ (update x i y)) * ∫ (y : Space), ↑f y * ↑φ (update x i y)) (Slice.one i).rest
  --> b' : ∫ (x : Config N), (∫ (y : Space), ↑f y * ↑φ (update x i y)) * ∫ (y : Space), ↑f y * ↑φ (update x i y) ∂(Slice.one i).rest = (ip φ) ((((e1 i) f) f) φ)
  obtain ⟨c, c'⟩ := e1_fub i g g ψ ψ
  --> c : Integrable (fun x => (∫ (y : Space), ↑g y * ↑ψ (update x i y)) * ∫ (y : Space), ↑g y * ↑ψ (update x i y)) (Slice.one i).rest
  --> c' : ∫ (x : Config N), (∫ (y : Space), ↑g y * ↑ψ (update x i y)) * ∫ (y : Space), ↑g y * ↑ψ (update x i y) ∂(Slice.one i).rest = (ip ψ) ((((e1 i) g) g) ψ)
  rw [← a', ← b', ← c', ← integral_const_mul, ← integral_const_mul, ← integral_add (b.const_mul _) c]
  --> ⊢ ∫ (a : Config N), 2 * t * ((∫ (y : Space), ↑f y * ↑φ (update a i y)) * ∫ (y : Space), ↑g y * ↑ψ (update a i y)) ∂(Slice.one i).rest ≤ ∫ (a : Fin N → Space), t * t * ((∫ (y : Space), ↑f y * ↑φ (update a i y)) * ∫ (y : Space), ↑f y * ↑φ (update a i y)) + (∫ (y : Space), ↑g y * ↑ψ (update a i y)) * ∫ (y : Space), ↑g y * ↑ψ (update a i y) ∂(Slice.one i).rest
  refine integral_mono (a.const_mul _) ((b.const_mul _).add c) fun x => ?_
  --> x : Config N
  --> ⊢ 2 * t * ((∫ (y : Space), ↑f y * ↑φ (update x i y)) * ∫ (y : Space), ↑g y * ↑ψ (update x i y)) ≤ t * t * ((∫ (y : Space), ↑f y * ↑φ (update x i y)) * ∫ (y : Space), ↑f y * ↑φ (update x i y)) + (∫ (y : Space), ↑g y * ↑ψ (update x i y)) * ∫ (y : Space), ↑g y * ↑ψ (update x i y)
  nlinarith [sq_nonneg (t * (∫ y, f.1 y * φ.1 (update x i y)) - ∫ y, g.1 y * ψ.1 (update x i y))]
theorem e1_same : e1 i f g (e1 i f' g' ψ) = ip g f' • e1 i f g' ψ := rext fun x => by
  --> ⊢ ↑((((e1 i) f) g) ((((e1 i) f') g') ψ)) x = ↑((ip g) f' • (((e1 i) f) g') ψ) x
  simp only [e1_ap, update_self, update_idem, Submodule.coe_smul, Pi.smul_apply, smul_eq_mul, ← mul_assoc, integral_mul_const, ip_ap]; /-> ⊢ (↑f (x i) * ∫ (a : Space), ↑g a * ↑f' a) * ∫ (y : Space), ↑g' y * ↑ψ (update x i y) = (∫ (x : Space), ↑g x * ↑f' x) * ↑f (x i) * ∫ (y : Space), ↑g' y * ↑ψ (update x i y) -/ ring
theorem e1_ne (h : i ≠ j) : e1 i f g (e1 j f' g' ψ) = e1 j f' g' (e1 i f g ψ) := rext fun x => by
  --> ⊢ ↑((((e1 i) f) g) ((((e1 j) f') g') ψ)) x = ↑((((e1 j) f') g') ((((e1 i) f) g) ψ)) x
  simp only [e1_ap, update_of_ne h, update_of_ne h.symm, mul_left_comm (g.1 _), mul_left_comm (g'.1 _), integral_const_mul]
  --> ⊢ ↑f (x i) * (↑f' (x j) * ∫ (a : Space), ↑g a * ∫ (y : Space), ↑g' y * ↑ψ (update (update x i a) j y)) = ↑f' (x j) * (↑f (x i) * ∫ (a : Space), ↑g' a * ∫ (y : Space), ↑g y * ↑ψ (update (update x j a) i y))
  rw [mul_left_comm]; congr 2
  --> ⊢ ∫ (a : Space), ↑g a * ∫ (y : Space), ↑g' y * ↑ψ (update (update x i a) j y) = ∫ (a : Space), ↑g' a * ∫ (y : Space), ↑g y * ↑ψ (update (update x j a) i y)
  simp only [← integral_const_mul, ← mul_assoc]
  --> ⊢ ∫ (a : Space) (a_1 : Space), ↑g a * ↑g' a_1 * ↑ψ (update (update x i a) j a_1) = ∫ (a : Space) (a_1 : Space), ↑g' a * ↑g a_1 * ↑ψ (update (update x j a) i a_1)
  obtain ⟨C, hC⟩ := rbd (rap ψ)
  --> C : ℝ;  hC : ∀ (x : Config N), ‖↑ψ x‖ ≤ C
  rw [integral_integral_swap]
  --> ⊢ ∫ (y : Space) (x_1 : Space), ↑g x_1 * ↑g' y * ↑ψ (update (update x i x_1) j y) = …
  · simp only [update_comm h, mul_comm]
  --> ⊢ Integrable (uncurry fun a a_1 => ↑g a * ↑g' a_1 * ↑ψ (update (update x i a) j a_1)) (volume.prod volume)
  · exact ((rap g).integrable.mul_prod (rap g').integrable).mul_bdd
      ((rap ψ).1.comp (f := fun p : Space × Space => update (update x i p.1) j p.2) (by fun_prop)).aestronglyMeasurable (.of_forall fun _ => hC _)
def EE : RS Space →ₗ[ℝ] RS Space →ₗ[ℝ] RS (Config N) →ₗ[ℝ] RS (Config N) := ∑ i, e1 i
theorem EE_ap : EE f g ψ = ∑ i, e1 i f g ψ := by simp [EE]
theorem EE_adj : ip φ (EE f g ψ) = ip (EE g f φ) ψ := by simp only [EE_ap, map_sum, LinearMap.sum_apply, e1_adj]
def rho : RS Space →ₗ[ℝ] RS Space →ₗ[ℝ] ℝ := EE.compr₂ ((ip ψ).comp (LinearMap.applyₗ ψ))
theorem rho_ap : rho ψ f g = ip ψ (EE f g ψ) := rfl
theorem rho_c : rho ψ f g = rho ψ g f := by rw [rho_ap, EE_adj, ip_c]; /-> ⊢ (ip ψ) (((EE g) f) ψ) = ((rho ψ) g) f -/ rfl
theorem rho_rdm : rho ψ f g = ∑ i, rdm₁ ψ.1 i f.1 g.1 := by
  rw [rho_ap, EE_ap, map_sum]; refine sum_congr rfl fun i _ => ?_
  --> i : Fin N;  x✝ : i ∈ univ  ⊢ (ip ψ) ((((e1 i) f) g) ψ) = rdm₁ (↑ψ) i ↑f ↑g
  rw [ip_ap, rdm₁]; congr 1; funext x; rw [e1_ap]; /-> x : Config N  ⊢ ↑ψ x * (↑f (x i) * ∫ (y : Space), ↑g y * ↑ψ (update x i y)) = ↑f (x i) * ↑ψ x * ∫ (y : Space), ↑g y * ↑ψ (update x i y) -/ ring
theorem rho_ae (h : g.1 =ᵐ[volume] g'.1) : rho ψ f g = rho ψ f g' := by
  simp only [rho_rdm, rdm₁]; congr; funext i; congr; funext x; congr 1
  --> i : Fin N;  x : Config N
  --> ⊢ ∫ (y : Space), ↑g y * ↑ψ (update x i y) = ∫ (y : Space), ↑g' y * ↑ψ (update x i y)
  exact integral_congr_ae (h.mono fun y h => by simp only [h])
theorem EE_comm : ip (EE g f ψ) (EE f' g' ψ) - ip (EE g' f' ψ) (EE f g ψ) = ip g f' * rho ψ f g' - ip g' f * rho ψ f' g := by
  rw [← EE_adj, ← EE_adj f' g']
  --> ⊢ (ip ψ) (((EE f) g) (((EE f') g') ψ)) - (ip ψ) (((EE f') g') (((EE f) g) ψ)) = …
  simp only [rho_ap, EE_ap, map_sum]
  --> ⊢ ∑ x, ∑ x_1, (ip ψ) ((((e1 x_1) f) g) ((((e1 x) f') g') ψ)) - ∑ x, ∑ x_1, (ip ψ) ((((e1 x_1) f') g') ((((e1 x) f) g) ψ)) = (ip g) f' * ∑ x, (ip ψ) ((((e1 x) f) g') ψ) - (ip g') f * ∑ x, (ip ψ) ((((e1 x) f') g) ψ)
  rw [sum_comm]; simp only [mul_sum, ← sum_sub_distrib]
  --> ⊢ ∑ x, ∑ x_1, ((ip ψ) ((((e1 x) f) g) ((((e1 x_1) f') g') ψ)) - …) = ∑ x, ((ip g) f' * (ip ψ) ((((e1 x) f) g') ψ) - (ip g') f * (ip ψ) ((((e1 x) f') g) ψ))
  refine sum_congr rfl fun i _ => ?_
  --> i : Fin N;  x✝ : i ∈ univ
  --> ⊢ ∑ x, ((ip ψ) ((((e1 i) f) g) ((((e1 x) f') g') ψ)) - (ip ψ) ((((e1 x) f') g') ((((e1 i) f) g) ψ))) = (ip g) f' * (ip ψ) ((((e1 i) f) g') ψ) - (ip g') f * (ip ψ) ((((e1 i) f') g) ψ)
  rw [sum_eq_single i (fun j _ h => by rw [e1_ne _ _ _ _ _ _ _ (by first | exact h | exact h.symm), sub_self]) (by simp)]
  --> ⊢ (ip ψ) ((((e1 i) f) g) ((((e1 i) f') g') ψ)) - (ip ψ) ((((e1 i) f') g') ((((e1 i) f) g) ψ)) = …
  simp only [e1_same, map_smul, smul_eq_mul]
def GG (γ : RS Space) (ψ : RS (Config N)) : RS (Config N) := ⟨fun x => (∑ i, γ.1 (x i)) * ψ.1 x, by
  --> ⊢ (fun x => (∑ i, ↑γ (x i)) * ↑ψ x) ∈ RS (Config N)
  obtain ⟨γ, a : Rapid γ⟩ := γ; obtain ⟨ψ, b : Rapid ψ⟩ := ψ; have := a.slow; change Rapid fun x : Config N => (∑ i, γ (x i)) * ψ x; /-> γ : Space → ℝ;  a : Rapid γ;  ψ : Config N → ℝ;  b : Rapid ψ;  this : Slow γ -/ fun_prop⟩
theorem GG_ap (x) : (GG f ψ).1 x = (∑ i, f.1 (x i)) * ψ.1 x := rfl
theorem GG_comm (γ : RS Space) : ip (GG γ ψ) (EE f g ψ) - ip (GG γ ψ) (EE g f ψ) = rho ψ g (mu γ f) - rho ψ f (mu γ g) := by
  rw [EE_adj g f, ip_c _ ψ, rho_c g]
  --> ⊢ (ip (GG γ ψ)) (((EE f) g) ψ) - (ip ψ) (((EE f) g) (GG γ ψ)) = ((rho ψ) ((mu γ) f)) g - ((rho ψ) f) ((mu γ) g)
  simp only [rho_ap, EE_ap, map_sum, ← sum_sub_distrib]
  --> ⊢ ∑ x, ((ip (GG γ ψ)) ((((e1 x) f) g) ψ) - (ip ψ) ((((e1 x) f) g) (GG γ ψ))) = ∑ x, ((ip ψ) ((((e1 x) ((mu γ) f)) g) ψ) - (ip ψ) ((((e1 x) f) ((mu γ) g)) ψ))
  refine sum_congr rfl fun i _ => ?_
  --> i : Fin N;  x✝ : i ∈ univ
  --> ⊢ (ip (GG γ ψ)) ((((e1 i) f) g) ψ) - (ip ψ) ((((e1 i) f) g) (GG γ ψ)) = (ip ψ) ((((e1 i) ((mu γ) f)) g) ψ) - (ip ψ) ((((e1 i) f) ((mu γ) g)) ψ)
  have : ip (GG γ ψ) (e1 i f g ψ) = ip ψ (GG γ (e1 i f g ψ)) := by rw [ip_ap, ip_ap]; congr 1; funext x; simp only [GG_ap]; /-> x : Config N  ⊢ (∑ i, ↑γ (x i)) * ↑ψ x * ↑((((e1 i) f) g) ψ) x = ↑ψ x * ((∑ i, ↑γ (x i)) * ↑((((e1 i) f) g) ψ) x) -/ ring
  rw [this, ← map_sub, ← map_sub]; congr 1; refine rext fun x => ?_
  --> x : Config N
  --> ⊢ ↑(GG γ ((((e1 i) f) g) ψ) - (((e1 i) f) g) (GG γ ψ)) x = ↑((((e1 i) ((mu γ) f)) g) ψ - (((e1 i) f) ((mu γ) g)) ψ) x
  have e (y) : g.1 y * ((∑ j, γ.1 (update x i y j)) * ψ.1 (update x i y)) =
      (∑ j, γ.1 (x j) - γ.1 (x i)) * (g.1 y * ψ.1 (update x i y)) + (mu γ g).1 y * ψ.1 (update x i y) := by
    have : ∑ j, (γ.1 (update x i y j) - γ.1 (x j)) = γ.1 y - γ.1 (x i) := by rw [sum_eq_single i] <;> simp +contextual
    rw [sum_sub_distrib] at this; rw [mu_ap]; /-> this : ∑ x_1, ↑γ (update x i y x_1) - ∑ x_1, ↑γ (x x_1) = ↑γ y - ↑γ (x i)  ⊢ … = … + ↑γ y * ↑g y * ↑ψ (update x i y) -/ linear_combination (g.1 y * ψ.1 (update x i y)) * this
  simp only [Submodule.coe_sub, Pi.sub_apply, e1_ap, GG_ap, e]
  --> ⊢ (∑ i, ↑γ (x i)) * (↑f (x i) * ∫ (y : Space), ↑g y * ↑ψ (update x i y)) - ↑f (x i) * ∫ (y : Space), (∑ i, ↑γ (x i) - ↑γ (x i)) * (↑g y * ↑ψ (update x i y)) + ↑((mu γ) g) y * ↑ψ (update x i y) = (↑((mu γ) f) (x i) * ∫ (y : Space), ↑g y * ↑ψ (update x i y)) - ↑f (x i) * ∫ (y : Space), ↑((mu γ) g) y * ↑ψ (update x i y)
  rw [integral_add ((int_up ..).const_mul _) (int_up ..), integral_const_mul, mu_ap]; /-> ⊢ … - ↑f (x i) * (((∑ i, ↑γ (x i) - ↑γ (x i)) * ∫ (a : Space), ↑g a * ↑ψ (update x i a)) + ∫ (a : Space), ↑((mu γ) g) a * ↑ψ (update x i a)) = (↑γ (x i) * ↑f (x i) * …) - … -/ ring
variable {up : ℕ} {ψ}
theorem EE_pauli (h : Pauli up ψ.1) : Pauli up (EE f g ψ).1 := fun a b hab hs x => by
  --> ⊢ ↑(((EE f) g) ψ) (x ∘ ⇑(Equiv.swap a b)) = -↑(((EE f) g) ψ) x
  simp only [EE_ap, Submodule.coe_sum, Finset.sum_apply, e1_ap]
  --> ⊢ ∑ c, ↑f ((x ∘ ⇑(Equiv.swap a b)) c) * ∫ (y : Space), ↑g y * ↑ψ (update (x ∘ ⇑(Equiv.swap a b)) c y) = -∑ c, ↑f (x c) * ∫ (y : Space), ↑g y * ↑ψ (update x c y)
  rw [← sum_neg_distrib, ← Equiv.sum_comp (Equiv.swap a b)]
  --> ⊢ ∑ i, ↑f ((x ∘ ⇑(Equiv.swap a b)) ((Equiv.swap a b) i)) * ∫ (y : Space), ↑g y * ↑ψ (update (x ∘ ⇑(Equiv.swap a b)) ((Equiv.swap a b) i) y) = ∑ x_1, -(↑f (x x_1) * ∫ (y : Space), ↑g y * ↑ψ (update x x_1 y))
  refine sum_congr rfl fun i _ => ?_
  --> i : Fin N;  x✝ : i ∈ univ  ⊢ … = -(↑f (x i) * ∫ (y : Space), ↑g y * ↑ψ (update x i y))
  have e (y : Space) : update (x ∘ Equiv.swap a b) (Equiv.swap a b i) y = update x i y ∘ Equiv.swap a b := by rw [update_comp_equiv]; /-> ⊢ … = update (x ∘ ⇑(Equiv.swap a b)) ((Equiv.symm (Equiv.swap a b)) i) y -/ rfl
  simp [e, h a b hab hs, integral_neg]
theorem rho_le (h : Pauli up ψ.1) : rho ψ f f ≤ 2 * ip f f * ip ψ ψ := by
  have e (s) := neg_le_neg (spinRdm₁_le s h (rap ψ) (rap f))
  --> e : ∀ (s : ℕ), -((∫ (y : Space), ↑f y ^ 2) * ∫ (x : Config N), ↑ψ x ^ 2) ≤ -spinRdm₁ up (↑ψ) s ↑f ↑f
  simp only [spinRdm₁, ← sum_neg_distrib] at e
  --> e : ∀ (s : ℕ), … ≤ ∑ x with spin up x = s, -rdm₁ (↑ψ) x ↑f ↑f
  have := add_spins (e 0) (e 1)
  --> this : -((∫ (y : Space), ↑f y ^ 2) * ∫ (x : Config N), ↑ψ x ^ 2) + -((∫ (y : Space), ↑f y ^ 2) * ∫ (x : Config N), ↑ψ x ^ 2) ≤ ∑ i, -rdm₁ (↑ψ) i ↑f ↑f
  simp only [sum_neg_distrib, sq, ← ip_ap, ← rho_rdm] at this; /-> this : -((ip f) f * (ip ψ) ψ) + -((ip f) f * (ip ψ) ψ) ≤ -((rho ψ) f) f -/ linarith
theorem EE_le (h : Pauli up ψ.1) : ip (EE f g ψ) (EE f g ψ) ≤ 2 * ip f f * rho ψ g g := by
  have h1 := rho_le f (EE_pauli f g h)
  --> h1 : ((rho (((EE f) g) ψ)) f) f ≤ 2 * (ip f) f * (ip (((EE f) g) ψ)) (((EE f) g) ψ)
  have h2 (φ t) : 2 * t * ip φ (EE f g ψ) ≤ t * t * rho φ f f + rho ψ g g := by
    simp only [rho_ap, EE_ap, map_sum, mul_sum, ← sum_add_distrib]; /-> ⊢ ∑ i, 2 * t * (ip φ) ((((e1 i) f) g) ψ) ≤ ∑ x, (t * t * (ip φ) ((((e1 x) f) f) φ) + (ip ψ) ((((e1 x) g) g) ψ)) -/ exact sum_le_sum fun i _ => e1_cs ..
  have h3 := h2 (EE f g ψ)
  --> h3 : ∀ (t : ℝ), 2 * t * (ip (((EE f) g) ψ)) (((EE f) g) ψ) ≤ t * t * ((rho (((EE f) g) ψ)) f) f + ((rho ψ) g) g
  have h4 := ip_0 (EE f g ψ)
  --> h4 : 0 ≤ (ip (((EE f) g) ψ)) (((EE f) g) ψ)
  generalize ip (EE f g ψ) (EE f g ψ) = a at *
  --> a : ℝ;  h1 : ((rho (((EE f) g) ψ)) f) f ≤ 2 * (ip f) f * a
  --> h3 : ∀ (t : ℝ), 2 * t * a ≤ t * t * ((rho (((EE f) g) ψ)) f) f + ((rho ψ) g) g;  h4 : 0 ≤ a
  --> ⊢ a ≤ 2 * (ip f) f * ((rho ψ) g) g
  have := discrim_le_zero (a := 2 * ip f f * a) (b := -2 * a) (c := rho ψ g g) fun t => by nlinarith [h3 t, mul_self_nonneg t]
  --> this : discrim (2 * (ip f) f * a) (-2 * a) (((rho ψ) g) g) ≤ 0
  unfold discrim at this
  --> this : (-2 * a) ^ 2 - 4 * (2 * (ip f) f * a) * ((rho ψ) g) g ≤ 0
  rcases h4.eq_or_lt with rfl | h4
  --> h1 : ((rho (((EE f) g) ψ)) f) f ≤ 2 * (ip f) f * 0
  --> h3 : ∀ (t : ℝ), 2 * t * 0 ≤ t * t * ((rho (((EE f) g) ψ)) f) f + ((rho ψ) g) g;  h4 : 0 ≤ 0
  --> this : (-2 * 0) ^ 2 - 4 * (2 * (ip f) f * 0) * ((rho ψ) g) g ≤ 0  ⊢ 0 ≤ 2 * (ip f) f * ((rho ψ) g) g
  · have := h3 0; have := ip_0 f; /-> this✝ : 2 * 0 * 0 ≤ 0 * 0 * ((rho (((EE f) g) ψ)) f) f + ((rho ψ) g) g;  this : 0 ≤ (ip f) f -/ nlinarith
  --> h4 : 0 < a
  · exact le_of_mul_le_mul_left (by linarith) h4
def Lf (ψ : Config N → ℝ) (q : (Space → ℝ) → ℝ) (Q : ℝ) := ∃ P : Fin N → ℝ, (∀ i, (Slice.one i).Lifts ψ q (P i)) ∧ ∑ i, P i = Q
theorem lf_rho (ψ : RS (Config N)) : Lf ψ.1 (fun u => (∫ y, f.1 y * u y) * ∫ y, g.1 y * u y) (rho ψ f g) :=
  ⟨_, fun i => Slice.lifts_overlaps _ (rap ψ) (rap f).weight (rap g).weight, by simp only [rho_rdm, rdm₁, Slice.rdm, put1]; /-> ⊢ ∑ i, ∫ (x : Config N), ↑f ((Slice.one i).get x) * ↑ψ x * ∫ (y : Space), ↑g y * ↑ψ (update x i y) = ∑ i, ∫ (x : Config N), ↑f (x i) * ↑ψ x * ∫ (y : Space), ↑g y * ↑ψ (update x i y) -/ rfl⟩
section
variable {ψ : Config N → ℝ} {q r : (Space → ℝ) → ℝ} {Q R : ℝ}
theorem Lf.add (a : Lf ψ q Q) (b : Lf ψ r R) : Lf ψ (fun u => q u + r u) (Q + R) := by
  obtain ⟨P, a, rfl⟩ := a; obtain ⟨P', b, rfl⟩ := b; exact ⟨_, fun i => (a i).add (b i), sum_add_distrib⟩
theorem Lf.sub (a : Lf ψ q Q) (b : Lf ψ r R) : Lf ψ (fun u => q u - r u) (Q - R) := by
  obtain ⟨P, a, rfl⟩ := a; obtain ⟨P', b, rfl⟩ := b; exact ⟨_, fun i => (a i).sub (b i), sum_sub_distrib ..⟩
theorem Lf.mul (a : Lf ψ q Q) (c : ℝ) : Lf ψ (fun u => c * q u) (c * Q) := by
  obtain ⟨P, a, rfl⟩ := a; exact ⟨_, fun i => (a i).const_mul c, (mul_sum ..).symm⟩
theorem Lf.sum {ι} (s : Finset ι) {q : ι → (Space → ℝ) → ℝ} {Q : ι → ℝ} (h : ∀ a ∈ s, Lf ψ (q a) (Q a)) : Lf ψ (fun u => ∑ a ∈ s, q a u) (∑ a ∈ s, Q a) := by
  choose! P a b using h
  exact ⟨_, fun i => Slice.Lifts.sum s fun k hk => a k hk i, by rw [sum_comm]; exact sum_congr rfl b⟩
theorem Lf.le (a : Lf ψ q Q) (b : Lf ψ r R) (hψ : Test ψ) (h : ∀ u, Test u → q u ≤ r u) : Q ≤ R := by
  obtain ⟨P, a, rfl⟩ := a; obtain ⟨P', b, rfl⟩ := b; exact sum_le_sum fun i _ => (a i).le (b i) fun x => h _ (Slice.test _ hψ x)
end
end W
end
end

-- Module RPA
section
noncomputable section
namespace W
open QM Real Finset Numerics MeasureTheory
def tH (A : Space) (a : I2) (R : ℝ → ℝ) (x : Space) : ℝ := R ‖x - A‖ * Yh a (‖x - A‖⁻¹ • (x - A))
def pw (A : Space) (a : I2) (u : Space → ℝ) : ℝ → ℝ := partialWave A a.1 (a.2 - a.1) u
def rp (R S : ℝ → ℝ) : ℝ := ∫ r in Set.Ioi 0, r ^ 2 * (R r * S r)
theorem rp_c (R S) : rp R S = rp S R := by simp only [rp, mul_comm]
theorem rap_tH (A a) {R : ℝ → ℝ} (h : Rapid R) : Rapid (tH A a R) := by
  have h1 : Rapid fun x : Space => R ‖x‖ := ⟨h.1.comp measurable_norm, fun n => (h.2 n).imp fun C h x => by simpa using h ‖x‖⟩
  obtain ⟨C, hC⟩ := (isCompact_closedBall (0 : Space) 1).exists_bound_of_continuousOn (cY a).continuousOn
  --> C : ℝ;  hC : ∀ x ∈ Metric.closedBall 0 1, ‖Yh a x‖ ≤ C
  have h2 : Slow fun x : Space => Yh a (‖x‖⁻¹ • x) := ⟨(cY a).measurable.comp (by fun_prop), C, 0, fun x => by
    --> x : Space  ⊢ |Yh a (‖x‖⁻¹ • x)| ≤ C * (1 + ‖x‖) ^ 0
    simpa using hC (‖x‖⁻¹ • x) (by simp [norm_smul, inv_mul_le_one])⟩
  exact (h1.mul_slow h2).comp (A := fun x => x - A) (by fun_prop)
theorem tH_pw (A a) {R : ℝ → ℝ} (h : Rapid R) {u} (hu : Rapid u) : ∫ x, tH A a R x * u x = rp R (pw A a u) :=
  integral_timesHarmonic_mul A ((rap_tH A a h).mul_slow hu.slow).integrable
def th (A : Space) (a : I2) (R : RS ℝ) : RS Space := ⟨_, rap_tH A a (rap R)⟩
theorem ip_th (A) {a b} (ha : OK a) (hb : OK b) (R S) : ip (th A a R) (th A b S) = if a = b then rp R.1 S.1 else 0 := by
  have h := ((rap_tH 0 a (rap R)).mul_slow (rap_tH 0 b (rap S)).slow).integrable
  --> h : Integrable (fun x => tH 0 a (↑R) x * tH 0 b (↑S) x) volume
  simp only [tH, sub_zero] at h
  --> h : Integrable (fun x => ↑R ‖x‖ * Yh a (‖x‖⁻¹ • x) * (↑S ‖x‖ * Yh b (‖x‖⁻¹ • x))) volume
  have := integral_timesHarmonic_mul_timesHarmonic (R := R.1) (S := S.1) (okI ha) (okI hb) h
  --> this : ∫ (x : Space), timesHarmonic (↑R) a.fst (↑a.snd - ↑a.fst) x * timesHarmonic (↑S) b.fst (↑b.snd - ↑b.fst) x = if a.fst = b.fst ∧ ↑a.snd - ↑a.fst = ↑b.snd - ↑b.fst then ∫ (r : ℝ) in Set.Ioi 0, r ^ 2 * (↑R r * ↑S r) else 0
  simp only [eqI] at this
  --> this : … = if a = b then … else 0
  rw [← integral_sub_right_eq_self _ A] at this; /-> this : ∫ (x : Space), timesHarmonic (↑R) a.fst (↑a.snd - ↑a.fst) (x - A) * timesHarmonic (↑S) b.fst (↑b.snd - ↑b.fst) (x - A) ∂volume = … -/ exact this
theorem bil_int {V ι κ} [AddCommGroup V] [Module ℝ V] (β : V →ₗ[ℝ] V →ₗ[ℝ] ℝ) (s : Finset ι) (t : Finset κ) (f : ι → Space → ℝ) (g : κ → Space → ℝ)
    (hf : ∀ i, Continuous (f i)) (hg : ∀ i, Continuous (g i)) (v : ι → V) (w : κ → V) :
    Integrable (fun ω => β (∑ i ∈ s, f i ω • v i) (∑ j ∈ t, g j ω • w j)) solidAngle ∧
    ∫ ω, β (∑ i ∈ s, f i ω • v i) (∑ j ∈ t, g j ω • w j) ∂solidAngle = ∑ i ∈ s, β (v i) (∑ j ∈ t, (∫ ω, f i ω * g j ω ∂solidAngle) • w j) := by
  have e (ω) : β (∑ i ∈ s, f i ω • v i) (∑ j ∈ t, g j ω • w j) = ∑ i ∈ s, ∑ j ∈ t, f i ω * g j ω * β (v i) (w j) := by
    rw [LinearMap.map_sum₂]; simp only [map_sum, map_smul, LinearMap.smul_apply, smul_eq_mul, mul_sum]
    --> ⊢ ∑ x ∈ s, ∑ x_1 ∈ t, g x_1 ω * (f x ω * (β (v x)) (w x_1)) = ∑ i ∈ s, ∑ j ∈ t, f i ω * g j ω * (β (v i)) (w j)
    exact sum_congr rfl fun _ _ => sum_congr rfl fun _ _ => by ring
  simp only [e]
  --> ⊢ Integrable (fun ω => ∑ i ∈ s, ∑ j ∈ t, f i ω * g j ω * (β (v i)) (w j)) solidAngle ∧ ∫ (ω : Space), ∑ i ∈ s, ∑ j ∈ t, f i ω * g j ω * (β (v i)) (w j) ∂solidAngle = …
  refine ⟨integrable_solidAngle (by fun_prop), ?_⟩
  --> ⊢ ∫ (ω : Space), ∑ i ∈ s, ∑ j ∈ t, f i ω * g j ω * (β (v i)) (w j) ∂solidAngle = ∑ i ∈ s, (β (v i)) (∑ j ∈ t, (∫ (ω : Space), f i ω * g j ω ∂solidAngle) • w j)
  rw [integral_finsetSum _ fun i _ => integrable_solidAngle (by fun_prop)]
  --> ⊢ ∑ i ∈ s, ∫ (a : Space), ∑ j ∈ t, f i a * g j a * (β (v i)) (w j) ∂solidAngle = …
  refine sum_congr rfl fun i _ => ?_
  --> i : ι;  x✝ : i ∈ s
  --> ⊢ ∫ (a : Space), ∑ j ∈ t, f i a * g j a * (β (v i)) (w j) ∂solidAngle = (β (v i)) (∑ j ∈ t, (∫ (ω : Space), f i ω * g j ω ∂solidAngle) • w j)
  rw [integral_finsetSum _ fun i _ => integrable_solidAngle (by fun_prop)]
  --> ⊢ ∑ i_1 ∈ t, ∫ (a : Space), f i a * g i_1 a * (β (v i)) (w i_1) ∂solidAngle = …
  simp only [map_sum, map_smul, integral_mul_const, smul_eq_mul]
theorem bil_Y {V} [AddCommGroup V] [Module ℝ V] (β : V →ₗ[ℝ] V →ₗ[ℝ] ℝ) (n) (v : I2 → V) :
    Integrable (fun ω => β (∑ i ∈ LM n, Yh i ω • v i) (∑ j ∈ LM n, Yh j ω • v j)) solidAngle ∧
    ∫ ω, β (∑ i ∈ LM n, Yh i ω • v i) (∑ j ∈ LM n, Yh j ω • v j) ∂solidAngle = ∑ i ∈ LM n, β (v i) (v i) := by
  obtain ⟨a, b⟩ := bil_int β (LM n) (LM n) Yh Yh cY cY v v
  --> a : Integrable (fun ω => (β (∑ i ∈ LM n, Yh i ω • v i)) (∑ j ∈ LM n, Yh j ω • v j)) solidAngle
  --> b : ∫ (ω : Space), (β (∑ i ∈ LM n, Yh i ω • v i)) (∑ j ∈ LM n, Yh j ω • v j) ∂solidAngle = ∑ i ∈ LM n, (β (v i)) (∑ j ∈ LM n, (∫ (ω : Space), Yh i ω * Yh j ω ∂solidAngle) • v j)
  refine ⟨a, b.trans (sum_congr rfl fun i hi => ?_)⟩
  --> i : I2;  hi : i ∈ LM n
  --> ⊢ (β (v i)) (∑ j ∈ LM n, (∫ (ω : Space), Yh i ω * Yh j ω ∂solidAngle) • v j) = (β (v i)) (v i)
  rw [sum_congr rfl fun j hj => by rw [oY (okLM hi) (okLM hj)]]; /-> ⊢ (β (v i)) (∑ j ∈ LM n, (if i = j then 1 else 0) • v j) = (β (v i)) (v i) -/ simp [hi]
variable {N up : ℕ} (ψ : RS (Config N)) (A : Space) (n : ℕ) (f g f' g' : ℕ → RS ℝ)
def BB (c : I2) : RS (Config N) := ∑ a ∈ LM n, ∑ b ∈ LM n, Gt c a b • EE (th A a (f a.1)) (th A b (g b.1)) ψ
theorem BB_sw (c) : BB ψ A n g f c = ∑ a ∈ LM n, ∑ b ∈ LM n, Gt c a b • EE (th A b (g b.1)) (th A a (f a.1)) ψ := by
  rw [BB, sum_comm]; /-> ⊢ ∑ y ∈ LM n, ∑ x ∈ LM n, Gt c x y • ((EE (th A x (g x.fst))) (th A y (f y.fst))) ψ = … -/ exact sum_congr rfl fun _ _ => sum_congr rfl fun _ _ => by rw [Gt_c]
def nB (f : ℕ → ℝ → ℝ) : ℝ := 2 * ∑ l ∈ range n, kap l l 0 * rp (f l) (f l)
theorem budget (h : Pauli up ψ.1) : ∑ c ∈ LM n, ip (BB ψ A n f g c) (BB ψ A n f g c) ≤
    ∑ b ∈ LM n, nB n (fun l => (f l).1) * rho ψ (th A b (g b.1)) (th A b (g b.1)) := by
  obtain ⟨a, a'⟩ := bil_Y ip n (BB ψ A n f g)
  --> a : Integrable (fun ω => (ip (∑ i ∈ LM n, Yh i ω • BB ψ A n f g i)) (∑ j ∈ LM n, Yh j ω • BB ψ A n f g j)) solidAngle
  --> a' : ∫ (ω : Space), (ip (∑ i ∈ LM n, Yh i ω • BB ψ A n f g i)) (∑ j ∈ LM n, Yh j ω • BB ψ A n f g j) ∂solidAngle = ∑ i ∈ LM n, (ip (BB ψ A n f g i)) (BB ψ A n f g i)
  obtain ⟨b, b'⟩ := bil_Y (rho ψ) n fun b => th A b (g b.1)
  --> b : Integrable (fun ω => ((rho ψ) (∑ i ∈ LM n, Yh i ω • th A i (g i.fst))) (∑ j ∈ LM n, Yh j ω • th A j (g j.fst))) solidAngle
  --> b' : ∫ (ω : Space), ((rho ψ) (∑ i ∈ LM n, Yh i ω • th A i (g i.fst))) (∑ j ∈ LM n, Yh j ω • th A j (g j.fst)) ∂solidAngle = ∑ i ∈ LM n, ((rho ψ) (th A i (g i.fst))) (th A i (g i.fst))
  obtain ⟨c, c'⟩ := bil_int ip (LM n) (LM n ×ˢ LM n) Yh (fun p ω => Yh p.1 ω * Yh p.2 ω) cY (by fun_prop) (BB ψ A n f g)
    fun p => EE (th A p.1 (f p.1.1)) (th A p.2 (g p.2.1)) ψ
  --> c : Integrable (fun ω => (ip (∑ i ∈ LM n, Yh i ω • BB ψ A n f g i)) (∑ j ∈ LM n ×ˢ LM n, (Yh j.1 ω * Yh j.2 ω) • ((EE (th A j.1 (f j.1.fst))) (th A j.2 (g j.2.fst))) ψ)) solidAngle
  --> c' : ∫ (ω : Space), (ip (∑ i ∈ LM n, Yh i ω • BB ψ A n f g i)) (∑ j ∈ LM n ×ˢ LM n, (Yh j.1 ω * Yh j.2 ω) • ((EE (th A j.1 (f j.1.fst))) (th A j.2 (g j.2.fst))) ψ) ∂solidAngle = ∑ i ∈ LM n, (ip (BB ψ A n f g i)) (∑ j ∈ LM n ×ˢ LM n, (∫ (ω : Space), Yh i ω * (Yh j.1 ω * Yh j.2 ω) ∂solidAngle) • ((EE (th A j.1 (f j.1.fst))) (th A j.2 (g j.2.fst))) ψ)
  replace c' := c'.trans (show _ = ∑ c ∈ LM n, ip (BB ψ A n f g c) (BB ψ A n f g c) by simp only [sum_product]; /-> ⊢ ∑ x ∈ LM n, (ip (BB ψ A n f g x)) (∑ x_1 ∈ LM n, ∑ x_2 ∈ LM n, (∫ (ω : Space), Yh x ω * (Yh x_1 ω * Yh x_2 ω) ∂solidAngle) • ((EE (th A x_1 (f x_1.fst))) (th A x_2 (g x_2.fst))) ψ) = … -/ rfl)
  --> c' : … = ∑ c ∈ LM n, (ip (BB ψ A n f g c)) (BB ψ A n f g c)
  have := integral_mono_ae (c.const_mul 2) (a.add (b.const_mul (nB n fun l => (f l).1))) (Sphere.ae_norm.mono fun ω hω => by
    --> ω : Space;  hω : ‖ω‖ = 1
    --> ⊢ (fun x => 2 * (ip (∑ i ∈ LM n, Yh i x • BB ψ A n f g i)) (∑ j ∈ LM n ×ˢ LM n, (Yh j.1 x * Yh j.2 x) • ((EE (th A j.1 (f j.1.fst))) (th A j.2 (g j.2.fst))) ψ)) ω ≤ ((fun ω => (ip (∑ i ∈ LM n, Yh i ω • BB ψ A n f g i)) (∑ j ∈ LM n, Yh j ω • BB ψ A n f g j)) + fun x => (nB n fun l => ↑(f l)) * ((rho ψ) (∑ i ∈ LM n, Yh i x • th A i (g i.fst))) (∑ j ∈ LM n, Yh j x • th A j (g j.fst))) ω
    have h1 := EE_le (∑ a ∈ LM n, Yh a ω • th A a (f a.1)) (∑ a ∈ LM n, Yh a ω • th A a (g a.1)) h
    --> h1 : (ip (((EE (∑ a ∈ LM n, Yh a ω • th A a (f a.fst))) (∑ a ∈ LM n, Yh a ω • th A a (g a.fst))) ψ)) (((EE (∑ a ∈ LM n, Yh a ω • th A a (f a.fst))) (∑ a ∈ LM n, Yh a ω • th A a (g a.fst))) ψ) ≤ 2 * (ip (∑ a ∈ LM n, Yh a ω • th A a (f a.fst))) (∑ a ∈ LM n, Yh a ω • th A a (f a.fst)) * ((rho ψ) (∑ a ∈ LM n, Yh a ω • th A a (g a.fst))) (∑ a ∈ LM n, Yh a ω • th A a (g a.fst))
    have e1 : 2 * ip (∑ a ∈ LM n, Yh a ω • th A a (f a.1)) (∑ a ∈ LM n, Yh a ω • th A a (f a.1)) = nB n fun l => (f l).1 := by
      rw [nB, LinearMap.map_sum₂]; congr 1
      --> ⊢ ∑ i ∈ LM n, (ip (Yh i ω • th A i (f i.fst))) … = ∑ l ∈ range n, kap l l 0 * rp ↑(f l) ↑(f l)
      trans ∑ a ∈ LM n, Yh a ω * Yh a ω * rp (f a.1).1 (f a.1).1
      --> ⊢ … = ∑ a ∈ LM n, Yh a ω * Yh a ω * rp ↑(f a.fst) ↑(f a.fst)
      · refine sum_congr rfl fun a ha => ?_
        --> a : I2;  ha : a ∈ LM n  ⊢ (ip (Yh a ω • th A a (f a.fst))) … = …
        simp only [map_sum, map_smul, LinearMap.smul_apply]
        --> ⊢ ∑ x ∈ LM n, Yh x ω • Yh a ω • (ip (th A a (f a.fst))) (th A x (f x.fst)) = …
        rw [sum_congr rfl fun j hj => by rw [ip_th A (okLM ha) (okLM hj)]]; /-> ⊢ (∑ j ∈ LM n, Yh j ω • Yh a ω • if a = j then rp ↑(f a.fst) ↑(f j.fst) else 0) = … -/ simp [ha, mul_assoc]
      --> ⊢ ∑ a ∈ LM n, Yh a ω * Yh a ω * rp ↑(f a.fst) ↑(f a.fst) = ∑ l ∈ range n, kap l l 0 * rp ↑(f l) ↑(f l)
      · simp only [LM, sum_sigma, ← sum_mul, unsold hω]
    have e2 : EE (∑ a ∈ LM n, Yh a ω • th A a (f a.1)) (∑ a ∈ LM n, Yh a ω • th A a (g a.1)) ψ =
        ∑ p ∈ LM n ×ˢ LM n, (Yh p.1 ω * Yh p.2 ω) • EE (th A p.1 (f p.1.1)) (th A p.2 (g p.2.1)) ψ := by
      rw [LinearMap.map_sum₂]; simp only [sum_product, map_sum, map_smul, LinearMap.smul_apply, LinearMap.sum_apply, smul_sum, smul_smul]
      --> ⊢ ∑ x ∈ LM n, ∑ x_1 ∈ LM n, (Yh x ω * Yh x_1 ω) • ((EE (th A x_1 (f x_1.fst))) (th A x (g x.fst))) ψ = ∑ x ∈ LM n, ∑ x_1 ∈ LM n, (Yh x ω * Yh x_1 ω) • ((EE (th A x (f x.fst))) (th A x_1 (g x_1.fst))) ψ
      rw [sum_comm]; /-> ⊢ ∑ y ∈ LM n, ∑ x ∈ LM n, (Yh x ω * Yh y ω) • ((EE (th A y (f y.fst))) (th A x (g x.fst))) ψ = … -/ exact sum_congr rfl fun _ _ => sum_congr rfl fun _ _ => by rw [mul_comm]
    rw [e1, e2] at h1
    --> h1 : (ip (∑ p ∈ LM n ×ˢ LM n, (Yh p.1 ω * Yh p.2 ω) • ((EE (th A p.1 (f p.1.fst))) (th A p.2 (g p.2.fst))) ψ)) (∑ p ∈ LM n ×ˢ LM n, (Yh p.1 ω * Yh p.2 ω) • ((EE (th A p.1 (f p.1.fst))) (th A p.2 (g p.2.fst))) ψ) ≤ (nB n fun l => ↑(f l)) * …
    have h2 (u v : RS (Config N)) : 2 * ip u v ≤ ip u u + ip v v := by
      have := ip_0 (u - v); simp only [map_sub, LinearMap.sub_apply] at this; /-> this : 0 ≤ (ip u) u - (ip v) u - ((ip u) v - (ip v) v) -/ linarith [ip_c u v]
    exact (h2 _ _).trans (add_le_add le_rfl h1))
  rw [integral_add' a (b.const_mul _), integral_const_mul, integral_const_mul, a', b', c'] at this
  --> this : 2 * ∑ c ∈ LM n, (ip (BB ψ A n f g c)) (BB ψ A n f g c) ≤ ∑ i ∈ LM n, (ip (BB ψ A n f g i)) (BB ψ A n f g i) + (nB n fun l => ↑(f l)) * ∑ i ∈ LM n, ((rho ψ) (th A i (g i.fst))) (th A i (g i.fst))
  rw [← mul_sum]; /-> ⊢ … ≤ (nB n fun l => ↑(f l)) * ∑ i ∈ LM n, ((rho ψ) (th A i (g i.fst))) (th A i (g i.fst)) -/ linarith
def WW (F : ℕ → ℝ) (f g : ℕ → ℝ → ℝ) (l : ℕ) : ℝ := ∑ L ∈ range n, ∑ k ∈ range n, F L * rp (f k) (g k) * kap L k l
theorem gsum (F : ℕ → ℝ) (ρ : I2 → I2 → ℝ) : ∑ c ∈ LM n, F c.1 * ∑ b ∈ LM n, ∑ a ∈ LM n, ∑ a' ∈ LM n, ∑ d ∈ LM n,
    Gt c b a * Gt c a' d * (ip (th A a (f a.1)) (th A a' (g a'.1)) * ρ b d) = ∑ b ∈ LM n, WW n F (fun l => (f l).1) (fun l => (g l).1) b.1 * ρ b b := by
  simp only [mul_sum]; rw [sum_comm]; refine sum_congr rfl fun b hb => ?_
  --> b : I2;  hb : b ∈ LM n
  --> ⊢ ∑ x ∈ LM n, ∑ x_1 ∈ LM n, ∑ x_2 ∈ LM n, ∑ i ∈ LM n, F x.fst * (Gt x b x_1 * Gt x x_2 i * ((ip (th A x_1 (f x_1.fst))) (th A x_2 (g x_2.fst)) * ρ b i)) = …
  trans ∑ d ∈ LM n, (∑ c ∈ LM n, ∑ a ∈ LM n, F c.1 * rp (f a.1).1 (g a.1).1 * Gt c a b * Gt c a d) * ρ b d
  --> ⊢ … = ∑ d ∈ LM n, (∑ c ∈ LM n, ∑ a ∈ LM n, F c.fst * rp ↑(f a.fst) ↑(g a.fst) * Gt c a b * Gt c a d) * ρ b d
  · simp only [sum_mul]; symm; rw [sum_comm]; refine sum_congr rfl fun c _ => ?_
    --> c : I2;  x✝ : c ∈ LM n
    --> ⊢ ∑ x ∈ LM n, ∑ i ∈ LM n, F c.fst * rp ↑(f i.fst) ↑(g i.fst) * Gt c i b * Gt c i x * ρ b x = ∑ x ∈ LM n, ∑ x_1 ∈ LM n, ∑ i ∈ LM n, F c.fst * (Gt c b x * Gt c x_1 i * ((ip (th A x (f x.fst))) (th A x_1 (g x_1.fst)) * ρ b i))
    rw [sum_comm]; refine sum_congr rfl fun a ha => ?_
    --> a : I2;  ha : a ∈ LM n
    --> ⊢ ∑ x ∈ LM n, F c.fst * rp ↑(f a.fst) ↑(g a.fst) * Gt c a b * Gt c a x * ρ b x = ∑ x ∈ LM n, ∑ i ∈ LM n, F c.fst * (Gt c b a * Gt c x i * ((ip (th A a (f a.fst))) (th A x (g x.fst)) * ρ b i))
    rw [sum_comm]; refine sum_congr rfl fun d _ => ?_
    --> d : I2;  x✝ : d ∈ LM n
    --> ⊢ … * Gt c a d * ρ b d = ∑ x ∈ LM n, F c.fst * (Gt c b a * Gt c x d * (… * ρ b d))
    rw [sum_congr rfl fun j hj => by rw [ip_th A (okLM ha) (okLM hj)]]; simp [ha, Gt_c c b a]; /-> ⊢ … = F c.fst * (Gt c a b * Gt c a d * (rp ↑(f a.fst) ↑(g a.fst) * ρ b d)) -/ ring
  --> ⊢ ∑ d ∈ LM n, (∑ c ∈ LM n, ∑ a ∈ LM n, F c.fst * rp ↑(f a.fst) ↑(g a.fst) * Gt c a b * Gt c a d) * ρ b d = …
  · rw [sum_congr rfl fun d hd => by rw [gaunt2 n (fun L k => F L * rp (f k).1 (g k).1) (okLM hb) (okLM hd)]]; /-> ⊢ ∑ d ∈ LM n, (if b = d then ∑ L ∈ range n, ∑ k ∈ range n, F L * rp ↑(f k) ↑(g k) * kap L k b.fst else 0) * ρ b d = … -/ simp [hb, WW]
theorem ip_dsum {ι} (s : Finset ι) (G : ι → ι → ℝ) (v w : ι → ι → RS (Config N)) : ip (∑ a ∈ s, ∑ b ∈ s, G a b • v a b) (∑ a ∈ s, ∑ b ∈ s, G a b • w a b) =
    ∑ a ∈ s, ∑ b ∈ s, ∑ c ∈ s, ∑ d ∈ s, G a b * G c d * ip (v a b) (w c d) := by
  simp only [LinearMap.map_sum₂]; simp only [map_sum, map_smul, LinearMap.smul_apply, smul_eq_mul, mul_sum]
  --> ⊢ ∑ x ∈ s, ∑ x_1 ∈ s, ∑ x_2 ∈ s, ∑ x_3 ∈ s, G x_2 x_3 * (G x x_1 * (ip (v x x_1)) (w x_2 x_3)) = …
  iterate 4 refine sum_congr rfl fun _ _ => ?_
  --> x✝⁷ : ι;  x✝⁶ : x✝⁷ ∈ s;  x✝⁵ : ι;  x✝⁴ : x✝⁵ ∈ s;  x✝³ : ι;  x✝² : x✝³ ∈ s;  x✝¹ : ι;  x✝ : x✝¹ ∈ s
  --> ⊢ G x✝³ x✝¹ * (G x✝⁷ x✝⁵ * (ip (v x✝⁷ x✝⁵)) (w x✝³ x✝¹)) = G x✝⁷ x✝⁵ * G x✝³ x✝¹ * (ip (v x✝⁷ x✝⁵)) (w x✝³ x✝¹)
  ring
theorem sum4 {ι} (s : Finset ι) (F : ι → ι → ι → ι → ℝ) : ∑ a ∈ s, ∑ b ∈ s, ∑ c ∈ s, ∑ d ∈ s, F a b c d = ∑ a ∈ s, ∑ b ∈ s, ∑ c ∈ s, ∑ d ∈ s, F c d a b := by
  simpa only [sum_product] using sum_comm (s := s ×ˢ s) (t := s ×ˢ s) (f := fun p q => F p.1 p.2 q.1 q.2)
theorem BB_comm (F : ℕ → ℝ) : ∑ c ∈ LM n, F c.1 * (ip (BB ψ A n g f c) (BB ψ A n f' g' c) - ip (BB ψ A n f g c) (BB ψ A n g' f' c)) =
    ∑ b ∈ LM n, WW n F (fun l => (g l).1) (fun l => (f' l).1) b.1 * rho ψ (th A b (f b.1)) (th A b (g' b.1)) -
    ∑ b ∈ LM n, WW n F (fun l => (g' l).1) (fun l => (f l).1) b.1 * rho ψ (th A b (f' b.1)) (th A b (g b.1)) := by
  rw [← gsum A n g f' F fun b d => rho ψ (th A b (f b.1)) (th A d (g' d.1)), ← gsum A n g' f F fun b d => rho ψ (th A b (f' b.1)) (th A d (g d.1)), ← sum_sub_distrib]
  --> ⊢ … = ∑ x ∈ LM n, (F x.fst * ∑ b ∈ LM n, ∑ a ∈ LM n, ∑ a' ∈ LM n, ∑ d ∈ LM n, Gt x b a * Gt x a' d * ((ip (th A a (g a.fst))) (th A a' (f' a'.fst)) * ((rho ψ) (th A b (f b.fst))) (th A d (g' d.fst))) - F x.fst * ∑ b ∈ LM n, ∑ a ∈ LM n, ∑ a' ∈ LM n, ∑ d ∈ LM n, Gt x b a * Gt x a' d * ((ip (th A a (g' a.fst))) (th A a' (f a'.fst)) * ((rho ψ) (th A b (f' b.fst))) (th A d (g d.fst))))
  refine sum_congr rfl fun c _ => ?_
  --> c : I2;  x✝ : c ∈ LM n
  --> ⊢ … = F c.fst * ∑ b ∈ LM n, ∑ a ∈ LM n, ∑ a' ∈ LM n, ∑ d ∈ LM n, Gt c b a * Gt c a' d * … - F c.fst * ∑ b ∈ LM n, ∑ a ∈ LM n, ∑ a' ∈ LM n, ∑ d ∈ LM n, Gt c b a * Gt c a' d * …
  rw [← mul_sub, BB_sw ψ A n f g, BB_sw ψ A n f' g', BB, BB, ip_dsum, ip_dsum]; congr 1
  --> ⊢ ∑ a ∈ LM n, ∑ b ∈ LM n, ∑ c_1 ∈ LM n, ∑ d ∈ LM n, Gt c a b * Gt c c_1 d * (ip (((EE (th A b (g b.fst))) (th A a (f a.fst))) ψ)) (((EE (th A c_1 (f' c_1.fst))) (th A d (g' d.fst))) ψ) - ∑ a ∈ LM n, ∑ b ∈ LM n, ∑ c_1 ∈ LM n, ∑ d ∈ LM n, Gt c a b * Gt c c_1 d * (ip (((EE (th A a (f a.fst))) (th A b (g b.fst))) ψ)) (((EE (th A d (g' d.fst))) (th A c_1 (f' c_1.fst))) ψ) = … - …
  conv_rhs => rhs; rw [sum4]
  --> ⊢ … = … - ∑ a ∈ LM n, ∑ b ∈ LM n, ∑ c_1 ∈ LM n, ∑ d ∈ LM n, Gt c c_1 d * Gt c a b * ((ip (th A d (g' d.fst))) (th A a (f a.fst)) * ((rho ψ) (th A c_1 (f' c_1.fst))) (th A b (g b.fst)))
  simp only [← sum_sub_distrib]
  iterate 4 refine sum_congr rfl fun _ _ => ?_
  --> x✝⁶ : x✝⁷ ∈ LM n;  x✝⁴ : x✝⁵ ∈ LM n;  x✝² : x✝³ ∈ LM n;  x✝ : x✝¹ ∈ LM n  ⊢ (long)
  rw [← mul_sub]; conv_lhs => rhs; rhs; rw [ip_c]
  rw [EE_comm]; ring
def PP (γ f : ℕ → ℝ → ℝ) (l : ℕ) (r : ℝ) : ℝ := ∑ L ∈ range n, ∑ k ∈ range n, γ L r * f k r * kap L k l
theorem rap_PP {γ f : ℕ → ℝ → ℝ} (a : ∀ l, Rapid (γ l)) (b : ∀ l, Rapid (f l)) (l) : Rapid (PP n γ f l) := by
  have := fun l => (b l).slow
  --> this : ∀ (l : ℕ), Slow (f l)
  unfold PP; /-> ⊢ Rapid fun r => ∑ L ∈ range n, ∑ k ∈ range n, γ L r * f k r * kap L k l -/ fun_prop
def PR (l : ℕ) : RS ℝ := ⟨PP n (fun l => (f l).1) (fun l => (g l).1) l, rap_PP n (fun _ => rap _) (fun _ => rap _) l⟩
theorem psum (γ : ℕ → RS ℝ) : ∑ c ∈ LM n, ∑ a ∈ LM n, ∑ b ∈ LM n, Gt c a b * rho ψ (th A b (g b.1)) (mu (th A c (γ c.1)) (th A a (f a.1))) =
    ∑ b ∈ LM n, rho ψ (th A b (g b.1)) (th A b (PR n γ f b.1)) := by
  rw [sum_congr rfl fun _ _ => sum_comm, sum_comm]; refine sum_congr rfl fun b hb => ?_
  --> b : I2;  hb : b ∈ LM n
  --> ⊢ ∑ x ∈ LM n, ∑ x_1 ∈ LM n, Gt x x_1 b * ((rho ψ) (th A b (g b.fst))) ((mu (th A x (γ x.fst))) (th A x_1 (f x_1.fst))) = …
  trans rho ψ (th A b (g b.1)) (∑ c ∈ LM n, ∑ a ∈ LM n, Gt c a b • mu (th A c (γ c.1)) (th A a (f a.1)))
  --> ⊢ … = ((rho ψ) (th A b (g b.fst))) (∑ c ∈ LM n, ∑ a ∈ LM n, Gt c a b • (mu (th A c (γ c.fst))) (th A a (f a.fst)))
  · simp only [map_sum, map_smul, smul_eq_mul]
  --> ⊢ ((rho ψ) (th A b (g b.fst))) (∑ c ∈ LM n, ∑ a ∈ LM n, Gt c a b • (mu (th A c (γ c.fst))) (th A a (f a.fst))) = …
  refine rho_ae _ _ _ _ ((Measure.ae_ne volume A).mono fun x hx => ?_)
  --> x : Space;  hx : x ≠ A  ⊢ ↑… x = ↑(th A b (PR n γ f b.fst)) x
  simp only [Submodule.coe_sum, Finset.sum_apply, Submodule.coe_smul, Pi.smul_apply, smul_eq_mul, mu_ap]
  --> ⊢ ∑ c ∈ LM n, ∑ c_1 ∈ LM n, Gt c c_1 b * (↑(th A c (γ c.fst)) x * ↑(th A c_1 (f c_1.fst)) x) = ↑(th A b (PR n γ f b.fst)) x
  simp only [th, tH, PR, PP]
  --> ⊢ ∑ c ∈ LM n, ∑ c_1 ∈ LM n, Gt c c_1 b * (↑(γ c.fst) ‖x - A‖ * Yh c (‖x - A‖⁻¹ • (x - A)) * (↑(f c_1.fst) ‖x - A‖ * Yh c_1 (‖x - A‖⁻¹ • (x - A)))) = (∑ x_1 ∈ range n, ∑ x_2 ∈ range n, ↑(γ x_1) ‖x - A‖ * ↑(f x_2) ‖x - A‖ * kap x_1 x_2 b.fst) * Yh b (‖x - A‖⁻¹ • (x - A))
  rw [← gaunt1 (x := ‖x - A‖⁻¹ • (x - A)) (norm_smul_inv_norm (𝕜 := ℝ) (sub_ne_zero.2 hx)) n _ (okLM hb)]
  --> ⊢ … = ∑ c ∈ LM n, ∑ a ∈ LM n, ↑(γ c.fst) ‖x - A‖ * ↑(f a.fst) ‖x - A‖ * (Yh c (‖x - A‖⁻¹ • (x - A)) * Yh a (‖x - A‖⁻¹ • (x - A)) * Gt c a b)
  iterate 2 refine sum_congr rfl fun _ _ => ?_
  --> x✝² : x✝³ ∈ LM n;  x✝ : x✝¹ ∈ LM n
  --> ⊢ Gt x✝³ x✝¹ b * (↑(γ x✝³.fst) ‖x - A‖ * Yh x✝³ (‖x - A‖⁻¹ • (x - A)) * (↑(f x✝¹.fst) ‖x - A‖ * Yh x✝¹ (‖x - A‖⁻¹ • (x - A)))) = ↑(γ x✝³.fst) ‖x - A‖ * ↑(f x✝¹.fst) ‖x - A‖ * (Yh x✝³ (‖x - A‖⁻¹ • (x - A)) * Yh x✝¹ (‖x - A‖⁻¹ • (x - A)) * Gt x✝³ x✝¹ b)
  ring
theorem BB_gam (γ : ℕ → RS ℝ) : ∑ c ∈ LM n, ip (GG (th A c (γ c.1)) ψ) (BB ψ A n f g c - BB ψ A n g f c) =
    ∑ b ∈ LM n, rho ψ (th A b (g b.1)) (th A b (PR n γ f b.1)) - ∑ b ∈ LM n, rho ψ (th A b (f b.1)) (th A b (PR n γ g b.1)) := by
  rw [← psum, ← psum, ← sum_sub_distrib]; refine sum_congr rfl fun c _ => ?_
  --> c : I2;  x✝ : c ∈ LM n
  --> ⊢ … = ∑ a ∈ LM n, ∑ b ∈ LM n, Gt c a b * ((rho ψ) (th A b (g b.fst))) ((mu (th A c (γ c.fst))) (th A a (f a.fst))) - ∑ a ∈ LM n, ∑ b ∈ LM n, Gt c a b * ((rho ψ) (th A b (f b.fst))) ((mu (th A c (γ c.fst))) (th A a (g a.fst)))
  conv_rhs => rhs; rw [sum_comm]
  --> ⊢ … = … - ∑ y ∈ LM n, ∑ x ∈ LM n, Gt c x y * ((rho ψ) (th A y (f y.fst))) ((mu (th A c (γ c.fst))) (th A x (g x.fst)))
  rw [BB_sw ψ A n f g, BB]; simp only [map_sub, map_sum, map_smul, smul_eq_mul]; simp only [← sum_sub_distrib]
  refine sum_congr rfl fun a _ => sum_congr rfl fun b _ => ?_
  --> a : I2;  x✝¹ : a ∈ LM n;  b : I2;  x✝ : b ∈ LM n
  --> ⊢ Gt c a b * (ip (GG (th A c (γ c.fst)) ψ)) (((EE (th A a (f a.fst))) (th A b (g b.fst))) ψ) - Gt c a b * (ip (GG (th A c (γ c.fst)) ψ)) (((EE (th A b (g b.fst))) (th A a (f a.fst))) ψ) = … - Gt c b a * ((rho ψ) (th A a (f a.fst))) ((mu (th A c (γ c.fst))) (th A b (g b.fst)))
  rw [← mul_sub, GG_comm, Gt_c c b a]; /-> ⊢ Gt c a b * (… - …) = Gt c a b * ((rho ψ) (th A b (g b.fst))) ((mu (th A c (γ c.fst))) (th A a (f a.fst))) - Gt c a b * ((rho ψ) (th A a (f a.fst))) ((mu (th A c (γ c.fst))) (th A b (g b.fst))) -/ ring
def YI (Y : ℕ → ℕ → ℕ → ℝ) (j k L : ℕ) : ℝ := (Y L j k + if j = k then 1 else 0) / 2
def NN (K : ℕ) (γ η ξ : ℕ → ℕ → ℝ → ℝ) (Y : ℕ → ℕ → ℕ → ℝ) (l : ℕ) (z : (ℝ → ℝ) → ℝ) : ℝ :=
  ∑ j ∈ range K, (z (ξ j l) * z (PP n (γ j) (η j) l) - z (η j l) * z (PP n (γ j) (ξ j) l) - nB n (η j) * (z (ξ j l) * z (ξ j l)) +
    ∑ k ∈ range K, ((WW n (YI Y j k) (ξ j) (η k) l * (z (η j l) * z (ξ k l)) - WW n (YI Y j k) (ξ k) (η j) l * (z (η k l) * z (ξ j l))) -
      (WW n (YI Y j k) (ξ j) (ξ k) l * (z (η j l) * z (η k l)) - WW n (YI Y j k) (η k) (η j) l * (z (ξ k l) * z (ξ j l)))))
theorem rpa0 (h : Pauli up ψ.1) (K : ℕ) (γ η ξ : ℕ → ℕ → RS ℝ) (Y : ℕ → ℕ → ℕ → ℝ) (cc : I2 → ℕ → ℝ) :
    ∃ (Q : ℝ) (T : Config N → ℝ), Lf ψ.1 (fun u => ∑ b ∈ LM n, NN n K (fun k l => (γ k l).1) (fun k l => (η k l).1) (fun k l => (ξ k l).1) Y b.1
      fun R => ∫ x, tH A b R x * u x) Q ∧ Integrable T ∧ Q ≤ ∫ x, T x ∧ ∀ x, ∃ y : I2 → ℕ → ℝ, T x ≤
      ∑ c ∈ LM n, ∑ j ∈ range K, (ψ.1 x * y c j * (∑ i, tH A c (γ j c.1).1 (x i) - cc c j) - (y c j ^ 2 - (∑ k ∈ range K, Y c.1 j k * y c k) ^ 2) / 4) := by
  let b j := BB ψ A n (η j) (ξ j)
  let d j := BB ψ A n (ξ j) (η j)
  let T := ∑ j ∈ range K, ∑ c ∈ LM n, (mu (GG (th A c (γ j c.1)) ψ) (b j c - d j c) - cc c j • mu ψ (b j c - d j c) - mu (b j c) (b j c) +
    ∑ k ∈ range K, YI Y j k c.1 • mu (b j c + d j c) (b k c - d k c))
  have L (b : I2) (f g : ℕ → RS ℝ) := lf_rho (th A b (f b.1)) (th A b (g b.1)) ψ
  --> L : ∀ (b : I2) (f g : ℕ → ↥(RS ℝ)), Lf (↑ψ) (fun u => (∫ (y : Space), ↑(th A b (f b.fst)) y * u y) * ∫ (y : Space), ↑(th A b (g b.fst)) y * u y) (((rho ψ) (th A b (f b.fst))) (th A b (g b.fst)))
  refine ⟨_, T.1, Lf.sum _ fun b _ => Lf.sum _ fun j _ => (((L b (ξ j) (PR n (γ j) (η j))).sub (L b (η j) (PR n (γ j) (ξ j)))).sub ((L b (ξ j) (ξ j)).mul _)).add
    (Lf.sum _ fun k _ => (((L b (η j) (ξ k)).mul _).sub ((L b (η k) (ξ j)).mul _)).sub (((L b (η j) (η k)).mul _).sub ((L b (ξ k) (ξ j)).mul _))), (rap T).integrable, ?_, fun x => ?_⟩
  · change _ ≤ iI T
    rw [sum_comm, map_sum]; refine sum_le_sum fun j _ => ?_
    --> j : ℕ;  x✝ : j ∈ range K  ⊢ (long)
    have z (c) : ip ψ (b j c - d j c) = 0 := by
      rw [map_sub, sub_eq_zero]; simp only [b, d]; rw [BB_sw ψ A n (η j), BB]; simp only [map_sum, map_smul, ← rho_ap]
      --> ⊢ ∑ x ∈ LM n, ∑ x_1 ∈ LM n, Gt c x x_1 • ((rho ψ) (th A x (η j x.fst))) (th A x_1 (ξ j x_1.fst)) = ∑ x ∈ LM n, ∑ x_1 ∈ LM n, Gt c x x_1 • ((rho ψ) (th A x_1 (ξ j x_1.fst))) (th A x (η j x.fst))
      iterate 2 refine sum_congr rfl fun _ _ => ?_
      --> x✝² : x✝³ ∈ LM n;  x✝ : x✝¹ ∈ LM n
      --> ⊢ Gt c x✝³ x✝¹ • ((rho ψ) (th A x✝³ (η j x✝³.fst))) (th A x✝¹ (ξ j x✝¹.fst)) = Gt c x✝³ x✝¹ • ((rho ψ) (th A x✝¹ (ξ j x✝¹.fst))) (th A x✝³ (η j x✝³.fst))
      rw [rho_c]
    simp only [map_sum iI, map_add iI, map_sub iI, map_smul iI, iI_mu, z, smul_eq_mul, mul_zero, sub_zero]
    rw [sum_add_distrib, sum_add_distrib, sum_sub_distrib, sum_sub_distrib, sum_sub_distrib, ← BB_gam]
    refine add_le_add (sub_le_sub le_rfl (budget ψ A n _ _ h)) (le_of_eq ?_)
    rw [sum_comm, sum_comm (s := LM n)]; refine sum_congr rfl fun k _ => ?_
    --> k : ℕ;  x✝ : k ∈ range K  ⊢ (long)
    rw [sum_sub_distrib, sum_sub_distrib, sum_sub_distrib, ← BB_comm, ← BB_comm, ← sum_sub_distrib]
    --> ⊢ ∑ x ∈ LM n, (YI Y j k x.fst * ((ip (BB ψ A n (ξ j) (η j) x)) (BB ψ A n (η k) (ξ k) x) - (ip (BB ψ A n (η j) (ξ j) x)) (BB ψ A n (ξ k) (η k) x)) - YI Y j k x.fst * ((ip (BB ψ A n (ξ j) (η j) x)) (BB ψ A n (ξ k) (η k) x) - (ip (BB ψ A n (η j) (ξ j) x)) (BB ψ A n (η k) (ξ k) x))) = ∑ x ∈ LM n, YI Y j k x.fst * (ip (b j x + d j x)) (b k x - d k x)
    refine sum_congr rfl fun c _ => ?_
    --> c : I2;  x✝ : c ∈ LM n
    --> ⊢ YI Y j k c.fst * ((ip (BB ψ A n (ξ j) (η j) c)) (BB ψ A n (η k) (ξ k) c) - (ip (BB ψ A n (η j) (ξ j) c)) (BB ψ A n (ξ k) (η k) c)) - YI Y j k c.fst * ((ip (BB ψ A n (ξ j) (η j) c)) (BB ψ A n (ξ k) (η k) c) - (ip (BB ψ A n (η j) (ξ j) c)) (BB ψ A n (η k) (ξ k) c)) = YI Y j k c.fst * (ip (b j c + d j c)) (b k c - d k c)
    simp only [map_add, map_sub, LinearMap.add_apply, b, d]; /-> ⊢ … = YI Y j k c.fst * ((ip (BB ψ A n (η j) (ξ j) c)) (BB ψ A n (η k) (ξ k) c) + (ip (BB ψ A n (ξ j) (η j) c)) (BB ψ A n (η k) (ξ k) c) - ((ip (BB ψ A n (η j) (ξ j) c)) (BB ψ A n (ξ k) (η k) c) + (ip (BB ψ A n (ξ j) (η j) c)) (BB ψ A n (ξ k) (η k) c))) -/ ring
  --> x : Config N  ⊢ ∃ y, ↑T x ≤ …
  · refine ⟨fun c j => (b j c).1 x - (d j c).1 x, ?_⟩
    --> ⊢ ↑T x ≤ ∑ c ∈ LM n, ∑ j ∈ range K, (↑ψ x * (fun c j => ↑(b j c) x - ↑(d j c) x) c j * … - ((fun c j => ↑(b j c) x - ↑(d j c) x) c j ^ 2 - (∑ k ∈ range K, Y c.fst j k * (fun c j => ↑(b j c) x - ↑(d j c) x) c k) ^ 2) / 4)
    simp only [T, Submodule.coe_sum, Finset.sum_apply, Submodule.coe_smul, Pi.smul_apply, smul_eq_mul, mu_ap, Submodule.coe_sub, Submodule.coe_add, Pi.add_apply, Pi.sub_apply, GG_ap, th]
    rw [sum_comm]; refine sum_le_sum fun c _ => sum_le_sum fun j hj => ?_
    --> c : I2;  x✝ : c ∈ LM n;  j : ℕ;  hj : j ∈ range K
    --> ⊢ (∑ x_1, tH A c (↑(γ j c.fst)) (x x_1)) * ↑ψ x * (↑(b j c) x - ↑(d j c) x) - cc c j * (↑ψ x * (↑(b j c) x - ↑(d j c) x)) - ↑(b j c) x * ↑(b j c) x + ∑ x_1 ∈ range K, YI Y j x_1 c.fst * ((↑(b j c) x + ↑(d j c) x) * (↑(b x_1 c) x - ↑(d x_1 c) x)) ≤ ↑ψ x * (↑(b j c) x - ↑(d j c) x) * … - ((↑(b j c) x - ↑(d j c) x) ^ 2 - (∑ x_1 ∈ range K, Y c.fst j x_1 * (↑(b x_1 c) x - ↑(d x_1 c) x)) ^ 2) / 4
    have e (q : ℝ) (p : ℕ → ℝ) : ∑ k ∈ range K, YI Y j k c.1 * (q * p k) = q / 2 * (∑ k ∈ range K, Y c.1 j k * p k + p j) := by
      rw [show p j = ∑ k ∈ range K, if j = k then p k else 0 by rw [sum_ite_eq, if_pos hj], ← sum_add_distrib, mul_sum]
      --> ⊢ … = ∑ i ∈ range K, q / 2 * (Y c.fst j i * p i + if j = i then p i else 0)
      refine sum_congr rfl fun k _ => ?_; unfold YI; /-> k : ℕ;  x✝ : k ∈ range K  ⊢ (Y c.fst j k + if j = k then 1 else 0) / 2 * (q * p k) = q / 2 * (Y c.fst j k * p k + if j = k then p k else 0) -/ split_ifs <;> ring
    rw [e]
    --> ⊢ … + (↑(b j c) x + ↑(d j c) x) / 2 * (∑ k ∈ range K, Y c.fst j k * (↑(b k c) x - ↑(d k c) x) + (↑(b j c) x - ↑(d j c) x)) ≤ …
    generalize ∑ k ∈ range K, Y c.1 j k * _ = s
    --> s : ℝ
    --> ⊢ … + (↑(b j c) x + ↑(d j c) x) / 2 * (s + (↑(b j c) x - ↑(d j c) x)) ≤ … - ((↑(b j c) x - ↑(d j c) x) ^ 2 - s ^ 2) / 4
    nlinarith [sq_nonneg ((b j c).1 x + (d j c).1 x - s)]
end W
end
end

-- Module Gs
section
noncomputable section
namespace W
open QM Real Finset Numerics MeasureTheory
section
variable {X : Type*} [MeasureSpace X] {f g : X → ℝ} {v w : ℝ}
def HI (f : X → ℝ) (v : ℝ) := Integrable f ∧ ∫ z, f z = v
theorem HI.add (a : HI f v) (b : HI g w) : HI (fun z => f z + g z) (v + w) := ⟨a.1.add b.1, by rw [integral_add a.1 b.1, a.2, b.2]⟩
theorem HI.sub (a : HI f v) (b : HI g w) : HI (fun z => f z - g z) (v - w) := ⟨a.1.sub b.1, by rw [integral_sub a.1 b.1, a.2, b.2]⟩
theorem HI.mul (a : HI f v) (c : ℝ) : HI (fun z => c * f z) (c * v) := ⟨a.1.const_mul c, by rw [integral_const_mul, a.2]⟩
theorem HI.sum {ι} (s : Finset ι) {f : ι → X → ℝ} {v : ι → ℝ} (h : ∀ i ∈ s, HI (f i) (v i)) : HI (fun z => ∑ i ∈ s, f i z) (∑ i ∈ s, v i) := …  -- left out, as it's much like another proof
theorem HI.c (a : HI f v) (h : ∀ z, f z = g z) (e : v = w) : HI g w := by rwa [← funext h, ← e]
theorem HI.le (a : HI f v) (b : HI g w) (h : ∀ z, f z ≤ g z) : v ≤ w := by rw [← a.2, ← b.2]; exact integral_mono a.1 b.1 h
end
macro "sring" : tactic => `(tactic| ((repeat (refine Finset.sum_congr rfl fun _ _ => ?_)); ring1))
def gs (n : ℕ) (c b : ℕ → ℝ) (r : ℝ) : ℝ := ∑ a ∈ range n, c a * exp (-b a * r ^ 2)
theorem gs_ga (n c b) (A z : Space) : gs n c b ‖z - A‖ = ∑ a ∈ range n, c a * ga (b a) A z := rfl
theorem rap_ga {b : ℝ} (h : 0 < b) (A) : Rapid (ga b A) := (trial_ga h).rapid
theorem slow_ga {b : ℝ} (h : 0 ≤ b) (A) : Slow (ga b A) :=
  ⟨by unfold ga; fun_prop, 1, 0, fun x => by simp [ga]; positivity⟩
theorem slow_hh {l f} (h : HH l f) (A : Space) : Slow fun z => f (z - A) := by
  have := h.t
  --> this : Tempered f
  have : Tempered fun z => f (z - A) := by fun_prop
  exact this.slow
theorem slow_n (A : Space) (k : ℕ) : Slow fun z => ‖z - A‖ ^ k := by fun_prop
theorem rap_gs {n c b} (h : ∀ a < n, 0 < b a) (A : Space) : Rapid fun z => gs n c b ‖z - A‖ :=
  Rapid.sum _ fun a ha => (rap_ga (h a (mem_range.1 ha)) A).const_mul (c a)
theorem psd_le {n M} (h : psd n M) (v : ℕ → ℝ) : 0 ≤ ∑ i ∈ range n, ∑ j ∈ range n, M i j * (v i * v j) :=
  (h v).trans_eq (by sring)
theorem int_rad (A : Space) (R : ℝ → ℝ) : ∫ z, R ‖z - A‖ = 4 * π * ∫ r in Set.Ioi 0, r ^ 2 * R r := by
  rw [integral_sub_right_eq_self (fun z : Space => R ‖z‖), integral_fun_norm_addHaar]
  --> ⊢ Module.finrank ℝ Space • volume.real (Metric.ball 0 1) • ∫ (y : ℝ) in Set.Ioi 0, y ^ (Module.finrank ℝ Space - 1) • R y = …
  simp [Measure.real, EuclideanSpace.volume_ball_fin_three]
  --> ⊢ 3 * ((ENNReal.ofReal (π * 4 / 3)).toReal * ∫ (y : ℝ) in Set.Ioi 0, y ^ 2 * R y) = 4 * π * ∫ (y : ℝ) in Set.Ioi 0, y ^ 2 * R y
  rw [ENNReal.toReal_ofReal (by positivity)]; /-> ⊢ 3 * (π * 4 / 3 * ∫ (y : ℝ) in Set.Ioi 0, y ^ 2 * R y) = 4 * π * ∫ (y : ℝ) in Set.Ioi 0, y ^ 2 * R y -/ ring
theorem tH_pow {a : I2} (h : OK a) (A) (R : ℝ → ℝ) (x) : tH A a (fun r => r ^ a.1 * R r) x = R ‖x - A‖ * Yh a (x - A) :=
  timesHarmonic_pow_mul (okI h) R (x - A)
end W
end
end

-- Module Lin
section
noncomputable section
namespace W
open QM Real Finset Numerics MeasureTheory
def tau (a b r : ℝ) := (2 * r - a - b) / (b - a)
def Lin (a b : ℝ) (φ : ℝ → ℝ) (L : ℕ → ℝ) := Measurable φ ∧ ∀ r ∈ Set.Ico a b, |φ r - (L 0 + L 1 * tau a b r)| ≤ L 2
section
variable {a b r : ℝ} {φ χ : ℝ → ℝ} {L M : ℕ → ℝ}
theorem tau_le (h : r ∈ Set.Ico a b) : |tau a b r| ≤ 1 := by
  have : 0 < b - a := by linarith [h.1, h.2]
  rw [tau, abs_div, abs_of_pos this, div_le_one this, abs_le]; /-> ⊢ -(b - a) ≤ 2 * r - a - b ∧ 2 * r - a - b ≤ b - a -/ constructor <;> linarith [h.1, h.2]
theorem stau (h : r ∈ Set.Ico a b) (s : ℝ) : |s * tau a b r| ≤ |s| := by
  rw [abs_mul]; /-> ⊢ |s| * |tau a b r| ≤ |s| -/ exact mul_le_of_le_one_right (abs_nonneg _) (tau_le h)
theorem Lin.osc (l : Lin a b φ L) (h : r ∈ Set.Ico a b) : |φ r - L 0| ≤ |L 1| + L 2 := by
  have := abs_le.1 (l.2 r h); have := abs_le.1 (stau h (L 1)); rw [abs_le]; /-> this✝ : -L 2 ≤ φ r - (L 0 + L 1 * tau a b r) ∧ φ r - (L 0 + L 1 * tau a b r) ≤ L 2;  this : -|L 1| ≤ L 1 * tau a b r ∧ L 1 * tau a b r ≤ |L 1|  ⊢ -(|L 1| + L 2) ≤ φ r - L 0 ∧ φ r - L 0 ≤ |L 1| + L 2 -/ constructor <;> linarith
theorem Lin.bd (l : Lin a b φ L) (h : r ∈ Set.Ico a b) : |φ r| ≤ |L 0| + |L 1| + L 2 := by
  linarith [l.osc h, abs_sub_abs_le_abs_sub (φ r) (L 0)]
theorem Lin.c (l : Lin a b φ L) (e : ∀ r, χ r = φ r) (f : ∀ q, M q = L q) : Lin a b χ M := by rwa [funext e, funext f]
theorem Lin.const (x : ℝ) : Lin a b (fun _ => x) fun q => if q = 0 then x else 0 := ⟨measurable_const, by simp⟩
theorem Lin.zero : Lin a b (fun _ => 0) fun _ => 0 := ⟨measurable_const, by simp⟩
theorem Lin.add (l : Lin a b φ L) (m : Lin a b χ M) : Lin a b (fun r => φ r + χ r) fun q => L q + M q :=
  ⟨l.1.add m.1, fun r h => by have := abs_le.1 (l.2 r h); have := abs_le.1 (m.2 r h); rw [abs_le]; /-> this✝ : -L 2 ≤ φ r - (L 0 + L 1 * tau a b r) ∧ φ r - (L 0 + L 1 * tau a b r) ≤ L 2;  this : -M 2 ≤ χ r - (M 0 + M 1 * tau a b r) ∧ χ r - (M 0 + M 1 * tau a b r) ≤ M 2  ⊢ -(fun q => L q + M q) 2 ≤ (fun r => φ r + χ r) r - ((fun q => L q + M q) 0 + (fun q => L q + M q) 1 * tau a b r) ∧ (fun r => φ r + χ r) r - ((fun q => L q + M q) 0 + (fun q => L q + M q) 1 * tau a b r) ≤ (fun q => L q + M q) 2 -/ constructor <;> linarith⟩
theorem Lin.sum {n} {φ : ℕ → ℝ → ℝ} {L : ℕ → ℕ → ℝ} (h : ∀ i < n, Lin a b (φ i) (L i)) : Lin a b (fun r => ∑ i ∈ range n, φ i r) fun q => ∑ i ∈ range n, L i q := by
  induction n with
  --> h : ∀ i < 0, Lin a b (φ i) (L i)
  --> ⊢ Lin a b (fun r => ∑ i ∈ range 0, φ i r) fun q => ∑ i ∈ range 0, L i q
  | zero => exact .zero
  --> ih : (∀ i < n, Lin a b (φ i) (L i)) → Lin a b (fun r => ∑ i ∈ range n, φ i r) fun q => ∑ i ∈ range n, L i q
  --> h : ∀ i < n + 1, Lin a b (φ i) (L i)
  --> ⊢ Lin a b (fun r => ∑ i ∈ range (n + 1), φ i r) fun q => ∑ i ∈ range (n + 1), L i q
  | succ n ih => simp only [sum_range_succ]; /-> ⊢ Lin a b (fun r => ∑ i ∈ range n, φ i r + φ n r) fun q => ∑ i ∈ range n, L i q + L n q -/ exact (ih fun i _ => h i (by omega)).add (h n (by omega))
def Cst (a b : ℝ) (χ : ℝ → ℝ) (x : ℝ) := Measurable χ ∧ ∀ r ∈ Set.Ico a b, χ r = x
theorem Cst.const (x : ℝ) : Cst a b (fun _ => x) x := ⟨measurable_const, fun _ _ => rfl⟩
theorem Lin.smul {x} (l : Lin a b φ L) (m : Cst a b χ x) : Lin a b (fun r => φ r * χ r) fun q => L q * lsc x q :=
  ⟨l.1.mul m.1, fun r h => by
    --> ⊢ |(fun r => φ r * χ r) r - ((fun q => L q * lsc x q) 0 + (fun q => L q * lsc x q) 1 * tau a b r)| ≤ (fun q => L q * lsc x q) 2
    have := mul_le_mul_of_nonneg_right (l.2 r h) (abs_nonneg x); rw [← abs_mul] at this
    --> this : |(φ r - (L 0 + L 1 * tau a b r)) * x| ≤ L 2 * |x|
    simp only [m.2 r h, lsc]; norm_num; /-> ⊢ |φ r * x - (L 0 * x + L 1 * x * tau a b r)| ≤ L 2 * |x| -/ exact le_of_eq_of_le (congrArg abs (by ring)) this⟩
theorem Lin.mul (l : Lin a b φ L) (m : Lin a b χ M) : Lin a b (fun r => φ r * χ r) (lmul (L 0) (L 1) (L 2) (M 0) (M 1) (M 2)) := by
  refine ⟨l.1.mul m.1, fun r h => ?_⟩
  --> r : ℝ;  h : r ∈ Set.Ico a b
  --> ⊢ |(fun r => φ r * χ r) r - (lmul (L 0) (L 1) (L 2) (M 0) (M 1) (M 2) 0 + lmul (L 0) (L 1) (L 2) (M 0) (M 1) (M 2) 1 * tau a b r)| ≤ lmul (L 0) (L 1) (L 2) (M 0) (M 1) (M 2) 2
  have t := tau_le h; have l2 := l.2 r h
  --> t : |tau a b r| ≤ 1;  l2 : |φ r - (L 0 + L 1 * tau a b r)| ≤ L 2
  simp only [lmul, if_true, one_ne_zero, if_false, OfNat.ofNat_ne_zero, OfNat.ofNat_ne_one]
  --> ⊢ |φ r * χ r - (L 0 * M 0 + L 1 * M 1 / 2 + (L 0 * M 1 + L 1 * M 0) * tau a b r)| ≤ |L 1 * M 1| / 2 + L 2 * (|M 0| + |M 1| + M 2) + (|L 0| + |L 1|) * M 2
  rw [show φ r * χ r - (L 0 * M 0 + L 1 * M 1 / 2 + (L 0 * M 1 + L 1 * M 0) * tau a b r) = L 1 * M 1 * (tau a b r ^ 2 - 1 / 2) + (φ r - (L 0 + L 1 * tau a b r)) * χ r + (L 0 + L 1 * tau a b r) * (χ r - (M 0 + M 1 * tau a b r)) by ring]
  --> ⊢ |L 1 * M 1 * (tau a b r ^ 2 - 1 / 2) + (φ r - (L 0 + L 1 * tau a b r)) * χ r + (L 0 + L 1 * tau a b r) * (χ r - (M 0 + M 1 * tau a b r))| ≤ …
  refine (abs_add_three _ _ _).trans (add_le_add (add_le_add ?_ ?_) ?_) <;> rw [abs_mul]
  --> ⊢ |L 1 * M 1| * |tau a b r ^ 2 - 1 / 2| ≤ |L 1 * M 1| / 2
  · have : |tau a b r ^ 2 - 1 / 2| ≤ 1 / 2 := by rw [abs_le] at t ⊢; /-> t : -1 ≤ tau a b r ∧ tau a b r ≤ 1  ⊢ -(1 / 2) ≤ tau a b r ^ 2 - 1 / 2 ∧ tau a b r ^ 2 - 1 / 2 ≤ 1 / 2 -/ constructor <;> nlinarith
    nlinarith [abs_nonneg (L 1 * M 1)]
  --> ⊢ |φ r - (L 0 + L 1 * tau a b r)| * |χ r| ≤ L 2 * (|M 0| + |M 1| + M 2)
  · exact mul_le_mul l2 (m.bd h) (abs_nonneg _) ((abs_nonneg _).trans l2)
  --> ⊢ |L 0 + L 1 * tau a b r| * |χ r - (M 0 + M 1 * tau a b r)| ≤ (|L 0| + |L 1|) * M 2
  · exact mul_le_mul (by linarith [abs_add_le (L 0) (L 1 * tau a b r), stau h (L 1)]) (m.2 r h) (abs_nonneg _) (by positivity)
theorem Lin.id : Lin a b (fun r => r) fun q => if q = 0 then (a + b) / 2 else if q = 1 then (b - a) / 2 else 0 :=
  ⟨measurable_id, fun r h => by have : 0 < b - a := (by linarith [h.1, h.2]); simp [tau]; field_simp; /-> ⊢ r * 2 - (a + b + (r * 2 - a - b)) = 2 * 0 -/ ring⟩
theorem Lin.int (l : Lin a b φ L) (h : a ≤ b) : IntervalIntegrable φ volume a b := by
  rw [intervalIntegrable_iff_integrableOn_Ico_of_le h]
  --> ⊢ IntegrableOn φ (Set.Ico a b) volume
  exact Measure.integrableOn_of_bounded (by simp) l.1.aestronglyMeasurable (ae_restrict_of_forall_mem measurableSet_Ico fun r h => l.bd h)
def Tay (a : ℝ) (n : ℕ) (φ : ℝ → ℝ) (m : ℕ → ℝ) := Measurable φ ∧ ∀ r, 0 ≤ r ^ 2 - a ^ 2 → |φ r - ∑ o ∈ range n, m o * (r ^ 2 - a ^ 2) ^ o| ≤ m n * (r ^ 2 - a ^ 2) ^ n
theorem Tay.add {n} (l : Tay a n φ L) (m : Tay a n χ M) : Tay a n (fun r => φ r + χ r) fun q => L q + M q :=
  ⟨l.1.add m.1, fun r h => by have := abs_le.1 (l.2 r h); have := abs_le.1 (m.2 r h); simp only [add_mul, sum_add_distrib]; rw [abs_le]; constructor <;> linarith⟩
theorem Tay.sum {k n} {φ : ℕ → ℝ → ℝ} {L : ℕ → ℕ → ℝ} (h : ∀ i < n, Tay a k (φ i) (L i)) : Tay a k (fun r => ∑ i ∈ range n, φ i r) fun q => ∑ i ∈ range n, L i q := by
  induction n with
  --> h : ∀ i < 0, Tay a k (φ i) (L i)
  --> ⊢ Tay a k (fun r => ∑ i ∈ range 0, φ i r) fun q => ∑ i ∈ range 0, L i q
  | zero => exact ⟨by simp, by simp⟩
  --> ih : (∀ i < n, Tay a k (φ i) (L i)) → Tay a k (fun r => ∑ i ∈ range n, φ i r) fun q => ∑ i ∈ range n, L i q
  --> h : ∀ i < n + 1, Tay a k (φ i) (L i)
  --> ⊢ Tay a k (fun r => ∑ i ∈ range (n + 1), φ i r) fun q => ∑ i ∈ range (n + 1), L i q
  | succ n ih => simp only [sum_range_succ]; /-> ⊢ Tay a k (fun r => ∑ i ∈ range n, φ i r + φ n r) fun q => ∑ i ∈ range n, L i q + L n q -/ exact (ih fun i _ => h i (by omega)).add (h n (by omega))
theorem exp_tay (n : ℕ) : ∀ x : ℝ, 0 ≤ x → |exp (-x) - ∑ o ∈ range n, (-x) ^ o / o.factorial| ≤ x ^ n / n.factorial := …  -- left out, as it's proved elsewhere
theorem Tay.one (n c) (h : 0 ≤ b) : Tay a n (fun r => c * exp (-b * r ^ 2)) fun o => tco n c b o * exp (-b * a ^ 2) := by
  refine ⟨by fun_prop, fun r hr => ?_⟩
  --> r : ℝ;  hr : 0 ≤ r ^ 2 - a ^ 2
  --> ⊢ |(fun r => c * rexp (-b * r ^ 2)) r - ∑ o ∈ range n, (fun o => tco n c b o * rexp (-b * a ^ 2)) o * (r ^ 2 - a ^ 2) ^ o| ≤ (fun o => tco n c b o * rexp (-b * a ^ 2)) n * (r ^ 2 - a ^ 2) ^ n
  have := mul_le_mul_of_nonneg_left (exp_tay n _ (mul_nonneg h hr)) (abs_nonneg (c * exp (-b * a ^ 2)))
  --> this : |c * rexp (-b * a ^ 2)| * |rexp (-(b * (r ^ 2 - a ^ 2))) - ∑ o ∈ range n, (-(b * (r ^ 2 - a ^ 2))) ^ o / ↑o.factorial| ≤ |c * rexp (-b * a ^ 2)| * ((b * (r ^ 2 - a ^ 2)) ^ n / ↑n.factorial)
  rw [← abs_mul] at this
  --> this : |c * rexp (-b * a ^ 2) * (rexp (-(b * (r ^ 2 - a ^ 2))) - …)| ≤ …
  refine le_of_eq_of_le ?_ (this.trans_eq ?_)
  --> ⊢ … = |c * rexp (-b * a ^ 2) * (rexp (-(b * (r ^ 2 - a ^ 2))) - ∑ o ∈ range n, (-(b * (r ^ 2 - a ^ 2))) ^ o / ↑o.factorial)|
  · rw [mul_sub (c * _), mul_sum]; congr 2
    --> ⊢ (fun r => c * rexp (-b * r ^ 2)) r = c * rexp (-b * a ^ 2) * rexp (-(b * (r ^ 2 - a ^ 2)))
    · rw [mul_assoc, ← exp_add]; /-> ⊢ (fun r => c * rexp (-b * r ^ 2)) r = c * rexp (-b * a ^ 2 + -(b * (r ^ 2 - a ^ 2))) -/ ring_nf
    --> ⊢ … = ∑ i ∈ range n, c * rexp (-b * a ^ 2) * ((-(b * (r ^ 2 - a ^ 2))) ^ i / ↑i.factorial)
    · refine sum_congr rfl fun o ho => ?_
      --> o : ℕ;  ho : o ∈ range n  ⊢ … = c * rexp (-b * a ^ 2) * ((-(b * (r ^ 2 - a ^ 2))) ^ o / ↑o.factorial)
      simp only [tco, if_pos (mem_range.1 ho)]; rw [← neg_mul, mul_pow]; /-> ⊢ c * (-b) ^ o / ↑o.factorial * rexp (-b * a ^ 2) * (r ^ 2 - a ^ 2) ^ o = c * rexp (-b * a ^ 2) * ((-b) ^ o * (r ^ 2 - a ^ 2) ^ o / ↑o.factorial) -/ ring
  --> ⊢ |c * rexp (-b * a ^ 2)| * ((b * (r ^ 2 - a ^ 2)) ^ n / ↑n.factorial) = …
  · simp only [tco, lt_irrefl, if_false, abs_mul, abs_exp, mul_pow]; /-> ⊢ |c| * rexp (-b * a ^ 2) * (b ^ n * (r ^ 2 - a ^ 2) ^ n / ↑n.factorial) = |c| * b ^ n / ↑n.factorial * rexp (-b * a ^ 2) * (r ^ 2 - a ^ 2) ^ n -/ ring
theorem Tay.gs (k) {n c} {b : ℕ → ℝ} (h : ∀ i < n, 0 ≤ b i) : Tay a k (gs n c b) fun o => ∑ i ∈ range n, tco k (c i) (b i) o * exp (-b i * a ^ 2) :=
  Tay.sum fun i hi => .one _ _ (h i hi)
def tm (a b : ℝ) (n : ℕ) (m : ℕ → ℝ) (o : ℕ) := if o < 3 then m o else ∑ k ∈ range (n + 1), |m (3 + k)| * (b ^ 2 - a ^ 2) ^ (3 + k)
theorem Tay.lin {n m} (t : Tay a (3 + n) φ m) (ha : 0 ≤ a) (T : ℕ → ℝ) (e : ∀ o, T o = tm a b n m o) : Lin a b φ (ltay a b (T 0) (T 1) (T 2) (T 3)) := by
  refine ⟨t.1, fun r h => ?_⟩
  --> r : ℝ;  h : r ∈ Set.Ico a b
  --> ⊢ |φ r - (ltay a b (T 0) (T 1) (T 2) (T 3) 0 + ltay a b (T 0) (T 1) (T 2) (T 3) 1 * tau a b r)| ≤ ltay a b (T 0) (T 1) (T 2) (T 3) 2
  have h1 := h.1; have h2 := h.2; have p : 0 < b - a := by linarith
  --> h1 : a ≤ r;  h2 : r < b
  have t0 : 0 ≤ r ^ 2 - a ^ 2 := by nlinarith
  have t1 : r ^ 2 - a ^ 2 ≤ b ^ 2 - a ^ 2 := by nlinarith
  have k (o) : |m o * (r ^ 2 - a ^ 2) ^ o| ≤ |m o| * (b ^ 2 - a ^ 2) ^ o := by rw [abs_mul, abs_of_nonneg (pow_nonneg t0 _)]; /-> ⊢ |m o| * (r ^ 2 - a ^ 2) ^ o ≤ |m o| * (b ^ 2 - a ^ 2) ^ o -/ gcongr _ * ?_ ^ _
  have A : |φ r - (m 0 + m 1 * (r ^ 2 - a ^ 2) + m 2 * (r ^ 2 - a ^ 2) ^ 2)| ≤ T 3 := by
    have u := abs_le.1 (t.2 r t0); rw [sum_range_add] at u
    --> u : -(m (3 + n) * (r ^ 2 - a ^ 2) ^ (3 + n)) ≤ φ r - (∑ x ∈ range 3, m x * (r ^ 2 - a ^ 2) ^ x + ∑ x ∈ range n, m (3 + x) * (r ^ 2 - a ^ 2) ^ (3 + x)) ∧ φ r - (∑ x ∈ range 3, m x * (r ^ 2 - a ^ 2) ^ x + ∑ x ∈ range n, m (3 + x) * (r ^ 2 - a ^ 2) ^ (3 + x)) ≤ m (3 + n) * (r ^ 2 - a ^ 2) ^ (3 + n)
    have v := abs_le.1 ((abs_sum_le_sum_abs _ (range n)).trans (sum_le_sum fun i _ => k (3 + i)))
    --> v : -∑ i ∈ range n, |m (3 + i)| * (b ^ 2 - a ^ 2) ^ (3 + i) ≤ ∑ i ∈ range n, m (3 + i) * (r ^ 2 - a ^ 2) ^ (3 + i) ∧ ∑ i ∈ range n, m (3 + i) * (r ^ 2 - a ^ 2) ^ (3 + i) ≤ ∑ i ∈ range n, |m (3 + i)| * (b ^ 2 - a ^ 2) ^ (3 + i)
    have w := abs_le.1 (k (3 + n))
    --> w : -(|m (3 + n)| * (b ^ 2 - a ^ 2) ^ (3 + n)) ≤ m (3 + n) * (r ^ 2 - a ^ 2) ^ (3 + n) ∧ m (3 + n) * (r ^ 2 - a ^ 2) ^ (3 + n) ≤ |m (3 + n)| * (b ^ 2 - a ^ 2) ^ (3 + n)
    simp only [e, tm, lt_irrefl, if_false, sum_range_succ, sum_range_zero] at u ⊢
    --> u : … ≤ φ r - (0 + m 0 * (r ^ 2 - a ^ 2) ^ 0 + m 1 * (r ^ 2 - a ^ 2) ^ 1 + m 2 * (r ^ 2 - a ^ 2) ^ 2 + …) ∧ φ r - (0 + m 0 * (r ^ 2 - a ^ 2) ^ 0 + m 1 * (r ^ 2 - a ^ 2) ^ 1 + m 2 * (r ^ 2 - a ^ 2) ^ 2 + …) ≤ …
    --> ⊢ … ≤ ∑ k ∈ range n, |m (3 + k)| * (b ^ 2 - a ^ 2) ^ (3 + k) + |m (3 + n)| * (b ^ 2 - a ^ 2) ^ (3 + n)
    rw [abs_le]; /-> ⊢ -(… + …) ≤ φ r - (m 0 + m 1 * (r ^ 2 - a ^ 2) + m 2 * (r ^ 2 - a ^ 2) ^ 2) ∧ φ r - (m 0 + m 1 * (r ^ 2 - a ^ 2) + m 2 * (r ^ 2 - a ^ 2) ^ 2) ≤ ∑ k ∈ range n, |m (3 + k)| * (b ^ 2 - a ^ 2) ^ (3 + k) + |m (3 + n)| * (b ^ 2 - a ^ 2) ^ (3 + n) -/ constructor <;> linarith
  have B : |(r ^ 2 - a ^ 2) * (r ^ 2 - b ^ 2) + (b ^ 2 - a ^ 2) ^ 2 / 8| ≤ (b ^ 2 - a ^ 2) ^ 2 / 8 := by
    rw [abs_le]; /-> ⊢ -((b ^ 2 - a ^ 2) ^ 2 / 8) ≤ … ∧ (r ^ 2 - a ^ 2) * (r ^ 2 - b ^ 2) + (b ^ 2 - a ^ 2) ^ 2 / 8 ≤ (b ^ 2 - a ^ 2) ^ 2 / 8 -/ constructor <;> linarith [sq_nonneg (2 * r ^ 2 - a ^ 2 - b ^ 2), mul_nonneg t0 (sub_nonneg.2 t1)]
  have C : |(r - a) * (r - b) + (b - a) ^ 2 / 8| ≤ (b - a) ^ 2 / 8 := by
    rw [abs_le]; /-> ⊢ -((b - a) ^ 2 / 8) ≤ (r - a) * (r - b) + (b - a) ^ 2 / 8 ∧ (r - a) * (r - b) + (b - a) ^ 2 / 8 ≤ (b - a) ^ 2 / 8 -/ constructor <;> linarith [sq_nonneg (2 * r - a - b), mul_nonneg (sub_nonneg.2 h1) (sub_nonneg.2 h2.le)]
  have B := mul_le_mul_of_nonneg_left B (abs_nonneg (m 2))
  --> B : |m 2| * |(r ^ 2 - a ^ 2) * (r ^ 2 - b ^ 2) + (b ^ 2 - a ^ 2) ^ 2 / 8| ≤ |m 2| * ((b ^ 2 - a ^ 2) ^ 2 / 8)
  have C := mul_le_mul_of_nonneg_left C (abs_nonneg (m 1 + m 2 * (b ^ 2 - a ^ 2)))
  --> C : |m 1 + m 2 * (b ^ 2 - a ^ 2)| * … ≤ |m 1 + m 2 * (b ^ 2 - a ^ 2)| * ((b - a) ^ 2 / 8)
  rw [← abs_mul] at B C
  --> B : |m 2 * ((r ^ 2 - a ^ 2) * (r ^ 2 - b ^ 2) + (b ^ 2 - a ^ 2) ^ 2 / 8)| ≤ |m 2| * ((b ^ 2 - a ^ 2) ^ 2 / 8)
  --> C : |(m 1 + m 2 * (b ^ 2 - a ^ 2)) * ((r - a) * (r - b) + (b - a) ^ 2 / 8)| ≤ …
  simp only [ltay, if_true, one_ne_zero, if_false, OfNat.ofNat_ne_zero, OfNat.ofNat_ne_one, show T 0 = m 0 from e 0, show T 1 = m 1 from e 1, show T 2 = m 2 from e 2]
  --> ⊢ |φ r - (m 0 - m 2 * (b ^ 2 - a ^ 2) ^ 2 / 8 + (m 1 + m 2 * (b ^ 2 - a ^ 2)) * (((a + b) / 2) ^ 2 - a ^ 2 + (b - a) ^ 2 / 8) + (m 1 + m 2 * (b ^ 2 - a ^ 2)) * (b ^ 2 - a ^ 2) / 2 * tau a b r)| ≤ T 3 + |m 2| * ((b ^ 2 - a ^ 2) ^ 2 / 8) + |m 1 + m 2 * (b ^ 2 - a ^ 2)| * ((b - a) ^ 2 / 8)
  refine le_of_eq_of_le ?_ ((abs_add_three _ _ _).trans (add_le_add (add_le_add A B) C))
  --> ⊢ … = |φ r - (m 0 + m 1 * (r ^ 2 - a ^ 2) + m 2 * (r ^ 2 - a ^ 2) ^ 2) + m 2 * ((r ^ 2 - a ^ 2) * (r ^ 2 - b ^ 2) + (b ^ 2 - a ^ 2) ^ 2 / 8) + (m 1 + m 2 * (b ^ 2 - a ^ 2)) * ((r - a) * (r - b) + (b - a) ^ 2 / 8)|
  congr 1; unfold tau; field_simp; ring
theorem gs_tail {n c} {b : ℕ → ℝ} (k : ℕ) (ha : 0 < a) (h : ∀ i < n, k ≤ b i * a) (hr : a ≤ r) : |r ^ k * gs n c b r| ≤ ∑ i ∈ range n, |c i| * exp (a * (k - b i * a)) := by
  rw [gs, mul_sum]; refine (abs_sum_le_sum_abs _ _).trans (sum_le_sum fun i hi => ?_)
  --> i : ℕ;  hi : i ∈ range n  ⊢ |r ^ k * (c i * rexp (-b i * r ^ 2))| ≤ |c i| * rexp (a * (↑k - b i * a))
  have h := h i (mem_range.1 hi); have r0 : 0 ≤ r := by linarith
  --> h : ↑k ≤ b i * a
  have b0 : 0 ≤ b i := nonneg_of_mul_nonneg_left ((Nat.cast_nonneg _).trans h) ha
  rw [mul_left_comm, abs_mul]; gcongr; rw [abs_of_nonneg (by positivity)]
  --> ⊢ r ^ k * rexp (-b i * r ^ 2) ≤ rexp (a * (↑k - b i * a))
  calc _ ≤ exp r ^ k * exp (-b i * r ^ 2) := by gcongr; /-> ⊢ r ≤ rexp r -/ linarith [add_one_le_exp r]
    _ ≤ _ := by
      rw [← exp_nat_mul, ← exp_add, exp_le_exp]
      --> ⊢ ↑k * r + -b i * r ^ 2 ≤ a * (↑k - b i * a)
      linarith [mul_nonneg (sub_nonneg.2 hr) (sub_nonneg.2 h), mul_nonneg (sub_nonneg.2 hr) (mul_nonneg b0 r0)]
end
end W
end
end

-- Module FE
section
noncomputable section
namespace W
open QM Real Finset Numerics MeasureTheory
section
variable {a b x : ℝ} {R R' : ℝ → ℝ}
theorem ftc_le {F F' g : ℝ → ℝ} (h : a ≤ b) (d : ∀ r ∈ Set.Icc a b, HasDerivAt F (F' r) r) (i : IntervalIntegrable g volume a b) (l : ∀ r ∈ Set.Ico a b, F' r ≤ g r) : F b - F a ≤ ∫ r in a..b, g r :=
  intervalIntegral.sub_le_integral_of_hasDeriv_right_of_le h (fun r h => (d r h).continuousAt.continuousWithinAt) (fun r h => (d r ⟨h.1.le, h.2.le⟩).hasDerivWithinAt) ((intervalIntegrable_iff_integrableOn_Icc_of_le h).1 i) fun r h => l r ⟨h.1.le, h.2⟩
structure Cell (a b x : ℝ) (R R' : ℝ → ℝ) : Prop where
  a0 : 0 ≤ a
  ab : a < b
  d : ∀ r, HasDerivAt R (R' r) r
  c' : Continuous R'
  m : ∫ r in a..b, R r = (b - a) * x
theorem Cell.c (C : Cell a b x R R') : Continuous R := continuous_iff_continuousAt.2 fun r => (C.d r).continuousAt
theorem Cell.prim (C : Cell a b x R R') : ∃ F : ℝ → ℝ, F a = 0 ∧ F b = 0 ∧ ∀ r, HasDerivAt F (R r - x) r :=
  ⟨fun r => (∫ t in a..r, R t) - (r - a) * x, by simp, by simp [C.m], fun r => ((C.c.integral_hasStrictDerivAt a r).hasDerivAt.sub (((hasDerivAt_id' r).sub_const a).mul_const x)).congr_deriv (by ring)⟩
theorem Cell.hardy (C : Cell 0 b x R R') : b / 4 * (R b - x) ^ 2 + 1 / 4 * (∫ r in 0..b, (R r - x) ^ 2) ≤ ∫ r in 0..b, r ^ 2 * R' r ^ 2 := by
  obtain ⟨F, Fa, Fb, dF⟩ := C.prim; have := C.c; have := C.c'
  --> F : ℝ → ℝ;  Fa : F 0 = 0;  Fb : F b = 0;  dF : ∀ (r : ℝ), HasDerivAt F (R r - x) r
  --> this✝ : Continuous R;  this : Continuous R'
  have k := ftc_le (g := fun r => r ^ 2 * R' r ^ 2 - 1 / 4 * (R r - x) ^ 2) C.ab.le (fun r _ => ((((hasDerivAt_id' r).fun_mul (((C.d r).sub_const (R b)).fun_pow 2)).mul_const (-1 / 2)).fun_add ((dF r).mul_const ((x - R b) / 2))).fun_add ((hasDerivAt_id' r).mul_const ((R b - x) ^ 2 / 4))) (Continuous.intervalIntegrable (by fun_prop) _ _) (fun r _ => by norm_num; /-> r : ℝ;  x✝ : r ∈ Set.Ico 0 b  ⊢ -(((R r - R b) ^ 2 + r * (2 * (R r - R b) * R' r)) * (1 / 2)) + (R r - x) * ((x - R b) / 2) + (R b - x) ^ 2 / 4 ≤ r ^ 2 * R' r ^ 2 - 1 / 4 * (R r - x) ^ 2 -/ linarith [sq_nonneg (r * R' r + (R r - R b) / 2)])
  --> k : b * (R b - R b) ^ 2 * (-1 / 2) + F b * ((x - R b) / 2) + b * ((R b - x) ^ 2 / 4) - (0 * (R 0 - R b) ^ 2 * (-1 / 2) + F 0 * ((x - R b) / 2) + 0 * ((R b - x) ^ 2 / 4)) ≤ ∫ (r : ℝ) in 0..b, r ^ 2 * R' r ^ 2 - 1 / 4 * (R r - x) ^ 2
  rw [intervalIntegral.integral_sub (Continuous.intervalIntegrable (by fun_prop) _ _) (Continuous.intervalIntegrable (by fun_prop) _ _), intervalIntegral.integral_const_mul, Fa, Fb] at k
  --> k : b * (R b - R b) ^ 2 * (-1 / 2) + 0 * ((x - R b) / 2) + b * ((R b - x) ^ 2 / 4) - (0 * (R 0 - R b) ^ 2 * (-1 / 2) + 0 * ((x - R b) / 2) + 0 * ((R b - x) ^ 2 / 4)) ≤ (∫ (x : ℝ) in 0..b, x ^ 2 * R' x ^ 2) - 1 / 4 * ∫ (x_1 : ℝ) in 0..b, (R x_1 - x) ^ 2
  linarith
theorem Cell.var (C : Cell a b x R R') : conV a b * (∫ r in a..b, (R r - x) ^ 2) ≤ ∫ r in a..b, r ^ 2 * R' r ^ 2 := by
  unfold conV; have ab := C.ab
  --> ab : a < b
  --> ⊢ (if 0 < a then a ^ 2 * (3 / (b - a)) ^ 2 else 1 / 4) * ∫ (r : ℝ) in a..b, (R r - x) ^ 2 ≤ ∫ (r : ℝ) in a..b, r ^ 2 * R' r ^ 2
  obtain rfl | a0 := C.a0.eq_or_lt
  --> C : Cell 0 b x R R';  ab : 0 < b
  --> ⊢ (if 0 < 0 then 0 ^ 2 * (3 / (b - 0)) ^ 2 else 1 / 4) * ∫ (r : ℝ) in 0..b, (R r - x) ^ 2 ≤ ∫ (r : ℝ) in 0..b, r ^ 2 * R' r ^ 2
  · rw [if_neg (by simp)]; have : 0 ≤ b / 4 * (R b - x) ^ 2 := by positivity
    --> ⊢ 1 / 4 * ∫ (r : ℝ) in 0..b, (R r - x) ^ 2 ≤ ∫ (r : ℝ) in 0..b, r ^ 2 * R' r ^ 2
    linarith [C.hardy]
  --> a0 : 0 < a
  rw [if_pos a0]; obtain ⟨F, Fa, Fb, dF⟩ := C.prim; have := C.c; have := C.c'
  --> F : ℝ → ℝ;  Fa : F a = 0;  Fb : F b = 0;  dF : ∀ (r : ℝ), HasDerivAt F (R r - x) r
  --> this✝ : Continuous R;  this : Continuous R'
  --> ⊢ a ^ 2 * (3 / (b - a)) ^ 2 * ∫ (r : ℝ) in a..b, (R r - x) ^ 2 ≤ ∫ (r : ℝ) in a..b, r ^ 2 * R' r ^ 2
  have p : 0 < b - a := by linarith
  have l0 : 0 < 3 / (b - a) := by positivity
  have l1 : 3 / (b - a) * (b - a) = 3 := by field_simp
  generalize 3 / (b - a) = l at *
  --> l : ℝ;  l0 : 0 < l;  l1 : l * (b - a) = 3
  --> ⊢ a ^ 2 * l ^ 2 * ∫ (r : ℝ) in a..b, (R r - x) ^ 2 ≤ ∫ (r : ℝ) in a..b, r ^ 2 * R' r ^ 2
  have dg (r) (h : r ∈ Set.Icc a b) : HasDerivAt (fun r => tan ((r - (a + b) / 2) * l)) (l * (1 + tan ((r - (a + b) / 2) * l) ^ 2)) r := by
    have c : cos ((r - (a + b) / 2) * l) ≠ 0 := (cos_pos_of_mem_Ioo ⟨by nlinarith [pi_gt_three, h.1], by nlinarith [pi_gt_three, h.2]⟩).ne'
    refine ((hasDerivAt_tan c).comp r (((hasDerivAt_id' r).sub_const ((a + b) / 2)).mul_const l)).congr_deriv ?_
    --> ⊢ 1 / cos ((r - (a + b) / 2) * l) ^ 2 * (1 * l) = l * (1 + tan ((r - (a + b) / 2) * l) ^ 2)
    rw [← inv_one_add_tan_sq c, one_div, inv_inv]; /-> ⊢ (1 + tan ((r - (a + b) / 2) * l) ^ 2) * (1 * l) = l * (1 + tan ((r - (a + b) / 2) * l) ^ 2) -/ ring
  have k := ftc_le (g := fun r => r ^ 2 * R' r ^ 2 - a ^ 2 * l ^ 2 * (R r - x) ^ 2) ab.le (fun r h => (((dF r).fun_mul ((C.d r).sub_const x)).mul_const (-2 * a ^ 2 * l ^ 2)).fun_add (((dg r h).fun_mul ((dF r).fun_mul (dF r))).mul_const (-a ^ 2 * l ^ 3))) (Continuous.intervalIntegrable (by fun_prop) _ _) (fun r h => by
    --> r : ℝ;  h : r ∈ Set.Ico a b
    --> ⊢ ((R r - x) * (R r - x) + F r * R' r) * (-2 * a ^ 2 * l ^ 2) + (l * (1 + tan ((r - (a + b) / 2) * l) ^ 2) * (F r * F r) + tan ((r - (a + b) / 2) * l) * ((R r - x) * F r + F r * (R r - x))) * (-a ^ 2 * l ^ 3) ≤ r ^ 2 * R' r ^ 2 - a ^ 2 * l ^ 2 * (R r - x) ^ 2
    generalize tan _ = t
    --> t : ℝ
    --> ⊢ … + (l * (1 + t ^ 2) * (F r * F r) + t * ((R r - x) * F r + F r * (R r - x))) * (-a ^ 2 * l ^ 3) ≤ …
    have : a ^ 2 * R' r ^ 2 ≤ r ^ 2 * R' r ^ 2 := by gcongr; /-> ⊢ a ≤ r -/ exact h.1
    linarith [sq_nonneg (a * (R' r + l ^ 2 * F r)), sq_nonneg (a * l * (R r - x + l * t * F r))])
  --> k : F b * (R b - x) * (-2 * a ^ 2 * l ^ 2) + tan ((b - (a + b) / 2) * l) * (F b * F b) * (-a ^ 2 * l ^ 3) - (F a * (R a - x) * (-2 * a ^ 2 * l ^ 2) + tan ((a - (a + b) / 2) * l) * (F a * F a) * (-a ^ 2 * l ^ 3)) ≤ ∫ (r : ℝ) in a..b, r ^ 2 * R' r ^ 2 - a ^ 2 * l ^ 2 * (R r - x) ^ 2
  rw [intervalIntegral.integral_sub (Continuous.intervalIntegrable (by fun_prop) _ _) (Continuous.intervalIntegrable (by fun_prop) _ _), intervalIntegral.integral_const_mul, Fa, Fb] at k
  --> k : 0 * (R b - x) * (-2 * a ^ 2 * l ^ 2) + tan ((b - (a + b) / 2) * l) * (0 * 0) * (-a ^ 2 * l ^ 3) - (0 * (R a - x) * (-2 * a ^ 2 * l ^ 2) + tan ((a - (a + b) / 2) * l) * (0 * 0) * (-a ^ 2 * l ^ 3)) ≤ (∫ (x : ℝ) in a..b, x ^ 2 * R' x ^ 2) - a ^ 2 * l ^ 2 * ∫ (x_1 : ℝ) in a..b, (R x_1 - x) ^ 2
  linarith
theorem Cell.con (C : Cell a b x R R') : conR a b * (R b - x) ^ 2 + conL a b * (x - R a) ^ 2 ≤ ∫ r in a..b, r ^ 2 * R' r ^ 2 := by
  have ab := C.ab
  --> ab : a < b
  obtain rfl | a0 := C.a0.eq_or_lt
  --> C : Cell 0 b x R R';  ab : 0 < b
  --> ⊢ conR 0 b * (R b - x) ^ 2 + conL 0 b * (x - R 0) ^ 2 ≤ ∫ (r : ℝ) in 0..b, r ^ 2 * R' r ^ 2
  · have : 0 ≤ ∫ r in 0..b, (R r - x) ^ 2 := intervalIntegral.integral_nonneg ab.le fun _ _ => sq_nonneg _
    simp [conR, conL]; /-> ⊢ b / 4 * (R b - x) ^ 2 ≤ ∫ (r : ℝ) in 0..b, r ^ 2 * R' r ^ 2 -/ linarith [C.hardy]
  --> a0 : 0 < a
  obtain ⟨F, Fa, Fb, dF⟩ := C.prim; have := C.c; have := C.c'
  --> F : ℝ → ℝ;  Fa : F a = 0;  Fb : F b = 0;  dF : ∀ (r : ℝ), HasDerivAt F (R r - x) r
  --> this✝ : Continuous R;  this : Continuous R'
  have h0 : 0 < b - a := by linarith
  have b0 : 0 < b := by linarith
  obtain ⟨p, hp⟩ : ∃ p, p = conR a b * (R b - x) := ⟨_, rfl⟩
  obtain ⟨q, hq⟩ : ∃ q, q = conL a b * (x - R a) := ⟨_, rfl⟩
  have dt (r : ℝ) := ((hasDerivAt_id' r).sub_const a).div_const (b - a)
  --> dt : ∀ (r : ℝ), HasDerivAt (fun x => (x - a) / (b - a)) (1 / (b - a)) r
  have k := ftc_le (g := fun r => r ^ 2 * R' r ^ 2) ab.le (fun r _ => ((((((dt r).mul_const (p - q)).add_const q).fun_mul ((C.d r).sub_const x)).fun_sub ((dF r).mul_const ((p - q) / (b - a)))).mul_const 2).fun_sub (((((dt r).mul_const (q ^ 2 / a ^ 2)).fun_add (((dt r).fun_pow 2).mul_const (((p ^ 2 - q ^ 2) / a ^ 2 + q ^ 2 * (1 / b ^ 2 - 1 / a ^ 2)) / 2))).fun_add (((dt r).fun_pow 3).mul_const ((p ^ 2 - q ^ 2) * (1 / b ^ 2 - 1 / a ^ 2) / 3))).mul_const (b - a))) (Continuous.intervalIntegrable (by fun_prop) _ _) (fun r h => by
    --> r : ℝ;  h : r ∈ Set.Ico a b
    --> ⊢ (1 / (b - a) * (p - q) * (R r - x) + ((r - a) / (b - a) * (p - q) + q) * R' r - (R r - x) * ((p - q) / (b - a))) * 2 - (1 / (b - a) * (q ^ 2 / a ^ 2) + ↑2 * ((r - a) / (b - a)) ^ (2 - 1) * (1 / (b - a)) * (((p ^ 2 - q ^ 2) / a ^ 2 + q ^ 2 * (1 / b ^ 2 - 1 / a ^ 2)) / 2) + ↑3 * ((r - a) / (b - a)) ^ (3 - 1) * (1 / (b - a)) * ((p ^ 2 - q ^ 2) * (1 / b ^ 2 - 1 / a ^ 2) / 3)) * (b - a) ≤ r ^ 2 * R' r ^ 2
    have r0 : 0 < r := by linarith [h.1]
    have u : 0 ≤ r - a := by linarith [h.1]
    have v : 0 ≤ b - r := by linarith [h.2]
    have : 0 ≤ (r * R' r - (p * (r - a) + q * (b - r)) / (b - a) / r) ^ 2 + (r - a) * (b - r) * ((p - q) ^ 2 / ((b - a) * r) ^ 2 + (p ^ 2 * (r - a) + q ^ 2 * (b - r)) / (b - a) * (a * b + a * r + b * r) / (a * b * r) ^ 2) := by positivity
    refine sub_nonneg.1 (this.trans_eq ?_); push_cast; field_simp; ring)
  refine le_of_eq_of_le ?_ k
  simp only [Fa, Fb, div_self h0.ne', sub_self, zero_div]
  have e1 : R b - x = p * (b - a) * (1 / a ^ 2 / 6 + 1 / b ^ 2 / 3) := by rw [hp, conR, if_pos a0]; field_simp; /-> ⊢ (R b - x) * (b ^ 2 + a ^ 2 * 2) * 3 = (R b - x) * (b ^ 2 * 3 + 6 * a ^ 2) -/ ring
  have e2 : x - R a = q * (b - a) * (1 / a ^ 2 / 3 + 1 / b ^ 2 / 6) := by rw [hq, conL]; field_simp; /-> ⊢ (x - R a) * (b ^ 2 * 2 + a ^ 2) * 3 = (x - R a) * (6 * b ^ 2 + a ^ 2 * 3) -/ ring
  linear_combination (-(R b - x)) * hp - (x - R a) * hq - p * e1 - q * e2
theorem amgm {u o S : ℝ} (h : |u| ≤ o) (hS : 0 < S) (x y : ℝ) : 2 * u * x * y ≤ o ^ 2 / S * x ^ 2 + S * y ^ 2 := by
  have a : 0 ≤ o ^ 2 - u ^ 2 := by rw [← sq_abs u]; /-> ⊢ 0 ≤ o ^ 2 - |u| ^ 2 -/ nlinarith [abs_nonneg u]
  have : 0 ≤ ((o ^ 2 - u ^ 2) * x ^ 2 + (u * x - S * y) ^ 2) / S := by positivity
  refine sub_nonneg.1 (this.trans_eq ?_); field_simp; /-> ⊢ (o ^ 2 - u ^ 2) * x ^ 2 + (u * x - S * y) ^ 2 = o ^ 2 * x ^ 2 + S ^ 2 * y ^ 2 - u * x * S * y * 2 -/ ring
theorem Cell.main (C : Cell a b x R R') {V φ L M} {k w S μ : ℝ} (l : Lin a b V L) (m : Lin a b φ M) (hk : 0 ≤ k) (hw : 0 ≤ w) (S0 : 0 < S) (μ0 : 0 < μ) (hS : 2 * S = w * conV a b + L 0 - (|L 1| + L 2)) :
    IntervalIntegrable (fun r => (k + w) * (r ^ 2 * R' r ^ 2) + (V r * R r ^ 2 - φ r * (2 * R r))) volume a b ∧
    k * conR a b * (R b - x) ^ 2 + k * conL a b * (x - R a) ^ 2 + (b - a) * ((L 0 - L 2 - (|L 1| + L 2) ^ 2 / S - μ) * x ^ 2 - 2 * M 0 * x - ((|M 1| + M 2) ^ 2 / S + M 2 ^ 2 / μ)) ≤ ∫ r in a..b, (k + w) * (r ^ 2 * R' r ^ 2) + (V r * R r ^ 2 - φ r * (2 * R r)) := by
  obtain ⟨F, Fa, Fb, dF⟩ := C.prim; have := C.c; have := C.c'; have ab := C.ab
  --> F : ℝ → ℝ;  Fa : F a = 0;  Fb : F b = 0;  dF : ∀ (r : ℝ), HasDerivAt F (R r - x) r
  --> this✝ : Continuous R;  this : Continuous R';  ab : a < b
  have i : IntervalIntegrable (fun r => V r * R r ^ 2 - φ r * (2 * R r)) volume a b := ((l.int ab.le).mul_continuousOn (by fun_prop)).sub ((m.int ab.le).mul_continuousOn (by fun_prop))
  refine ⟨(Continuous.intervalIntegrable (by fun_prop) _ _).add i, ?_⟩
  --> ⊢ k * conR a b * (R b - x) ^ 2 + k * conL a b * (x - R a) ^ 2 + (b - a) * ((L 0 - L 2 - (|L 1| + L 2) ^ 2 / S - μ) * x ^ 2 - 2 * M 0 * x - ((|M 1| + M 2) ^ 2 / S + M 2 ^ 2 / μ)) ≤ ∫ (r : ℝ) in a..b, (k + w) * (r ^ 2 * R' r ^ 2) + (V r * R r ^ 2 - φ r * (2 * R r))
  have K := ftc_le (g := fun r => w * conV a b * (R r - x) ^ 2 + (V r * R r ^ 2 - φ r * (2 * R r))) ab.le (fun r _ => (((hasDerivAt_id' r).mul_const ((L 0 - L 2 - (|L 1| + L 2) ^ 2 / S - μ) * x ^ 2 - 2 * M 0 * x - ((|M 1| + M 2) ^ 2 / S + M 2 ^ 2 / μ))).fun_add ((dF r).mul_const (2 * L 0 * x - 2 * M 0))).fun_add (((((hasDerivAt_id' r).sub_const a).fun_mul ((hasDerivAt_id' r).sub_const b)).div_const (b - a)).mul_const (L 1 * x ^ 2 - 2 * M 1 * x))) ((Continuous.intervalIntegrable (by fun_prop) _ _).add i) (fun r h => by
    --> r : ℝ;  h : r ∈ Set.Ico a b
    --> ⊢ 1 * … + (R r - x) * (2 * L 0 * x - 2 * M 0) + (1 * (r - b) + (r - a) * 1) / (b - a) * (L 1 * x ^ 2 - 2 * M 1 * x) ≤ w * conV a b * (R r - x) ^ 2 + (V r * R r ^ 2 - φ r * (2 * R r))
    have a1 := amgm (l.osc h) S0 x (x - R r)
    --> a1 : 2 * (V r - L 0) * x * (x - R r) ≤ (|L 1| + L 2) ^ 2 / S * x ^ 2 + S * (x - R r) ^ 2
    have a2 := amgm (m.osc h) S0 1 (R r - x)
    --> a2 : 2 * (φ r - M 0) * 1 * (R r - x) ≤ (|M 1| + M 2) ^ 2 / S * 1 ^ 2 + S * (R r - x) ^ 2
    have a3 := amgm (m.2 r h) μ0 1 x
    --> a3 : 2 * (φ r - (M 0 + M 1 * tau a b r)) * 1 * x ≤ M 2 ^ 2 / μ * 1 ^ 2 + μ * x ^ 2
    have a4 := mul_le_mul_of_nonneg_right (abs_le.1 (l.2 r h)).1 (sq_nonneg x)
    --> a4 : -L 2 * x ^ 2 ≤ (V r - (L 0 + L 1 * tau a b r)) * x ^ 2
    have a5 := mul_le_mul_of_nonneg_right (abs_le.1 (l.osc h)).1 (sq_nonneg (R r - x))
    --> a5 : -(|L 1| + L 2) * (R r - x) ^ 2 ≤ (V r - L 0) * (R r - x) ^ 2
    unfold tau at a3 a4
    --> a3 : 2 * (φ r - (M 0 + M 1 * ((2 * r - a - b) / (b - a)))) * 1 * x ≤ M 2 ^ 2 / μ * 1 ^ 2 + μ * x ^ 2
    --> a4 : -L 2 * x ^ 2 ≤ (V r - (L 0 + L 1 * ((2 * r - a - b) / (b - a)))) * x ^ 2
    linear_combination a1 + a2 + a3 + a4 + a5 + (R r - x) ^ 2 * hS)
  rw [intervalIntegral.integral_add (Continuous.intervalIntegrable (by fun_prop) _ _) i, intervalIntegral.integral_const_mul] at K ⊢
  --> ⊢ … ≤ ((k + w) * ∫ (x : ℝ) in a..b, x ^ 2 * R' x ^ 2) + ∫ (x : ℝ) in a..b, V x * R x ^ 2 - φ x * (2 * R x)
  rw [Fa, Fb] at K
  linear_combination K + mul_le_mul_of_nonneg_left C.con hk + mul_le_mul_of_nonneg_left C.var hw
end
theorem chain (n) (d k p aR aL g b x y : ℕ → ℝ) (hR : ∀ c < n, 0 ≤ aR c ∧ 0 ≤ aL (c + 1) ∧ 0 < p c) (hn : aL n = 0) (h0 : 0 ≤ aL 0)
    (hk : ∀ c, k c = aR c * aL (c + 1) / (aR c + aL (c + 1) + 1 / 10 ^ 30))
    (hp : ∀ c, p c = d c + k c + if c = 0 then 0 else k (c - 1) - k (c - 1) ^ 2 / p (c - 1))
    (hg : ∀ c, g c = b c + if c = 0 then 0 else k (c - 1) / p (c - 1) * g (c - 1)) :
    0 ≤ ∑ c ∈ range n, (aR c * (y (c + 1) - x c) ^ 2 + aL c * (x c - y c) ^ 2 + d c * x c ^ 2 - 2 * b c * x c + g c ^ 2 / p c) := by
  suffices ∀ m ≤ n, ∀ X, (p m - d m - k m) * X ^ 2 - 2 * (g m - b m) * X ≤ ∑ c ∈ range m, (aR c * (y (c + 1) - x c) ^ 2 + aL c * (x c - y c) ^ 2 + d c * x c ^ 2 - 2 * b c * x c + g c ^ 2 / p c) + aL m * (X - y m) ^ 2 by
    --> this : ∀ m ≤ n, ∀ (X : ℝ), (p m - d m - k m) * X ^ 2 - 2 * (g m - b m) * X ≤ ∑ c ∈ range m, (aR c * (y (c + 1) - x c) ^ 2 + aL c * (x c - y c) ^ 2 + d c * x c ^ 2 - 2 * b c * x c + g c ^ 2 / p c) + aL m * (X - y m) ^ 2
    have := this n le_rfl 0; rw [hn] at this; /-> this : (p n - d n - k n) * 0 ^ 2 - 2 * (g n - b n) * 0 ≤ ∑ c ∈ range n, … + 0 * (0 - y n) ^ 2 -/ linarith
  intro m; induction m with
  --> ⊢ 0 ≤ n → ∀ (X : ℝ), (p 0 - d 0 - k 0) * X ^ 2 - 2 * (g 0 - b 0) * X ≤ ∑ c ∈ range 0, … + aL 0 * (X - y 0) ^ 2
  | zero => intro _ X; rw [hp, hg]; simp; /-> a✝ : 0 ≤ n;  X : ℝ  ⊢ 0 ≤ aL 0 * (X - y 0) ^ 2 -/ positivity
  | succ c ih =>
    --> c : ℕ
    --> ih : c ≤ n → ∀ (X : ℝ), (p c - d c - k c) * X ^ 2 - 2 * (g c - b c) * X ≤ ∑ c ∈ range c, (aR c * (y (c + 1) - x c) ^ 2 + aL c * (x c - y c) ^ 2 + d c * x c ^ 2 - 2 * b c * x c + g c ^ 2 / p c) + aL c * (X - y c) ^ 2
    --> ⊢ c + 1 ≤ n → ∀ (X : ℝ), (p (c + 1) - d (c + 1) - k (c + 1)) * X ^ 2 - 2 * (g (c + 1) - b (c + 1)) * X ≤ ∑ c ∈ range (c + 1), … + aL (c + 1) * (X - y (c + 1)) ^ 2
    intro h X; have ih := ih (by omega) (x c); obtain ⟨r, l, p0⟩ := hR c h
    --> h : c + 1 ≤ n;  X : ℝ
    --> ih : (p c - d c - k c) * x c ^ 2 - 2 * (g c - b c) * x c ≤ … + aL c * (x c - y c) ^ 2;  r : 0 ≤ aR c
    --> l : 0 ≤ aL (c + 1);  p0 : 0 < p c
    have A : k c * (X - x c) ^ 2 ≤ aR c * (y (c + 1) - x c) ^ 2 + aL (c + 1) * (X - y (c + 1)) ^ 2 := by
      rw [hk, div_mul_eq_mul_div, div_le_iff₀ (by positivity)]
      --> ⊢ aR c * aL (c + 1) * (X - x c) ^ 2 ≤ (aR c * (y (c + 1) - x c) ^ 2 + aL (c + 1) * (X - y (c + 1)) ^ 2) * (aR c + aL (c + 1) + 1 / 10 ^ 30)
      linarith [sq_nonneg (aR c * (y (c + 1) - x c) - aL (c + 1) * (X - y (c + 1))), mul_nonneg r (sq_nonneg (y (c + 1) - x c)), mul_nonneg l (sq_nonneg (X - y (c + 1)))]
    have B := amgm (le_refl |k c * X + g c|) p0 1 (x c); rw [sq_abs] at B
    --> B : 2 * (k c * X + g c) * 1 * x c ≤ (k c * X + g c) ^ 2 / p c * 1 ^ 2 + p c * x c ^ 2
    rw [sum_range_succ, hp (c + 1), hg (c + 1), if_neg (by omega), if_neg (by omega), Nat.add_sub_cancel]
    --> ⊢ (d (c + 1) + k (c + 1) + (k c - k c ^ 2 / p c) - d (c + 1) - k (c + 1)) * X ^ 2 - 2 * (b (c + 1) + k c / p c * g c - b (c + 1)) * X ≤ ∑ x_1 ∈ range c, (aR x_1 * (y (x_1 + 1) - x x_1) ^ 2 + aL x_1 * (x x_1 - y x_1) ^ 2 + d x_1 * x x_1 ^ 2 - 2 * b x_1 * x x_1 + g x_1 ^ 2 / p x_1) + … + aL (c + 1) * (X - y (c + 1)) ^ 2
    linear_combination ih + A + B
theorem wcs {J} {w : ℕ → ℝ} (h : ∀ i < J, 0 < w i) (h1 : ∑ i ∈ range J, w i ≤ 1) (s u : ℕ → ℝ) : (∑ i ∈ range J, u i * |s i|) ^ 2 ≤ ∑ i ∈ range J, u i ^ 2 / w i * s i ^ 2 := by
  have p (i) (hi : i ∈ range J) : 0 ≤ u i ^ 2 / w i * s i ^ 2 := by have := h i (mem_range.1 hi); /-> this : 0 < w i -/ positivity
  refine (sum_sq_le_sum_mul_sum_of_sq_le_mul (range J) (fun i hi => (h i (mem_range.1 hi)).le) p fun i hi => le_of_eq ?_).trans (mul_le_of_le_one_left (sum_nonneg p) h1)
  --> i : ℕ;  hi : i ∈ range J  ⊢ (u i * |s i|) ^ 2 = w i * (u i ^ 2 / w i * s i ^ 2)
  have := h i (mem_range.1 hi); rw [mul_pow, sq_abs]; /-> this : 0 < w i  ⊢ u i ^ 2 * s i ^ 2 = w i * (u i ^ 2 / w i * s i ^ 2) -/ field_simp
def qf (J : ℕ) (M : ℕ → ℕ → ℝ) (z : ℕ → ℝ) := ∑ i ∈ range J, ∑ j ∈ range J, M i j * (z i * z j)
theorem qf_add (J M N z) : qf J (fun i j => M i j + N i j) z = qf J M z + qf J N z := by simp only [qf, add_mul, sum_add_distrib]
theorem qf_diag (J) (d z : ℕ → ℝ) : qf J (fun i j => if i = j then d i else 0) z = ∑ i ∈ range J, d i * z i ^ 2 :=
  sum_congr rfl fun i h => by simp only [ite_mul, zero_mul, sum_ite_eq, if_pos h, sq]
theorem qf_sym (J M z) : qf J (fun i j => (M i j + M j i) / 2) z = qf J M z := by
  have : qf J (fun i j => M j i / 2) z = qf J (fun i j => M i j / 2) z := by unfold qf; rw [sum_comm]; /-> ⊢ ∑ y ∈ range J, ∑ x ∈ range J, (fun i j => M j i / 2) x y * (z x * z y) = ∑ i ∈ range J, ∑ j ∈ range J, (fun i j => M i j / 2) i j * (z i * z j) -/ sring
  simp only [add_div]; rw [qf_add, this, ← qf_add]; /-> ⊢ qf J (fun i j => M i j / 2 + M i j / 2) z = qf J M z -/ simp
theorem qf_conj (J n M) (G : ℕ → ℕ → ℝ) (s) : qf J (fun i j => ∑ a ∈ range n, G a i * ∑ b ∈ range n, M a b * G b j) s = qf n M fun a => ∑ i ∈ range J, G a i * s i := by
  unfold qf; simp only [sum_mul_sum]; simp only [mul_sum, sum_mul]
  --> ⊢ ∑ x ∈ range J, ∑ x_1 ∈ range J, ∑ x_2 ∈ range n, ∑ i ∈ range n, G x_2 x * (M x_2 i * G i x_1) * (s x * s x_1) = ∑ x ∈ range n, ∑ x_1 ∈ range n, ∑ x_2 ∈ range J, ∑ i ∈ range J, M x x_1 * (G x x_2 * s x_2 * (G x_1 i * s i))
  simp_rw [sum_comm (s := range J) (t := range n)]; /-> ⊢ ∑ x ∈ range n, ∑ y ∈ range n, ∑ x_1 ∈ range J, ∑ x_2 ∈ range J, G x x_1 * (M x y * G y x_2) * (s x_1 * s x_2) = … -/ sring
theorem lowrank {J G M} {z : ℕ → ℝ} {E : ℝ} (pd : ∀ s, qf J G s = 0 → ∀ i < J, s i = 0) (du : ∀ s, 2 * ∑ i ∈ range J, z i * s i ≤ E + qf J G s)
    (h : ∀ s, 0 ≤ qf J (fun i j => G i j + ∑ a ∈ range J, G a i * ∑ b ∈ range J, M a b * G b j) s) : 0 ≤ E + qf J M z := by
  let A : Matrix (Fin J) (Fin J) ℝ := fun i j => G i j
  let ex (v : Fin J → ℝ) (i : ℕ) := if h : i < J then v ⟨i, h⟩ else 0
  have e (v) (i) (h : i ∈ range J) : ∑ j ∈ range J, G i j * ex v j = A.mulVecLin v ⟨i, mem_range.1 h⟩ := by
    rw [sum_range]; simp [ex]; /-> ⊢ ∑ x, G i ↑x * v x = A.mulVec v ⟨i, ⋯⟩ -/ rfl
  have q (s) : qf J G s = ∑ i ∈ range J, (∑ j ∈ range J, G i j * s j) * s i := by simp only [qf, sum_mul]; /-> ⊢ ∑ i ∈ range J, ∑ j ∈ range J, G i j * (s i * s j) = ∑ x ∈ range J, ∑ i ∈ range J, G x i * s i * s x -/ sring
  obtain ⟨v, hv⟩ := (LinearMap.injective_iff_surjective (f := A.mulVecLin)).1 ((injective_iff_map_eq_zero _).2 fun v hv => funext fun i => by
    --> v : Fin J → ℝ;  hv : A.mulVecLin v = 0;  i : Fin J  ⊢ v i = 0 i
    simpa [ex] using pd (ex v) (by rw [q]; exact sum_eq_zero fun i h => by rw [e v i h, hv]; simp) i i.2) fun i => z i
  --> v : Fin J → ℝ;  hv : A.mulVecLin v = fun i => z ↑i
  have e (i) (h : i ∈ range J) : ∑ j ∈ range J, G i j * ex v j = z i := by rw [e v i h, hv]
  have h := h (ex v); rw [qf_add, qf_conj] at h
  --> h : 0 ≤ qf J G (ex v) + qf J M fun a => ∑ i ∈ range J, G a i * ex v i
  have a : qf J M (fun a => ∑ i ∈ range J, G a i * ex v i) = qf J M z := sum_congr rfl fun i hi => sum_congr rfl fun j hj => by simp only [e i hi, e j hj]
  have b : qf J G (ex v) = ∑ i ∈ range J, z i * ex v i := by rw [q]; /-> ⊢ ∑ i ∈ range J, (∑ j ∈ range J, G i j * ex v j) * ex v i = ∑ i ∈ range J, z i * ex v i -/ exact sum_congr rfl fun i h => by rw [e i h]
  linarith [du (ex v)]
end W
end
end

-- Module Two
def Two.Facts : Prop :=
  (∀ «A» : ℕ, «A» < (Numerics.«nC») → ((Numerics.«cT» «A») < (Numerics.«nTy»))) ∧
  (∀ «t» : ℕ, «t» < (Numerics.«nBd») → (((0 : ℝ) < (Numerics.«bT» «t»)) ∧ ((0 : ℝ) ≤ (Numerics.«bW» «t»)))) ∧
  (∀ «ty» : ℕ, «ty» < (Numerics.«nTy») → (∀ «t» : ℕ, «t» < (Numerics.«nBd») → (((0 … (the rest restates the numerics in Lean)
section
noncomputable section
namespace W
open QM Real Finset Numerics MeasureTheory
theorem gmom_eq {b : ℝ} (h : 0 < b) (k : ℕ) : ∫ r in Set.Ioi 0, r ^ (2 * k) * exp (-b * r ^ 2) = gmom k b := by
  have := _root_.integral_rpow_mul_exp_neg_mul_rpow (p := 2) (q := (2 * k : ℕ)) two_pos (by linarith [(2 * k).cast_nonneg (α := ℝ)]) h
  --> this : ∫ (x : ℝ) in Set.Ioi 0, x ^ ↑(2 * k) * rexp (-b * x ^ 2) = b ^ (-(↑(2 * k) + 1) / 2) * (1 / 2) * Gamma ((↑(2 * k) + 1) / 2)
  simp only [rpow_natCast, rpow_two] at this
  --> this : ∫ (x : ℝ) in Set.Ioi 0, x ^ (2 * k) * rexp (-b * x ^ 2) = …
  rw [this]; clear this
  --> ⊢ b ^ (-(↑(2 * k) + 1) / 2) * (1 / 2) * Gamma ((↑(2 * k) + 1) / 2) = gmom k b
  induction k with
  | zero =>
    --> ⊢ b ^ (-(↑(2 * 0) + 1) / 2) * (1 / 2) * Gamma ((↑(2 * 0) + 1) / 2) = gmom 0 b
    rw [gmom]; simp only [mul_zero, Nat.cast_zero, zero_add, if_true, Gamma_one_half_eq]
    --> ⊢ b ^ (-1 / 2) * (1 / 2) * √π = √π / √b / 2
    rw [neg_div, rpow_neg h.le, ← sqrt_eq_rpow]; /-> ⊢ (√b)⁻¹ * (1 / 2) * √π = √π / √b / 2 -/ ring
  | succ k ih =>
    --> ih : b ^ (-(↑(2 * k) + 1) / 2) * (1 / 2) * Gamma ((↑(2 * k) + 1) / 2) = gmom k b
    --> ⊢ b ^ (-(↑(2 * (k + 1)) + 1) / 2) * (1 / 2) * Gamma ((↑(2 * (k + 1)) + 1) / 2) = gmom (k + 1) b
    rw [gmom, if_neg (by omega), Nat.add_sub_cancel, ← ih]; push_cast
    --> ⊢ b ^ (-(2 * (↑k + 1) + 1) / 2) * (1 / 2) * Gamma ((2 * (↑k + 1) + 1) / 2) = b ^ (-(2 * ↑k + 1) / 2) * (1 / 2) * Gamma ((2 * ↑k + 1) / 2) * (2 * (↑k + 1) - 1) / (2 * b)
    rw [show (2 * ((k : ℝ) + 1) + 1) / 2 = (2 * k + 1) / 2 + 1 by ring, show -(2 * ((k : ℝ) + 1) + 1) / 2 = -(2 * k + 1) / 2 - 1 by ring, Gamma_add_one (by positivity), rpow_sub_one h.ne']
    --> ⊢ b ^ (-(2 * ↑k + 1) / 2) / b * (1 / 2) * ((2 * ↑k + 1) / 2 * Gamma ((2 * ↑k + 1) / 2)) = …
    ring
theorem _root_.QM.Rapid.mul {f g : Space → ℝ} (a : Rapid f) (b : Slow g) : Rapid fun x => f x * g x := a.mul_slow b
def gsc (n : ℕ) (c b : ℕ → ℝ) (s : ℝ) (l : ℕ) := gs n (fun a => c a * cvC (b a) s l) fun a => cvB (b a) s
theorem hi_conv {n c b l f} {s : ℝ} (hb : ∀ a < n, 0 ≤ b a) (hs : 0 < s) (h : HH l f) (A x) :
    HI (fun z => gs n c b ‖z - A‖ * f (z - A) * ga s x z) (gsc n c b s l ‖x - A‖ * f (x - A)) := by
  refine (HI.sum (range n) fun a ha => HI.mul ⟨?_, gconv (a := b a) (b := s) (by linarith [hb a (mem_range.1 ha)]) A x h⟩ (c a)).c (fun z => ?_) ?_
  --> a : ℕ;  ha : a ∈ range n  ⊢ Integrable (fun z => ga (b a) A z * f (z - A) * ga s x z) volume
  · exact ((rap_ga hs x).slow_mul ((slow_ga (hb a (mem_range.1 ha)) A).mul (slow_hh h A))).integrable
  --> z : Space
  --> ⊢ ∑ i ∈ range n, c i * (ga (b i) A z * f (z - A) * ga s x z) = gs n c b ‖z - A‖ * f (z - A) * ga s x z
  · simp only [gs_ga, sum_mul]; /-> ⊢ … = ∑ i ∈ range n, c i * ga (b i) A z * f (z - A) * ga s x z -/ sring
  --> ⊢ ∑ i ∈ range n, c i * (gvol (b i + s) * (s / (b i + s)) ^ l * (ga (b i * s / (b i + s)) A x * f (x - A))) = gsc n c b s l ‖x - A‖ * f (x - A)
  · simp only [gsc, gs_ga, sum_mul, cvC, cvB]; /-> ⊢ … = ∑ i ∈ range n, c i * (gvol (b i + s) * (s / (b i + s)) ^ l) * ga (b i * s / (b i + s)) A x * f (x - A) -/ sring
theorem hh1 : HH 0 fun _ => 1 := ⟨contDiff_const, by simp [pd], by unfold pd; /-> ⊢ ∀ (x : Space), ∑ k, (fderiv ℝ (fun x => (fderiv ℝ (fun x => 1) x) (unit k)) x) (unit k) = 0 -/ simp⟩
theorem hi_conv0 {n c b} {s : ℝ} (hb : ∀ a < n, 0 ≤ b a) (hs : 0 < s) (A x) :
    HI (fun z => gs n c b ‖z - A‖ * ga s x z) (gsc n c b s 0 ‖x - A‖) := by simpa using hi_conv (c := c) hb hs hh1 A x
def Pw (ty t : ℕ) (r : ℝ) : ℝ := ∑ k ∈ range 3, pC ty t k * r ^ (8 * k)
def An (A : Space) (u : Space → ℝ) (l : ℕ) (κ : ℝ) := ∀ b > 0, ∀ k, HI (fun z => ga b A z * ‖z - A‖ ^ (8 * k) * u z) (κ * gmom (l + 1 + 4 * k) b)
theorem an1 (A) : An A (fun _ => 1) 0 (4 * π) := fun b hb k => by
  --> ⊢ HI (fun z => ga b A z * ‖z - A‖ ^ (8 * k) * (fun x => 1) z) (4 * π * gmom (0 + 1 + 4 * k) b)
  refine ⟨by have := rap_ga hb A; have := slow_n A (8 * k); fun_prop, (int_rad A fun r => exp (-b * r ^ 2) * r ^ (8 * k) * 1).trans ?_⟩
  --> ⊢ 4 * π * ∫ (r : ℝ) in Set.Ioi 0, r ^ 2 * (rexp (-b * r ^ 2) * r ^ (8 * k) * 1) = 4 * π * gmom (0 + 1 + 4 * k) b
  rw [← gmom_eq hb]; congr 2; ext r; /-> r : ℝ  ⊢ r ^ 2 * (rexp (-b * r ^ 2) * r ^ (8 * k) * 1) = r ^ (2 * (0 + 1 + 4 * k)) * rexp (-b * r ^ 2) -/ ring
theorem an2 (A) {a c : I2} (ha : OK a) (hc : OK c) : An A (fun z => Yh a (z - A) * Yh c (z - A)) a.1 (if a = c then 1 else 0) := fun b hb k => by
  --> ⊢ HI (fun z => ga b A z * ‖z - A‖ ^ (8 * k) * (fun z => Yh a (z - A) * Yh c (z - A)) z) ((if a = c then 1 else 0) * gmom (a.fst + 1 + 4 * k) b)
  have I (A) : Integrable fun z => ga b A z * ‖z - A‖ ^ (8 * k) * (Yh a (z - A) * Yh c (z - A)) :=
    (((rap_ga hb A).mul (slow_n A _)).mul ((slow_hh (hY ha) A).mul (slow_hh (hY hc) A))).integrable
  refine ⟨I A, ?_⟩
  --> ⊢ ∫ (z : Space), … z = (if a = c then 1 else 0) * gmom (a.fst + 1 + 4 * k) b
  have e (z) : timesHarmonic (fun r => r ^ a.1 * exp (-b * r ^ 2)) a.1 (a.2 - a.1) z * timesHarmonic (fun r => r ^ c.1 * r ^ (8 * k)) c.1 (c.2 - c.1) z = exp (-b * ‖z‖ ^ 2) * ‖z‖ ^ (8 * k) * (Yh a z * Yh c z) := by
    rw [timesHarmonic_pow_mul (okI ha), timesHarmonic_pow_mul (okI hc)]; unfold Yh; /-> ⊢ rexp (-b * ‖z‖ ^ 2) * solidHarmonic a.fst (↑a.snd - ↑a.fst) z * (‖z‖ ^ (8 * k) * solidHarmonic c.fst (↑c.snd - ↑c.fst) z) = rexp (-b * ‖z‖ ^ 2) * ‖z‖ ^ (8 * k) * (solidHarmonic a.fst (↑a.snd - ↑a.fst) z * solidHarmonic c.fst (↑c.snd - ↑c.fst) z) -/ ring
  simp only [ga, ← e]
  --> ⊢ ∫ (z : Space), timesHarmonic (fun r => r ^ a.fst * rexp (-b * r ^ 2)) a.fst (↑a.snd - ↑a.fst) (z - A) * timesHarmonic (fun r => r ^ c.fst * r ^ (8 * k)) c.fst (↑c.snd - ↑c.fst) (z - A) = …
  rw [integral_sub_right_eq_self (fun z => timesHarmonic _ _ _ z * timesHarmonic _ _ _ z), integral_timesHarmonic_mul_timesHarmonic (okI ha) (okI hc) (by simpa only [e, ga, sub_zero] using I 0)]
  --> ⊢ (if a.fst = c.fst ∧ ↑a.snd - ↑a.fst = ↑c.snd - ↑c.fst then ∫ (r : ℝ) in Set.Ioi 0, r ^ 2 * (r ^ a.fst * rexp (-b * r ^ 2) * (r ^ c.fst * r ^ (8 * k))) else 0) = …
  simp only [eqI]; split_ifs with h
  --> h : a = c  ⊢ … = 1 * gmom (a.fst + 1 + 4 * k) b
  · subst h; rw [← gmom_eq hb, one_mul]; congr 1; ext r; /-> hc : OK a;  I : ∀ (A : Space), Integrable (fun z => ga b A z * ‖z - A‖ ^ (8 * k) * (Yh a (z - A) * Yh a (z - A))) volume;  e : ∀ (z : Space), … * timesHarmonic (fun r => r ^ a.fst * r ^ (8 * k)) a.fst (↑a.snd - ↑a.fst) z = rexp (-b * ‖z‖ ^ 2) * ‖z‖ ^ (8 * k) * (Yh a z * Yh a z);  r : ℝ  ⊢ r ^ 2 * (r ^ a.fst * rexp (-b * r ^ 2) * (r ^ a.fst * r ^ (8 * k))) = r ^ (2 * (a.fst + 1 + 4 * k)) * rexp (-b * r ^ 2) -/ ring
  --> h : ¬a = c  ⊢ 0 = 0 * gmom (a.fst + 1 + 4 * k) b
  · simp
theorem An.hi {A u l κ} (h : An A u l κ) (ty t : ℕ) {n b e} (c d) (hb : ∀ a < n, 0 < b a) (he : ∀ a < n, 0 < e a) :
    HI (fun z => gs n c b ‖z - A‖ * (gs n d e ‖z - A‖ * (Pw ty t ‖z - A‖ * u z))) (κ * ∑ i ∈ range n, c i * ∑ j ∈ range n, d j * ∑ k ∈ range 3, pC ty t k * gmom (l + 1 + 4 * k) (b i + e j)) := by
  refine (HI.sum (range n) fun i hi => (HI.sum (range n) fun j hj => (HI.sum (range 3) fun k _ =>
    (h _ (add_pos (hb i (mem_range.1 hi)) (he j (mem_range.1 hj))) k).mul (pC ty t k)).mul (d j)).mul (c i)).c (fun z => ?_) ?_
  --> z : Space
  --> ⊢ ∑ i ∈ range n, c i * ∑ i_1 ∈ range n, d i_1 * ∑ i_2 ∈ range 3, pC ty t i_2 * (ga (b i + e i_1) A z * ‖z - A‖ ^ (8 * i_2) * u z) = …
  · simp only [gs, Pw, sum_mul]; simp only [mul_sum, ga, neg_add, add_mul, exp_add]; /-> ⊢ ∑ x ∈ range n, ∑ x_1 ∈ range n, ∑ i ∈ range 3, c x * (d x_1 * (pC ty t i * (rexp (-b x * ‖z - A‖ ^ 2) * rexp (-e x_1 * ‖z - A‖ ^ 2) * ‖z - A‖ ^ (8 * i) * u z))) = ∑ x ∈ range n, ∑ x_1 ∈ range n, ∑ i ∈ range 3, c x * rexp (-b x * ‖z - A‖ ^ 2) * (d x_1 * rexp (-e x_1 * ‖z - A‖ ^ 2) * (pC ty t i * ‖z - A‖ ^ (8 * i) * u z)) -/ sring
  --> ⊢ ∑ i ∈ range n, c i * ∑ i_1 ∈ range n, d i_1 * ∑ i_2 ∈ range 3, pC ty t i_2 * (κ * gmom (l + 1 + 4 * i_2) (b i + e i_1)) = κ * …
  · simp only [mul_sum]; /-> ⊢ ∑ x ∈ range n, ∑ x_1 ∈ range n, ∑ i ∈ range 3, c x * (d x_1 * (pC ty t i * (κ * gmom (l + 1 + 4 * i) (b x + e x_1)))) = ∑ x ∈ range n, ∑ x_1 ∈ range n, ∑ i ∈ range 3, κ * (c x * (d x_1 * (pC ty t i * gmom (l + 1 + 4 * i) (b x + e x_1)))) -/ sring
theorem band_pt (s : Finset ℕ) (hi : Prop) [Decidable hi] (f F m P : ℕ → ℝ) (G D y : ℝ) (hP : ∀ A ∈ s, 0 < P A) (hπ : ∑ A ∈ s, 1 / P A ≤ 1)
    (hm : ∀ A ∈ s, (if hi then 1 / P A else 0) ≤ m A) (h0 : 0 ≤ D) (hD : D ≤ G ^ 2) :
    ∑ A ∈ s, (y ^ 2 * (2 * (f A * G) - f A * (if hi then f A * P A else ∑ B ∈ s, f B) - m A * D) + (2 * y * (F A * (G - if hi then f A * P A else ∑ B ∈ s, f B)) - F A * (F A * P A))) ≤
      y ^ 2 * (G * G - (if hi then 1 else 0) * D) := by
  have k (A) (hA : A ∈ s) (w : ℝ) : 2 * y * (F A * w) - F A * (F A * P A) ≤ 1 / P A * (y ^ 2 * w ^ 2) := by
    rw [one_div_mul_eq_div, le_div_iff₀ (hP A hA)]; /-> ⊢ (2 * y * (F A * w) - F A * (F A * P A)) * P A ≤ y ^ 2 * w ^ 2 -/ nlinarith [sq_nonneg (y * w - F A * P A)]
  by_cases h : hi <;> simp only [h, if_true, if_false] at hm ⊢
  --> h : hi;  hm : ∀ A ∈ s, 1 / P A ≤ m A
  --> ⊢ ∑ x ∈ s, (y ^ 2 * (2 * (f x * G) - f x * (f x * P x) - m x * D) + (2 * y * (F x * (G - f x * P x)) - F x * (F x * P x))) ≤ y ^ 2 * (G * G - 1 * D)
  · refine (sum_le_sum (g := fun A => 1 / P A * (y ^ 2 * (G ^ 2 - D))) fun A hA => ?_).trans ?_
    --> A : ℕ;  hA : A ∈ s
    --> ⊢ y ^ 2 * (2 * (f A * G) - f A * (f A * P A) - m A * D) + (2 * y * (F A * (G - f A * P A)) - F A * (F A * P A)) ≤ 1 / P A * (y ^ 2 * (G ^ 2 - D))
    · have e : 1 / P A * (y ^ 2 * (G - f A * P A) ^ 2) = y ^ 2 * (1 / P A * G ^ 2 - 2 * f A * G + f A ^ 2 * P A) := by have := hP A hA; field_simp; /-> this : 0 < P A  ⊢ y ^ 2 * (G - P A * f A) ^ 2 = y ^ 2 * (G * (G - P A * f A * 2) + P A ^ 2 * f A ^ 2) -/ ring
      linarith [k A hA (G - f A * P A), mul_le_mul_of_nonneg_right (hm A hA) (mul_nonneg (sq_nonneg y) h0)]
    --> ⊢ ∑ i ∈ s, 1 / P i * (y ^ 2 * (G ^ 2 - D)) ≤ y ^ 2 * (G * G - 1 * D)
    · rw [← sum_mul]; /-> ⊢ (∑ i ∈ s, 1 / P i) * (y ^ 2 * (G ^ 2 - D)) ≤ y ^ 2 * (G * G - 1 * D) -/ linarith [mul_le_mul_of_nonneg_right hπ (mul_nonneg (sq_nonneg y) (sub_nonneg.2 hD))]
  --> h : ¬hi;  hm : ∀ A ∈ s, 0 ≤ m A
  --> ⊢ ∑ x ∈ s, (y ^ 2 * (2 * (f x * G) - f x * ∑ B ∈ s, f B - m x * D) + (2 * y * (F x * (G - ∑ B ∈ s, f B)) - F x * (F x * P x))) ≤ y ^ 2 * (G * G - 0 * D)
  · obtain ⟨c, hc⟩ : ∃ c, ∑ B ∈ s, f B = c := ⟨_, rfl⟩
    rw [hc]
    --> ⊢ ∑ x ∈ s, (y ^ 2 * (2 * (f x * G) - f x * c - m x * D) + (2 * y * (F x * (G - c)) - F x * (F x * P x))) ≤ y ^ 2 * (G * G - 0 * D)
    refine (sum_le_sum (g := fun A => 1 / P A * (y ^ 2 * (G - c) ^ 2) + f A * (y ^ 2 * (2 * G - c))) fun A hA => ?_).trans ?_
    --> A : ℕ;  hA : A ∈ s
    --> ⊢ y ^ 2 * (2 * (f A * G) - f A * c - m A * D) + (2 * y * (F A * (G - c)) - F A * (F A * P A)) ≤ 1 / P A * (y ^ 2 * (G - c) ^ 2) + f A * (y ^ 2 * (2 * G - c))
    · linarith [k A hA (G - c), mul_le_mul_of_nonneg_right (hm A hA) (mul_nonneg (sq_nonneg y) h0)]
    --> ⊢ ∑ i ∈ s, (1 / P i * (y ^ 2 * (G - c) ^ 2) + f i * (y ^ 2 * (2 * G - c))) ≤ y ^ 2 * (G * G - 0 * D)
    · rw [sum_add_distrib, ← sum_mul, ← sum_mul, hc]; /-> ⊢ (∑ i ∈ s, 1 / P i) * (y ^ 2 * (G - c) ^ 2) + c * (y ^ 2 * (2 * G - c)) ≤ y ^ 2 * (G * G - 0 * D) -/ linarith [mul_le_mul_of_nonneg_right hπ (mul_nonneg (sq_nonneg y) (sq_nonneg (G - c)))]
def cP (A : ℕ) : Space := pt (cX A)
def fH (t A : ℕ) (z : Space) : ℝ := gs (aN (cT A) t) (aC (cT A) t) (aB (cT A) t) ‖z - cP A‖
def cH (t A : ℕ) (z : Space) : ℝ := if t < nHi then fH t A z * Pw (cT A) t ‖z - cP A‖ else ∑ B ∈ range nC, fH t B z
def sgF (t A : ℕ) (a : I2) (j : ℕ) (z : Space) : ℝ := gs (fN (cT A) t) (fC (cT A) a.1 j t) (fB (cT A) a.1 t) ‖z - cP A‖ * Yh a (z - cP A)
def gmT (ty L j t : ℕ) := gsc (fN ty t) (fC ty L j t) (fB ty L t) (2 * bT t) L
def gam (ty j L : ℕ) (r : ℝ) : ℝ := r ^ L * ∑ t ∈ range nBd, bO t * gmT ty L j t r
def VhT (ty t : ℕ) (r : ℝ) : ℝ := gsc (aN ty t) (aC ty t) (aB ty t) (2 * bT t) 0 r + (-1 / 2) * gsc (mN ty t) (mC ty t) (mB ty t) (4 * bT t) 0 r
def Vh (ty : ℕ) (r : ℝ) : ℝ := ∑ t ∈ range nBd, bO t * VhT ty t r
def ccF (A : ℕ) (a : I2) (j : ℕ) : ℝ := ∑ t ∈ range nBd, bO t * ∫ z, sgF t A a j z * cH t A z
structure TwoH : Prop where
  p : ∀ t < nBd, ∀ z, ∑ A ∈ range nC, 1 / Pw (cT A) t ‖z - cP A‖ ≤ 1
  m : ∀ ty < nTy, ∀ t < nBd, ∀ r ≥ 0, (if t < nHi then 1 / Pw ty t r else 0) ≤ gs (mN ty t) (mC ty t) (mB ty t) r
  k : ∀ r > 0, gs nBd bW bT r ≤ 1 / r
theorem ga_sq (t : ℝ) (x z) : ga (4 * t) x z = ga (2 * t) x z ^ 2 := by simp only [ga, ← exp_nat_mul]; congr 1; push_cast; /-> ⊢ -(4 * t) * ‖z - x‖ ^ 2 = 2 * (-(2 * t) * ‖z - x‖ ^ 2) -/ ring
variable (F : Two.Facts)
include F
theorem Pw_pos {ty t} (h : ty < nTy) (ht : t < nBd) {r : ℝ} (hr : 0 ≤ r) : 0 < Pw ty t r := by
  obtain ⟨a, b, c, _⟩ := F.2.2.1 ty h t ht
  --> a : 0 < pC ty t 0;  b : 0 ≤ pC ty t 1;  c : 0 ≤ pC ty t 2
  --> right✝ : (∀ a < aN ty t, 0 < aB ty t a) ∧ (∀ a < mN ty t, 0 ≤ mB ty t a) ∧ ∀ L < tN ty, ∀ a < fN ty t, 0 < fB ty L t a
  simp only [Pw, sum_range_succ, range_zero, sum_empty, mul_zero, pow_zero]; /-> ⊢ 0 < 0 + pC ty t 0 * 1 + pC ty t 1 * r ^ (8 * 1) + pC ty t 2 * r ^ (8 * 2) -/ positivity
def bandV (x : Config 68) (w : ℝ) (y : I2 → ℕ → ℝ) (t A : ℕ) : ℝ :=
  w ^ 2 * (∑ i, VhT (cT A) t ‖x i - cP A‖) - w ^ 2 / 2 * eBd A t + ∑ a ∈ LM (tN (cT A)), ∑ j ∈ range (tK (cT A)),
    (w * y a j * (∑ i, gmT (cT A) a.1 j t ‖x i - cP A‖ * Yh a (x i - cP A) - ∫ z, sgF t A a j z * cH t A z) - ∑ k ∈ range (tK (cT A)), y a j * y a k / 2 * fM (cT A) a.1 t j k)
theorem band_hi (x : Config 68) (w : ℝ) (y : I2 → ℕ → ℝ) {t A} (ht : t < nBd) (hA : A < nC) :
    let G z := ∑ i, ga (2 * bT t) (x i) z
    let FF z := ∑ a ∈ LM (tN (cT A)), ∑ j ∈ range (tK (cT A)), y a j * sgF t A a j z
    HI (fun z => w ^ 2 * (2 * (fH t A z * G z) - fH t A z * cH t A z - gs (mN (cT A) t) (mC (cT A) t) (mB (cT A) t) ‖z - cP A‖ * ∑ i, ga (4 * bT t) (x i) z) +
      (2 * w * (FF z * (G z - cH t A z)) - FF z * (FF z * Pw (cT A) t ‖z - cP A‖))) (2 * bandV x w y t A) := by
  intro G FF
  --> G FF : Space → ℝ
  --> ⊢ HI (fun z => w ^ 2 * (2 * (fH t A z * G z) - fH t A z * cH t A z - gs (mN (cT A) t) (mC (cT A) t) (mB (cT A) t) ‖z - cP A‖ * ∑ i, ga (4 * bT t) (x i) z) + (2 * w * (FF z * (G z - cH t A z)) - FF z * (FF z * Pw (cT A) t ‖z - cP A‖))) (2 * bandV x w y t A)
  have t0 := (F.2.1 t ht).1
  --> t0 : 0 < bT t
  obtain ⟨-, -, -, ha, hm, hf⟩ := F.2.2.1 _ (F.1 A hA) t ht
  --> ha : ∀ a < aN (cT A) t, 0 < aB (cT A) t a;  hm : ∀ a < mN (cT A) t, 0 ≤ mB (cT A) t a
  --> hf : ∀ L < tN (cT A), ∀ a < fN (cT A) t, 0 < fB (cT A) L t a
  have hB (B) (hB : B ∈ range nC) := (F.2.2.1 _ (F.1 B (mem_range.1 hB)) t ht).2.2.2.1
  --> hB : ∀ B ∈ range nC, ∀ a < aN (cT B) t, 0 < aB (cT B) t a
  have h1 : HI (fun z => fH t A z * G z) _ := (HI.sum univ fun i _ => hi_conv0 (c := aC (cT A) t) (s := 2 * bT t) (fun a h => (ha a h).le) (by linarith) (cP A) (x i)).c (fun z => (mul_sum ..).symm) rfl
  --> h1 : HI (fun z => fH t A z * G z) (∑ i, gsc (aN (cT A) t) (aC (cT A) t) (aB (cT A) t) (2 * bT t) 0 ‖x i - cP A‖)
  have h3 := (HI.sum univ fun i _ => hi_conv0 (c := mC (cT A) t) (s := 4 * bT t) hm (by linarith) (cP A) (x i)).c (fun z => (mul_sum ..).symm) rfl
  --> h3 : HI (fun z => gs (mN (cT A) t) (mC (cT A) t) (mB (cT A) t) ‖z - cP A‖ * ∑ i, ga (4 * bT t) (x i) z) (∑ i, gsc (mN (cT A) t) (mC (cT A) t) (mB (cT A) t) (4 * bT t) 0 ‖x i - cP A‖)
  have h2 : HI (fun z => fH t A z * cH t A z) (eBd A t) := by
    unfold cH eBd; split_ifs
    --> h✝ : t < nHi  ⊢ HI (fun z => fH t A z * (fH t A z * Pw (cT A) t ‖z - cP A‖)) (eHi (cT A) t)
    · exact ((an1 (cP A)).hi (cT A) t (aC (cT A) t) (aC (cT A) t) ha ha).c (fun z => by simp [fH]) rfl
    --> h✝ : ¬t < nHi  ⊢ HI (fun z => fH t A z * ∑ B ∈ range nC, fH t B z) (eLo A t)
    · refine (HI.sum (range nC) fun B h => HI.sum (range (aN (cT A) t)) fun i hi => (HI.sum (range (aN (cT B) t)) fun j hj =>
        HI.mul ⟨?_, ga_ov (A := cP A) (B := cP B) (add_pos (ha i (mem_range.1 hi)) (hB B h j (mem_range.1 hj)))⟩ (aC (cT B) t j)).mul (aC (cT A) t i)).c (fun z => ?_) ?_
      --> B : ℕ;  h : B ∈ range nC;  i : ℕ;  hi : i ∈ range (aN (cT A) t);  j : ℕ;  hj : j ∈ range (aN (cT B) t)
      --> ⊢ Integrable (fun z => ga (aB (cT A) t i) (cP A) z * ga (aB (cT B) t j) (cP B) z) volume
      · exact ((rap_ga (ha i (mem_range.1 hi)) _).mul (slow_ga (hB B h j (mem_range.1 hj)).le _)).integrable
      --> z : Space
      --> ⊢ ∑ i ∈ range nC, ∑ i_1 ∈ range (aN (cT A) t), aC (cT A) t i_1 * ∑ i_2 ∈ range (aN (cT i) t), aC (cT i) t i_2 * (ga (aB (cT A) t i_1) (cP A) z * ga (aB (cT i) t i_2) (cP i) z) = fH t A z * ∑ B ∈ range nC, fH t B z
      · rw [mul_sum]; simp only [fH, gs_ga, sum_mul]; simp only [mul_sum]; /-> ⊢ ∑ x ∈ range nC, ∑ x_1 ∈ range (aN (cT A) t), ∑ i ∈ range (aN (cT x) t), aC (cT A) t x_1 * (aC (cT x) t i * (ga (aB (cT A) t x_1) (cP A) z * ga (aB (cT x) t i) (cP x) z)) = ∑ x ∈ range nC, ∑ x_1 ∈ range (aN (cT A) t), ∑ i ∈ range (aN (cT x) t), aC (cT A) t x_1 * ga (aB (cT A) t x_1) (cP A) z * (aC (cT x) t i * ga (aB (cT x) t i) (cP x) z) -/ sring
      --> ⊢ ∑ i ∈ range nC, ∑ i_1 ∈ range (aN (cT A) t), aC (cT A) t i_1 * ∑ i_2 ∈ range (aN (cT i) t), aC (cT i) t i_2 * (rexp (-(aB (cT A) t i_1 * aB (cT i) t i_2 / (aB (cT A) t i_1 + aB (cT i) t i_2)) * ‖cP A - cP i‖ ^ 2) * gvol (aB (cT A) t i_1 + aB (cT i) t i_2)) = eLo A t
      · simp only [cP, dsq]; /-> ⊢ ∑ x ∈ range nC, ∑ x_1 ∈ range (aN (cT A) t), aC (cT A) t x_1 * ∑ x_2 ∈ range (aN (cT x) t), aC (cT x) t x_2 * (rexp (-(aB (cT A) t x_1 * aB (cT x) t x_2 / (aB (cT A) t x_1 + aB (cT x) t x_2)) * ((cX A 0 - cX x 0) ^ 2 + (cX A 1 - cX x 1) ^ 2 + (cX A 2 - cX x 2) ^ 2)) * gvol (aB (cT A) t x_1 + aB (cT x) t x_2)) = eLo A t -/ rfl
  have sc : Slow (cH t A) := by
    unfold cH; split_ifs
    --> h✝ : t < nHi  ⊢ Slow fun z => fH t A z * Pw (cT A) t ‖z - cP A‖
    · exact ((rap_gs ha _).mul (by unfold Pw; fun_prop)).slow
    --> h✝ : ¬t < nHi  ⊢ Slow fun z => ∑ B ∈ range nC, fH t B z
    · exact (Rapid.sum _ fun B h => rap_gs (hB B h) _).slow
  have h4 : HI (fun z => FF z * (G z - cH t A z)) (∑ a ∈ LM (tN (cT A)), ∑ j ∈ range (tK (cT A)), y a j * (∑ i, gmT (cT A) a.1 j t ‖x i - cP A‖ * Yh a (x i - cP A) - ∫ z, sgF t A a j z * cH t A z)) := by
    refine (HI.sum _ fun a h => HI.sum _ fun j _ => (HI.sub (g := fun z => sgF t A a j z * cH t A z) (HI.sum univ fun i _ => hi_conv (c := fC (cT A) a.1 j t) (s := 2 * bT t) (fun b hb => (hf a.1 (mLM.1 h).1 b hb).le) (by linarith) (hY (okLM h)) (cP A) (x i))
      ⟨(((rap_gs (hf a.1 (mLM.1 h).1) _).mul (slow_hh (hY (okLM h)) _)).mul sc).integrable, rfl⟩).mul (y a j)).c (fun z => ?_) rfl
    --> z : Space
    --> ⊢ ∑ i ∈ LM (tN (cT A)), ∑ i_1 ∈ range (tK (cT A)), y i i_1 * (∑ i_2, gs (fN (cT A) t) (fC (cT A) i.fst i_1 t) (fB (cT A) i.fst t) ‖z - cP A‖ * Yh i (z - cP A) * ga (2 * bT t) (x i_2) z - sgF t A i i_1 z * cH t A z) = FF z * (G z - cH t A z)
    simp only [FF, G, sum_mul, sgF, ← mul_sum]; sring
  have h5 : HI (fun z => FF z * (FF z * Pw (cT A) t ‖z - cP A‖)) (∑ a ∈ LM (tN (cT A)), ∑ j ∈ range (tK (cT A)), 2 * ∑ k ∈ range (tK (cT A)), y a j * y a k / 2 * fM (cT A) a.1 t j k) := by
    simp only [FF, sum_mul]; refine HI.sum _ fun a h => HI.sum _ fun j _ => ?_
    --> a : I2;  h : a ∈ LM (tN (cT A));  j : ℕ;  x✝ : j ∈ range (tK (cT A))
    --> ⊢ HI (fun z => y a j * sgF t A a j z * ∑ x ∈ LM (tN (cT A)), ∑ i ∈ range (tK (cT A)), y x i * sgF t A x i z * Pw (cT A) t ‖z - cP A‖) (2 * …)
    refine (HI.sum (LM (tN (cT A))) fun c hc => HI.sum (range (tK (cT A))) fun k _ => ((an2 (cP A) (okLM h) (okLM hc)).hi (cT A) t (fC (cT A) a.1 j t) (fC (cT A) c.1 k t) (hf a.1 (mLM.1 h).1) (hf c.1 (mLM.1 hc).1)).mul (y a j * y c k)).c (fun z => ?_) ?_
    --> z : Space
    --> ⊢ ∑ i ∈ LM (tN (cT A)), ∑ i_1 ∈ range (tK (cT A)), y a j * y i i_1 * (gs (fN (cT A) t) (fC (cT A) a.fst j t) (fB (cT A) a.fst t) ‖z - cP A‖ * (gs (fN (cT A) t) (fC (cT A) i.fst i_1 t) (fB (cT A) i.fst t) ‖z - cP A‖ * (Pw (cT A) t ‖z - cP A‖ * (Yh a (z - cP A) * Yh i (z - cP A))))) = …
    · simp only [mul_sum, sgF]; /-> ⊢ … = ∑ x ∈ LM (tN (cT A)), ∑ i ∈ range (tK (cT A)), y a j * (gs (fN (cT A) t) (fC (cT A) a.fst j t) (fB (cT A) a.fst t) ‖z - cP A‖ * Yh a (z - cP A)) * (y x i * (gs (fN (cT A) t) (fC (cT A) x.fst i t) (fB (cT A) x.fst t) ‖z - cP A‖ * Yh x (z - cP A)) * Pw (cT A) t ‖z - cP A‖) -/ sring
    --> ⊢ ∑ i ∈ LM (tN (cT A)), ∑ i_1 ∈ range (tK (cT A)), y a j * y i i_1 * ((if a = i then 1 else 0) * ∑ i_2 ∈ range (fN (cT A) t), fC (cT A) a.fst j t i_2 * ∑ j ∈ range (fN (cT A) t), fC (cT A) i.fst i_1 t j * ∑ k ∈ range 3, pC (cT A) t k * gmom (a.fst + 1 + 4 * k) (fB (cT A) a.fst t i_2 + fB (cT A) i.fst t j)) = 2 * …
    · rw [sum_eq_single_of_mem a h fun c _ hc => by simp [hc.symm], mul_sum]
      --> ⊢ ∑ i ∈ range (tK (cT A)), y a j * y a i * ((if a = a then 1 else 0) * ∑ i_1 ∈ range (fN (cT A) t), fC (cT A) a.fst j t i_1 * ∑ j ∈ range (fN (cT A) t), fC (cT A) a.fst i t j * ∑ k ∈ range 3, pC (cT A) t k * gmom (a.fst + 1 + 4 * k) (fB (cT A) a.fst t i_1 + fB (cT A) a.fst t j)) = ∑ i ∈ range (tK (cT A)), 2 * (y a j * y a i / 2 * fM (cT A) a.fst t j i)
      simp only [if_true, fM, fQ, fP]; sring
  refine (((((h1.mul 2).sub h2).sub h3).mul (w ^ 2)).add ((h4.mul (2 * w)).sub h5)).c (fun z => rfl) ?_
  simp only [bandV, VhT, sum_add_distrib, sum_sub_distrib, mul_assoc w, ← mul_sum]; ring
theorem band (H : TwoH) (x : Config 68) (w : ℝ) (y : ℕ → I2 → ℕ → ℝ) {t} (ht : t < nBd) :
    bO t * ∑ A ∈ range nC, bandV x w (y A) t A ≤ w ^ 2 * (∑ i, ∑ j ∈ Iio i, bW t * exp (-bT t * ‖x i - x j‖ ^ 2) + 68 * if t < nHi then 0 else bW t / 2) := by
  obtain ⟨t0, w0⟩ := F.2.1 t ht
  --> t0 : 0 < bT t;  w0 : 0 ≤ bW t
  have t4 : 0 < 4 * bT t := by linarith
  have t2 : 0 < 2 * bT t := by linarith
  have g0 := gvol_pos t4
  --> g0 : 0 < gvol (4 * bT t)
  have h1 : HI (fun z => (∑ i, ga (2 * bT t) (x i) z) * ∑ i, ga (2 * bT t) (x i) z) ((∑ i, ∑ j, exp (-bT t * ‖x i - x j‖ ^ 2)) * gvol (4 * bT t)) := by
    simp only [sum_mul]; simp only [mul_sum]
    --> ⊢ HI (fun z => ∑ x_1, ∑ i, ga (2 * bT t) (x x_1) z * ga (2 * bT t) (x i) z) (∑ x_1, ∑ i, rexp (-bT t * ‖x x_1 - x i‖ ^ 2) * gvol (4 * bT t))
    refine HI.sum _ fun i _ => HI.sum _ fun j _ => ⟨((rap_ga t2 _).mul (slow_ga t2.le _)).integrable, ?_⟩
    --> i : Fin 68;  x✝¹ : i ∈ univ;  j : Fin 68;  x✝ : j ∈ univ
    --> ⊢ ∫ (z : Space), (fun z => ga (2 * bT t) (x i) z * ga (2 * bT t) (x j) z) z = rexp (-bT t * ‖x i - x j‖ ^ 2) * gvol (4 * bT t)
    rw [ga_ov (by linarith), show 2 * bT t + 2 * bT t = 4 * bT t by ring]; congr 4; field_simp; /-> ⊢ 2 ^ 2 = 4 -/ ring
  have h2 := HI.sum univ fun i _ => ⟨(rap_ga t4 (x i)).integrable, ga_int t4⟩
  --> h2 : HI (fun z => ∑ i, ga (4 * bT t) (x i) z) (∑ i, gvol (4 * bT t))
  have := (HI.sum (range nC) fun A hA => band_hi F x w (y A) ht (mem_range.1 hA)).le ((h1.sub (h2.mul (if t < nHi then 1 else 0))).mul (w ^ 2)) fun z =>
    band_pt _ _ (fun A => fH t A z) _ _ _ _ _ _ (fun A hA => Pw_pos F (F.1 A (mem_range.1 hA)) ht (norm_nonneg _)) (H.p t ht z) (fun A hA => H.m _ (F.1 A (mem_range.1 hA)) t ht _ (norm_nonneg _))
      (sum_nonneg fun _ _ => (exp_pos _).le) (by simp only [ga_sq]; /-> z : Space  ⊢ ∑ x_1, ga (2 * bT t) (x x_1) z ^ 2 ≤ (∑ i, ga (2 * bT t) (x i) z) ^ 2 -/ exact sum_sq_le_sq_sum_of_nonneg fun _ _ => (exp_pos _).le)
  --> this : ∑ i ∈ range nC, 2 * bandV x w (y i) t i ≤ w ^ 2 * ((∑ i, ∑ j, rexp (-bT t * ‖x i - x j‖ ^ 2)) * gvol (4 * bT t) - (if t < nHi then 1 else 0) * ∑ i, gvol (4 * bT t))
  rw [← mul_sum, Kernel.sum_pairs _ fun i j => by rw [norm_sub_rev]] at this
  --> this : 2 * ∑ i ∈ range nC, bandV x w (y i) t i ≤ w ^ 2 * ((2 * ∑ i, ∑ j < i, rexp (-bT t * ‖x i - x j‖ ^ 2) + ∑ i, rexp (-bT t * ‖x i - x i‖ ^ 2)) * gvol (4 * bT t) - …)
  simp only [sub_self, norm_zero, ne_eq, OfNat.ofNat_ne_zero, not_false_eq_true, zero_pow, mul_zero, exp_zero, sum_const, card_univ, Fintype.card_fin, nsmul_eq_mul] at this
  --> this : … ≤ w ^ 2 * ((… + ↑68 * 1) * gvol (4 * bT t) - (if t < nHi then 1 else 0) * (↑68 * gvol (4 * bT t)))
  refine le_trans (le_of_eq ?_) ((mul_le_mul_of_nonneg_left this (show 0 ≤ bO t / 2 by unfold bO; positivity)).trans_eq ?_)
  --> ⊢ bO t * ∑ A ∈ range nC, bandV x w (y A) t A = bO t / 2 * (2 * ∑ i ∈ range nC, bandV x w (y i) t i)
  · ring
  --> ⊢ bO t / 2 * (w ^ 2 * ((2 * ∑ i, ∑ j < i, rexp (-bT t * ‖x i - x j‖ ^ 2) + ↑68 * 1) * gvol (4 * bT t) - (if t < nHi then 1 else 0) * (↑68 * gvol (4 * bT t)))) = …
  simp only [← mul_sum, bO]
  --> ⊢ bW t / gvol (4 * bT t) / 2 * … = w ^ 2 * (bW t * ∑ i, ∑ i_1 < i, rexp (-bT t * ‖x i - x i_1‖ ^ 2) + …)
  generalize (∑ i, ∑ j ∈ Iio i, exp (-bT t * ‖x i - x j‖ ^ 2)) = S
  --> S : ℝ
  --> ⊢ bW t / gvol (4 * bT t) / 2 * (w ^ 2 * ((2 * S + ↑68 * 1) * gvol (4 * bT t) - …)) = w ^ 2 * (bW t * S + …)
  generalize gvol (4 * bT t) = g at g0
  --> g : ℝ;  g0 : 0 < g
  --> ⊢ bW t / g / 2 * (w ^ 2 * ((2 * S + ↑68 * 1) * g - (if t < nHi then 1 else 0) * (↑68 * g))) = …
  split_ifs <;> field_simp <;> ring
theorem two (H : TwoH) (x : Config 68) (hx : ∀ i j, i ≠ j → x i ≠ x j) (w : ℝ) (y : ℕ → I2 → ℕ → ℝ) :
    ∑ A ∈ range nC, (w ^ 2 * ∑ i, Vh (cT A) ‖x i - cP A‖ + ∑ c ∈ LM (tN (cT A)), ∑ j ∈ range (tK (cT A)),
      (w * y A c j * (∑ i, tH (cP A) c (gam (cT A) j c.1) (x i) - ccF A c j) - (y A c j ^ 2 - (∑ k ∈ range (tK (cT A)), tY (cT A) c.1 j k * y A c k) ^ 2) / 4)) ≤
      w ^ 2 * (∑ i, ∑ j ∈ Iio i, 1 / ‖x i - x j‖ + twoE) := by
  have h1 := sum_le_sum fun t ht => band F H x w y (mem_range.1 ht)
  --> h1 : ∑ i ∈ range nBd, bO i * ∑ A ∈ range nC, bandV x w (y A) i A ≤ ∑ i ∈ range nBd, w ^ 2 * (∑ i_1, ∑ j < i_1, bW i * rexp (-bT i * ‖x i_1 - x j‖ ^ 2) + 68 * if i < nHi then 0 else bW i / 2)
  have h2 : ∑ t ∈ range nBd, ∑ i, ∑ j ∈ Iio i, bW t * exp (-bT t * ‖x i - x j‖ ^ 2) ≤ ∑ i, ∑ j ∈ Iio i, 1 / ‖x i - x j‖ := by
    rw [sum_comm]; refine sum_le_sum fun i _ => ?_
    --> i : Fin 68;  x✝ : i ∈ univ
    --> ⊢ ∑ x_1 ∈ range nBd, ∑ j < i, bW x_1 * rexp (-bT x_1 * ‖x i - x j‖ ^ 2) ≤ ∑ j < i, 1 / ‖x i - x j‖
    rw [sum_comm]; /-> ⊢ ∑ y < i, ∑ x_1 ∈ range nBd, bW x_1 * rexp (-bT x_1 * ‖x i - x y‖ ^ 2) ≤ ∑ j < i, 1 / ‖x i - x j‖ -/ exact sum_le_sum fun j hj => H.k _ (norm_sub_pos_iff.2 (hx i j (mem_Iio.1 hj).ne'))
  rw [← mul_sum, sum_add_distrib] at h1
  --> h1 : … ≤ w ^ 2 * (∑ x_1 ∈ range nBd, ∑ i, ∑ j < i, bW x_1 * rexp (-bT x_1 * ‖x i - x j‖ ^ 2) + ∑ x ∈ range nBd, 68 * if x < nHi then 0 else bW x / 2)
  refine (sum_le_sum (g := fun A => ∑ t ∈ range nBd, (bO t * bandV x w (y A) t A + w ^ 2 * (bO t / 2 * eBd A t))) fun A hA => ?_).trans ?_
  swap
  --> ⊢ ∑ i ∈ range nC, ∑ t ∈ range nBd, (bO t * bandV x w (y i) t i + w ^ 2 * (bO t / 2 * eBd i t)) ≤ …
  · rw [sum_comm]; simp only [twoE, sum_add_distrib, ← mul_sum] at h1 h2 ⊢
    --> h1 : … ≤ w ^ 2 * (∑ x_1 ∈ range nBd, bW x_1 * ∑ i, ∑ i_1 < i, rexp (-bT x_1 * ‖x i - x i_1‖ ^ 2) + 68 * ∑ i ∈ range nBd, if i < nHi then 0 else bW i / 2)
    --> h2 : ∑ x_1 ∈ range nBd, bW x_1 * ∑ i, ∑ i_1 < i, rexp (-bT x_1 * ‖x i - x i_1‖ ^ 2) ≤ ∑ i, ∑ j < i, 1 / ‖x i - x j‖
    --> ⊢ ∑ x_1 ∈ range nBd, bO x_1 * ∑ i ∈ range nC, bandV x w (y i) x_1 i + w ^ 2 * ∑ i ∈ range nBd, bO i / 2 * ∑ i_1 ∈ range nC, eBd i_1 i ≤ w ^ 2 * (∑ i, ∑ j < i, 1 / ‖x i - x j‖ + (∑ x ∈ range nBd, bO x / 2 * ∑ A ∈ range nC, eBd A x + 68 * ∑ i ∈ range nBd, if i < nHi then 0 else bW i / 2))
    linarith [mul_le_mul_of_nonneg_left h2 (sq_nonneg w)]
  --> A : ℕ;  hA : A ∈ range nC
  --> ⊢ w ^ 2 * ∑ i, Vh (cT A) ‖x i - cP A‖ + … ≤ ∑ t ∈ range nBd, (bO t * bandV x w (y A) t A + w ^ 2 * (bO t / 2 * eBd A t))
  have e (o a b c : ℝ) : o * (w ^ 2 * a - w ^ 2 / 2 * b + c) + w ^ 2 * (o / 2 * b) = w ^ 2 * (o * a) + o * c := by ring
  have sw {ι} (s : Finset ι) (f : ℕ → ι → ℝ) : ∑ t ∈ range nBd, bO t * ∑ i ∈ s, f t i = ∑ i ∈ s, ∑ t ∈ range nBd, bO t * f t i := by simp only [mul_sum]; /-> ⊢ ∑ x ∈ range nBd, ∑ i ∈ s, bO x * f x i = ∑ i ∈ s, ∑ t ∈ range nBd, bO t * f t i -/ exact sum_comm
  simp only [bandV, e]; rw [sum_add_distrib, ← mul_sum, sw, sw]
  --> sw : ∀ {ι : Type} (s : Finset ι) (f : ℕ → ι → ℝ), …
  --> ⊢ … ≤ w ^ 2 * ∑ i, ∑ t ∈ range nBd, bO t * VhT (cT A) t ‖x i - cP A‖ + ∑ i ∈ LM (tN (cT A)), ∑ t ∈ range nBd, bO t * ∑ j ∈ range (tK (cT A)), (w * y A i j * (∑ i_1, gmT (cT A) i.fst j t ‖x i_1 - cP A‖ * Yh i (x i_1 - cP A) - ∫ (z : Space), sgF t A i j z * cH t A z) - ∑ k ∈ range (tK (cT A)), y A i j * y A i k / 2 * fM (cT A) i.fst t j k)
  refine add_le_add le_rfl (sum_le_sum fun a ha => ?_)
  --> a : I2;  ha : a ∈ LM (tN (cT A))  ⊢ (long)
  have e (o a b c d : ℝ) : o * (a * (b - c) - d) = a * (o * b - o * c) - o * d := by ring
  have g (j i) : tH (cP A) a (gam (cT A) j a.1) (x i) = ∑ t ∈ range nBd, bO t * (gmT (cT A) a.1 j t ‖x i - cP A‖ * Yh a (x i - cP A)) := by
    unfold gam; rw [tH_pow (okLM ha), sum_mul]; /-> ⊢ ∑ i_1 ∈ range nBd, bO i_1 * gmT (cT A) a.fst j i_1 ‖x i - cP A‖ * Yh a (x i - cP A) = … -/ sring
  rw [sw]; simp only [e, sum_sub_distrib, ← mul_sum, sw, g, ccF]
  refine sub_le_sub_left ?_ _
  --> ⊢ ∑ x ∈ range (tK (cT A)), ∑ i ∈ range (tK (cT A)), ∑ t ∈ range nBd, bO t * (y A a x * y A a i / 2 * fM (cT A) a.fst t x i) ≤ ∑ x ∈ range (tK (cT A)), (y A a x ^ 2 - (∑ k ∈ range (tK (cT A)), tY (cT A) a.fst x k * y A a k) ^ 2) / 4
  have := psd_le (F.2.2.2.1 _ (F.1 A (mem_range.1 hA)) a.1 (mLM.1 ha).1) (y A a)
  --> this : 0 ≤ ∑ i ∈ range (tK (cT A)), ∑ j ∈ range (tK (cT A)), (↑(if i = j then 1 else 0) - ∑ i_1 ∈ range (tK (cT A)), tY (cT A) a.fst i_1 i * tY (cT A) a.fst i_1 j - 2 * ∑ t ∈ range nBd, bO t * fM (cT A) a.fst t i j) * (y A a i * y A a j)
  simp only [sub_mul, sum_sub_distrib] at this
  --> this : 0 ≤ ∑ x ∈ range (tK (cT A)), ∑ x_1 ∈ range (tK (cT A)), ↑(if x = x_1 then 1 else 0) * (y A a x * y A a x_1) - ∑ x ∈ range (tK (cT A)), ∑ x_1 ∈ range (tK (cT A)), (∑ i ∈ range (tK (cT A)), tY (cT A) a.fst i x * tY (cT A) a.fst i x_1) * (y A a x * y A a x_1) - ∑ x ∈ range (tK (cT A)), ∑ x_1 ∈ range (tK (cT A)), (2 * ∑ t ∈ range nBd, bO t * fM (cT A) a.fst t x x_1) * (y A a x * y A a x_1)
  rw [← sum_div, sum_sub_distrib]
  --> ⊢ … ≤ (∑ x ∈ range (tK (cT A)), y A a x ^ 2 - ∑ x ∈ range (tK (cT A)), …) / 4
  have k {a b c a' b' c' : ℝ} (h : 0 ≤ a - b - c) (h1 : a = a') (h2 : b = b') (h3 : c = 4 * c') : c' ≤ (a' - b') / 4 := by linarith
  refine k this (sum_congr rfl fun j hj => ?_) ?_ ?_
  --> j : ℕ;  hj : j ∈ range (tK (cT A))
  --> ⊢ ∑ x ∈ range (tK (cT A)), ↑(if j = x then 1 else 0) * (y A a j * y A a x) = y A a j ^ 2
  · simp [mem_range.1 hj, sq]
  --> ⊢ ∑ x ∈ range (tK (cT A)), ∑ x_1 ∈ range (tK (cT A)), (∑ i ∈ range (tK (cT A)), tY (cT A) a.fst i x * tY (cT A) a.fst i x_1) * (y A a x * y A a x_1) = …
  · simp only [sq, sum_mul]; simp only [mul_sum]; symm; rw [sum_comm]; refine sum_congr rfl fun _ _ => ?_; rw [sum_comm]; /-> x✝ : x✝¹ ∈ range (tK (cT A))  ⊢ ∑ y_1 ∈ range (tK (cT A)), ∑ x ∈ range (tK (cT A)), tY (cT A) a.fst x x✝¹ * y A a x✝¹ * (tY (cT A) a.fst x y_1 * y A a y_1) = ∑ x ∈ range (tK (cT A)), ∑ i ∈ range (tK (cT A)), tY (cT A) a.fst i x✝¹ * tY (cT A) a.fst i x * (y A a x✝¹ * y A a x) -/ sring
  --> ⊢ ∑ x ∈ range (tK (cT A)), ∑ x_1 ∈ range (tK (cT A)), (2 * ∑ t ∈ range nBd, bO t * fM (cT A) a.fst t x x_1) * (y A a x * y A a x_1) = 4 * …
  · simp only [mul_sum, sum_mul]; /-> ⊢ ∑ x ∈ range (tK (cT A)), ∑ x_1 ∈ range (tK (cT A)), ∑ i ∈ range nBd, 2 * (bO i * fM (cT A) a.fst i x x_1) * (y A a x * y A a x_1) = ∑ x ∈ range (tK (cT A)), ∑ x_1 ∈ range (tK (cT A)), ∑ i ∈ range nBd, 4 * (bO i * (y A a x * y A a x_1 / 2 * fM (cT A) a.fst i x x_1)) -/ sring
end W
end
end

-- Module Dual
def Dual.Facts : Prop :=
  (((Numerics.«rr» (0 : ℕ)) = (0 : ℝ)) ∧ (((1 : ℝ) ≤ (Numerics.«rr» (Numerics.«nR»))) ∧ (∀ «c» : ℕ, «c» < (Numerics.«nR») → ((Numerics.«rr» «c») < (Numerics.«rr» («c» + (1 : ℕ))))))) ∧
  (∀ «ty» : ℕ, «ty» < (Numerics.«nTy») → (((0 : ℝ) ≤ (Numerics.«tZ» «ty»)) ∧ (((0 : ℝ) < (Numerics.«tTau» «ty»)) ∧ (∀ «c» : ℕ, «c» < (Numerics.«nR») → (((0 : ℝ) ≤ (Numerics.«tTh» «ty» «c»)) ∧ (((0 : ℝ) ≤ (Numerics.«tW» «ty» «c»)) ∧ (((Numerics.«tW» «ty» «c») ≤ (1 : ℝ)) ∧ ((0 : ℝ) < (Numerics.«tNu» «ty» «c»))))))))) ∧
  (∀ «h» : ℕ, «h» < (Numerics.«nCh») → (((Numerics.«chT» «h») < (Numerics.«nTy»)) ∧ (∀ «c» : ℕ, «c» < (Numerics.«nR») → (((0 : ℝ) < (Numerics.«cS» «h» «c»)) ∧ ((0 : ℝ) < (Numerics.«cPv» «h» «c»)))))) ∧
  True
section
noncomputable section
namespace W
open QM Real Finset Numerics MeasureTheory
def stp (v : ℕ → ℝ) (r : ℝ) : ℝ := ∑ c ∈ range nR, (Set.Ico (rr c) (rr (c + 1))).indicator (fun _ => v c) r
theorem rap_ind (a b v : ℝ) : Rapid ((Set.Ico a b).indicator fun _ => v) :=
  ⟨measurable_const.indicator measurableSet_Ico, fun n => ⟨(1 + max |a| |b|) ^ n * |v|, fun x => by
    --> ⊢ (1 + ‖x‖) ^ n * |(Set.Ico a b).indicator (fun x => v) x| ≤ (1 + max |a| |b|) ^ n * |v|
    by_cases h : x ∈ Set.Ico a b
    --> h : x ∈ Set.Ico a b
    · rw [Set.indicator_of_mem h]; gcongr; /-> ⊢ ‖x‖ ≤ max |a| |b| -/ exact abs_le_max_abs_abs h.1 h.2.le
    --> h : x ∉ Set.Ico a b
    · rw [Set.indicator_of_notMem h, abs_zero, mul_zero]; /-> ⊢ 0 ≤ (1 + max |a| |b|) ^ n * |v| -/ positivity⟩⟩
theorem rap_sum {n} {f : ℕ → ℝ → ℝ} (h : ∀ i < n, Rapid (f i)) : Rapid fun r => ∑ i ∈ range n, f i r := by
  induction n with
  --> h : ∀ i < 0, Rapid (f i)  ⊢ Rapid fun r => ∑ i ∈ range 0, f i r
  | zero => exact Rapid.zero
  --> ih : (∀ i < n, Rapid (f i)) → Rapid fun r => ∑ i ∈ range n, f i r;  h : ∀ i < n + 1, Rapid (f i)
  --> ⊢ Rapid fun r => ∑ i ∈ range (n + 1), f i r
  | succ n ih => simp only [sum_range_succ]; /-> ⊢ Rapid fun r => ∑ i ∈ range n, f i r + f n r -/ exact (ih fun i _ => h i (by omega)).add (h n (by omega))
theorem slow_sum {n} {f : ℕ → ℝ → ℝ} (h : ∀ i < n, Slow (f i)) : Slow fun r => ∑ i ∈ range n, f i r := by
  induction n with
  --> h : ∀ i < 0, Slow (f i)  ⊢ Slow fun r => ∑ i ∈ range 0, f i r
  | zero => simp only [sum_range_zero]; /-> ⊢ Slow fun r => 0 -/ fun_prop
  --> ih : (∀ i < n, Slow (f i)) → Slow fun r => ∑ i ∈ range n, f i r;  h : ∀ i < n + 1, Slow (f i)
  --> ⊢ Slow fun r => ∑ i ∈ range (n + 1), f i r
  | succ n ih => simp only [sum_range_succ]; /-> ⊢ Slow fun r => ∑ i ∈ range n, f i r + f n r -/ exact (ih fun i _ => h i (by omega)).add (h n (by omega))
@[fun_prop] theorem rap_stp (v) : Rapid (stp v) := rap_sum fun _ _ => rap_ind _ _ _
@[fun_prop] theorem slow_stp (v) : Slow (stp v) := (rap_stp v).slow
theorem slow_gs1 {n c b} (h : ∀ a < n, 0 ≤ b a) : Slow (gs n c b) := slow_sum fun a ha => by
  have := h a ha
  have : Slow fun r : ℝ => exp (-b a * r ^ 2) := .of_bounded (by fun_prop) 1 fun x => by simp; positivity
  exact (show Slow fun _ : ℝ => c a by fun_prop).mul this
theorem rap_gs1 {n c b} (h : ∀ a < n, 0 < b a) : Rapid (gs n c b) := rap_sum fun a ha =>
  (Trial.exp_of_sq (f := fun r : ℝ => -b a * r ^ 2) (by fun_prop) (h a ha) 0 (by simp)).rapid.const_mul _
theorem Vh_eq (ty r) : Vh ty r = ∑ t ∈ range nBd, (gs (aN ty t) (v1C ty t) (v1B ty t) r + gs (mN ty t) (v2C ty t) (v2B ty t) r) := by
  refine sum_congr rfl fun t _ => ?_
  --> t : ℕ;  x✝ : t ∈ range nBd
  --> ⊢ bO t * VhT ty t r = gs (aN ty t) (v1C ty t) (v1B ty t) r + gs (mN ty t) (v2C ty t) (v2B ty t) r
  simp only [VhT, gsc, gs, v1C, v2C, v1B, v2B, mul_add, mul_sum]
  congr 1 <;> exact sum_congr rfl fun _ _ => by ring
theorem vB0 (T : Two.Facts) {ty t} (h : ty < nTy) (ht : t < nBd) : (∀ a < aN ty t, 0 ≤ v1B ty t a) ∧ ∀ a < mN ty t, 0 ≤ v2B ty t a := by
  have t0 := (T.2.1 t ht).1
  --> t0 : 0 < bT t
  obtain ⟨-, -, -, ha, hm, -⟩ := T.2.2.1 _ h t ht
  --> ha : ∀ a < aN ty t, 0 < aB ty t a;  hm : ∀ a < mN ty t, 0 ≤ mB ty t a
  exact ⟨fun a h => by have := ha a h; unfold v1B cvB; positivity, fun a h => by have := hm a h; unfold v2B cvB; /-> a : ℕ;  h : a < mN ty t;  this : 0 ≤ mB ty t a  ⊢ 0 ≤ mB ty t a * (4 * bT t) / (mB ty t a + 4 * bT t) -/ positivity⟩
theorem slow_Vh (T : Two.Facts) {ty} (h : ty < nTy) : Slow (Vh ty) := by
  rw [funext (Vh_eq ty)]; /-> ⊢ Slow fun x => ∑ t ∈ range nBd, (gs (aN ty t) (v1C ty t) (v1B ty t) x + gs (mN ty t) (v2C ty t) (v2B ty t) x) -/ exact slow_sum fun t ht => (slow_gs1 (vB0 T h ht).1).add (slow_gs1 (vB0 T h ht).2)
abbrev LinC (c : ℕ) := Lin (rr c) (rr (c + 1))
theorem lin_pow (k c) : LinC c (fun r => r ^ k) (pL k c) := by
  induction k with
  --> ⊢ LinC c (fun r => r ^ 0) (pL 0 c)
  | zero => exact (Lin.const 1).c (by simp) fun q => by rw [pL]; /-> q : ℕ  ⊢ (if 0 = 0 then ↑(if q = 0 then 1 else 0) else lmul (pL (0 - 1) c 0) (pL (0 - 1) c 1) (pL (0 - 1) c 2) ((rr c + rr (c + 1)) / 2) ((rr (c + 1) - rr c) / 2) 0 q) = if q = 0 then 1 else 0 -/ simp
  --> ih : LinC c (fun r => r ^ k) (pL k c)  ⊢ LinC c (fun r => r ^ (k + 1)) (pL (k + 1) c)
  | succ k ih => exact (ih.mul Lin.id).c (fun r => pow_succ _ _) fun q => by rw [pL]; /-> q : ℕ  ⊢ (long) -/ simp
theorem Tay.pt {c n m φ} (t : Tay (rr c) (3 + n) φ m) (ha : 0 ≤ rr c) (k) (T : ℕ → ℝ) (e : ∀ o, T o = tm (rr c) (rr (c + 1)) n m o) :
    LinC c (fun r => r ^ k * φ r) (pTay k c (T 0) (T 1) (T 2) (T 3)) := (lin_pow k c).mul (t.lin ha T e)
def UU (ty : ℕ) (r : ℝ) := Vh ty r + (stp (tD ty) r + tDi ty) - tZ ty / r
def V0 (ty : ℕ) (r : ℝ) := r ^ 2 * Vh ty r + r ^ 2 * (stp (tD ty) r + tDi ty) + r ^ 1 * -tZ ty
def VV (ty l : ℕ) (r : ℝ) := V0 ty r + l * (l + 1) / 2 * stp (tTh ty) r
theorem V0_eq (ty r) : r ^ 2 * UU ty r = V0 ty r := by
  unfold UU V0; by_cases h : r = 0
  --> h : r = 0
  --> ⊢ r ^ 2 * (Vh ty r + (stp (tD ty) r + tDi ty) - tZ ty / r) = r ^ 2 * Vh ty r + r ^ 2 * (stp (tD ty) r + tDi ty) + r ^ 1 * -tZ ty
  · simp [h]
  --> h : ¬r = 0
  --> ⊢ r ^ 2 * (Vh ty r + (stp (tD ty) r + tDi ty) - tZ ty / r) = r ^ 2 * Vh ty r + r ^ 2 * (stp (tD ty) r + tDi ty) + r ^ 1 * -tZ ty
  · field_simp; /-> ⊢ r * (Vh ty r + (stp (tD ty) r + tDi ty)) - tZ ty = r * (Vh ty r + (stp (tD ty) r + tDi ty)) + -tZ ty -/ ring
def cI (R : ℝ → ℝ) (c : ℕ) := ∫ r in rr c..rr (c + 1), R r
abbrev EN (ty l : ℕ) := radialEnergy (stp (tTh ty)) (UU ty) l
section
variable (F : Dual.Facts) {c : ℕ} {r : ℝ}
include F
theorem rr_le {c d} (h : c ≤ d) (hd : d ≤ nR) : rr c ≤ rr d := by
  induction h with
  --> hd : c ≤ nR  ⊢ rr c ≤ rr c
  | refl => rfl
  --> a✝ : c.le m✝;  ih : m✝ ≤ nR → rr c ≤ rr m✝;  hd : m✝.succ ≤ nR  ⊢ rr c ≤ rr m✝.succ
  | step _ ih => exact (ih (by omega)).trans (F.1.2.2 _ hd).le
theorem rr0 (h : c ≤ nR) : 0 ≤ rr c := F.1.1 ▸ rr_le F c.zero_le h
theorem stp_eq (v) (h : c < nR) (hr : r ∈ Set.Ico (rr c) (rr (c + 1))) : stp v r = v c := by
  rw [stp, sum_eq_single_of_mem c (mem_range.2 h), Set.indicator_of_mem hr]
  --> ⊢ ∀ b ∈ range nR, b ≠ c → (Set.Ico (rr b) (rr (b + 1))).indicator (fun x => v b) r = 0
  refine fun d hd n => Set.indicator_of_notMem (fun k => ?_) _
  --> d : ℕ;  hd : d ∈ range nR;  n : d ≠ c;  k : r ∈ Set.Ico (rr d) (rr (d + 1))  ⊢ False
  rcases n.lt_or_gt with n | n
  --> n : d < c
  · linarith [rr_le F (c := d + 1) n h.le, k.2, hr.1]
  --> n : c < d
  · linarith [rr_le F (c := c + 1) n (mem_range.1 hd).le, k.1, hr.2]
theorem stp_out (v) (hr : rr nR ≤ r) : stp v r = 0 :=
  sum_eq_zero fun c h => Set.indicator_of_notMem (fun k => by linarith [k.2, rr_le F (c := c + 1) (mem_range.1 h) le_rfl]) _
theorem cell_ex (h : 0 ≤ r) (n) : rr n ≤ r ∨ ∃ c < n, r ∈ Set.Ico (rr c) (rr (c + 1)) := by
  induction n with
  --> ⊢ rr 0 ≤ r ∨ ∃ c < 0, r ∈ Set.Ico (rr c) (rr (c + 1))
  | zero => exact .inl (F.1.1 ▸ h)
  | succ n ih =>
    --> ih : rr n ≤ r ∨ ∃ c < n, r ∈ Set.Ico (rr c) (rr (c + 1))
    --> ⊢ rr (n + 1) ≤ r ∨ ∃ c < n + 1, r ∈ Set.Ico (rr c) (rr (c + 1))
    rcases ih with i | ⟨c, a, b⟩
    --> i : rr n ≤ r
    · exact (le_or_gt _ _).imp_right fun k => ⟨n, by omega, i, k⟩
    --> c : ℕ;  a : c < n;  b : r ∈ Set.Ico (rr c) (rr (c + 1))
    · exact .inr ⟨c, by omega, b⟩
theorem stp_nn {v} (h : ∀ c < nR, 0 ≤ v c) (r) : 0 ≤ stp v r :=
  sum_nonneg fun c hc => Set.indicator_nonneg (fun _ _ => h c (mem_range.1 hc)) _
theorem stp_cst (v) (h : c < nR) : Cst (rr c) (rr (c + 1)) (stp v) (v c) := ⟨(rap_stp v).1, fun _ => stp_eq F v h⟩
theorem int_split {f : ℝ → ℝ} (h : Integrable f) : ∫ r in Set.Ioi 0, f r = ∑ c ∈ range nR, cI f c + ∫ r in Set.Ioi (rr nR), f r := by
  unfold cI
  --> ⊢ ∫ (r : ℝ) in Set.Ioi 0, f r = (∑ c ∈ range nR, ∫ (r : ℝ) in rr c..rr (c + 1), f r) + ∫ (r : ℝ) in Set.Ioi (rr nR), f r
  rw [intervalIntegral.sum_integral_adjacent_intervals fun _ _ => h.intervalIntegrable, F.1.1, intervalIntegral.integral_interval_add_Ioi h.integrableOn h.integrableOn]
theorem stp_int (v) {f : ℝ → ℝ} (h : Slow f) : ∫ r in Set.Ioi 0, stp v r * f r = ∑ c ∈ range nR, v c * cI f c := by
  rw [int_split F (by fun_prop), setIntegral_eq_zero_of_forall_eq_zero fun r hr => by rw [stp_out F v (le_of_lt hr), zero_mul], add_zero]
  --> ⊢ ∑ c ∈ range nR, cI (fun r => stp v r * f r) c = ∑ c ∈ range nR, v c * cI f c
  refine sum_congr rfl fun c hc => ?_
  --> c : ℕ;  hc : c ∈ range nR  ⊢ cI (fun r => stp v r * f r) c = v c * cI f c
  rw [mem_range] at hc
  --> hc : c < nR
  simp only [cI, intervalIntegral.integral_of_le (F.1.2.2 c hc).le, ← integral_Ico_eq_integral_Ioc, ← integral_const_mul]
  --> ⊢ ∫ (r : ℝ) in Set.Ico (rr c) (rr (c + 1)), stp v r * f r ∂volume = ∫ (a : ℝ) in Set.Ico (rr c) (rr (c + 1)), v c * f a ∂volume
  exact setIntegral_congr_fun measurableSet_Ico fun r hr => by simp only [stp_eq F v hc hr]
theorem rp_stp (u v) : rp (stp u) (stp v) = ∑ c ∈ range nR, u c * v c * ((rr (c + 1) ^ 3 - rr c ^ 3) / 3) := by
  have := stp_int F (fun c => u c * v c) (f := fun r => r ^ 2) (by fun_prop)
  --> this : ∫ (r : ℝ) in Set.Ioi 0, stp (fun c => u c * v c) r * r ^ 2 = ∑ c ∈ range nR, u c * v c * cI (fun r => r ^ 2) c
  norm_num [cI] at this
  --> this : … = ∑ x ∈ range nR, u x * v x * ((rr (x + 1) ^ 3 - rr x ^ 3) / 3)
  rw [← this]; refine setIntegral_congr_fun measurableSet_Ioi fun r hr => ?_
  --> r : ℝ;  hr : r ∈ Set.Ioi 0  ⊢ r ^ 2 * (stp u r * stp v r) = stp (fun c => u c * v c) r * r ^ 2
  rcases cell_ex F (le_of_lt hr) nR with h | ⟨c, a, b⟩
  --> h : rr nR ≤ r
  · simp [stp_out F _ h]
  --> c : ℕ;  a : c < nR;  b : r ∈ Set.Ico (rr c) (rr (c + 1))
  · simp only [stp_eq F _ a b]; /-> ⊢ r ^ 2 * (u c * v c) = u c * v c * r ^ 2 -/ ring
variable (T : Two.Facts) {h : ℕ}
include T
theorem lin_V (hh : h < nCh) (hc : c < nR) : LinC c (VV (chT h) (chL h)) (cV h c) := by
  have ht := (F.2.2.1 h hh).1
  --> ht : chT h < nTy
  have a := (Tay.sum fun t (k : t < nBd) => (Tay.gs (a := rr c) (3 + oV) (c := v1C (chT h) t) (vB0 T ht k).1).add (Tay.gs (3 + oV) (c := v2C (chT h) t) (vB0 T ht k).2)).pt (rr0 F hc.le) 2 (vT c (chT h)) fun o => rfl
  --> a : LinC c (fun r => r ^ 2 * ∑ i ∈ range nBd, (gs (aN (chT h) i) (v1C (chT h) i) (v1B (chT h) i) r + gs (mN (chT h) i) (v2C (chT h) i) (v2B (chT h) i) r)) (pTay 2 c (vT c (chT h) 0) (vT c (chT h) 1) (vT c (chT h) 2) (vT c (chT h) 3))
  have b : Cst (rr c) (rr (c + 1)) (fun r => stp (tD (chT h)) r + tDi (chT h)) (tD (chT h) c + tDi (chT h)) :=
    ⟨(rap_stp _).1.add_const _, fun r k => by simp only [stp_eq F _ hc k]⟩
  exact (((a.add ((lin_pow 2 c).smul b)).add ((lin_pow 1 c).smul (.const (-tZ (chT h))))).add ((Lin.const ((chL h : ℝ) * (chL h + 1) / 2)).smul (stp_cst F (tTh (chT h)) hc))).c (fun r => by rw [VV, V0, Vh_eq]) fun q => rfl
theorem V_tail {ty} (ht : ty < nTy) (l) (hr : rr nR ≤ r) : tTau ty * (1 + r ^ 2) ≤ VV ty l r := by
  have r1 := F.1.2.1
  --> r1 : 1 ≤ rr nR
  have r0 : 0 < rr nR := by linarith
  obtain ⟨z, t, -⟩ := F.2.1 ty ht
  --> z : 0 ≤ tZ ty;  t : 0 < tTau ty
  have a : 2 * tTau ty ≤ tDi ty - tZ ty / rr nR + Vh ty r := by
    rw [tTau, mul_div_cancel₀ _ two_ne_zero, sub_eq_add_neg, add_le_add_iff_left, Vh_eq, ← sum_neg_distrib]
    --> ⊢ ∑ x ∈ range nBd, -(∑ a ∈ range (aN ty x), gTail (v1C ty x a) (v1B ty x a) 0 + ∑ a ∈ range (mN ty x), gTail (v2C ty x a) (v2B ty x a) 0) ≤ ∑ t ∈ range nBd, (gs (aN ty t) (v1C ty t) (v1B ty t) r + gs (mN ty t) (v2C ty t) (v2B ty t) r)
    refine sum_le_sum fun t k => ?_
    --> t : ℕ;  k : t ∈ range nBd
    --> ⊢ -(∑ a ∈ range (aN ty t), gTail (v1C ty t a) (v1B ty t a) 0 + ∑ a ∈ range (mN ty t), gTail (v2C ty t a) (v2B ty t a) 0) ≤ … + …
    have v := vB0 T ht (mem_range.1 k)
    --> v : (∀ a < aN ty t, 0 ≤ v1B ty t a) ∧ ∀ a < mN ty t, 0 ≤ v2B ty t a
    have a := (abs_le.1 (gs_tail (n := aN ty t) (c := v1C ty t) (b := v1B ty t) 0 r0 (fun i h => by have := v.1 i h; push_cast; positivity) hr)).1
    --> a : -∑ i ∈ range (aN ty t), |v1C ty t i| * rexp (rr nR * (↑0 - v1B ty t i * rr nR)) ≤ r ^ 0 * gs (aN ty t) (v1C ty t) (v1B ty t) r
    have b := (abs_le.1 (gs_tail (n := mN ty t) (c := v2C ty t) (b := v2B ty t) 0 r0 (fun i h => by have := v.2 i h; push_cast; positivity) hr)).1
    --> b : -∑ i ∈ range (mN ty t), |v2C ty t i| * rexp (rr nR * (↑0 - v2B ty t i * rr nR)) ≤ r ^ 0 * gs (mN ty t) (v2C ty t) (v2B ty t) r
    unfold gTail; rw [pow_zero] at a b; linarith
  have b : tZ ty ≤ tZ ty / rr nR * r := by rw [div_mul_eq_mul_div, le_div_iff₀ r0]; /-> ⊢ tZ ty * rr nR ≤ tZ ty * r -/ gcongr
  simp only [VV, V0, stp_out F _ hr]
  --> ⊢ tTau ty * (1 + r ^ 2) ≤ r ^ 2 * Vh ty r + r ^ 2 * (0 + tDi ty) + r ^ 1 * -tZ ty + ↑l * (↑l + 1) / 2 * 0
  have : 1 ≤ r ^ 2 := by nlinarith
  nlinarith [mul_le_mul_of_nonneg_left a (sq_nonneg r), mul_le_mul_of_nonneg_left b (r0.le.trans hr)]
theorem dual1 (hh : h < nCh) {R φ : ℝ → ℝ} (hR : Test R) (hφ : Slow φ) {M : ℕ → ℕ → ℝ} (hM : ∀ c < nR, LinC c φ (M c)) {B} (hB : ∀ r, rr nR ≤ r → |φ r| ≤ B)
    (g : ℕ → ℝ) (hg : ∀ c, g c = (rr (c + 1) - rr c) * M c 0 + if c = 0 then 0 else cK h (c - 1) / cPv h (c - 1) * g (c - 1)) :
    2 * (∫ r in Set.Ioi 0, φ r * R r) ≤ EN (chT h) (chL h) R + ∑ c ∈ range nR, (∑ i ∈ range (wN h), if c = wC h i then wL h i else 0) * cI R c ^ 2
      + ∑ c ∈ range nR, g c ^ 2 / cPv h c + ∑ c ∈ range nR, cEr h c (M c 1) (M c 2) + B ^ 2 / tTau (chT h) * π := by
  obtain ⟨ht, hp⟩ := F.2.2.1 h hh
  --> ht : chT h < nTy;  hp : ∀ c < nR, 0 < cS h c ∧ 0 < cPv h c
  obtain ⟨-, t0, hw⟩ := F.2.1 _ ht
  --> t0 : 0 < tTau (chT h)
  --> hw : ∀ c < nR, 0 ≤ tTh (chT h) c ∧ 0 ≤ tW (chT h) c ∧ tW (chT h) c ≤ 1 ∧ 0 < tNu (chT h) c
  have sV : Slow (VV (chT h) (chL h)) := by have := slow_Vh T ht; unfold VV V0; /-> this : Slow (Vh (chT h))  ⊢ Slow fun r => r ^ 2 * Vh (chT h) r + r ^ 2 * (stp (tD (chT h)) r + tDi (chT h)) + r ^ 1 * -tZ (chT h) + ↑(chL h) * (↑(chL h) + 1) / 2 * stp (tTh (chT h)) r -/ fun_prop
  have r1 := hR.rapid; have r2 := (show Test (deriv R) from ⟨hR.smooth.iterate_deriv 1, hR.compact.deriv⟩).rapid
  --> r1 : Rapid R;  r2 : Rapid (deriv R)
  set f := fun r => stp (tTh (chT h)) r * (r ^ 2 * deriv R r ^ 2) * (1 / 2) + VV (chT h) (chL h) r * R r ^ 2 - 2 * (φ r * R r) with hf
  have i1 : Integrable fun r => stp (tTh (chT h)) r * (r ^ 2 * deriv R r ^ 2) * (1 / 2) + VV (chT h) (chL h) r * R r ^ 2 := by
    generalize deriv R = S at r2; generalize VV (chT h) (chL h) = V at sV; clear hR; /-> S : ℝ → ℝ;  r2 : Rapid S;  V : ℝ → ℝ;  sV : Slow V  ⊢ Integrable (fun r => stp (tTh (chT h)) r * (r ^ 2 * S r ^ 2) * (1 / 2) + V r * R r ^ 2) volume -/ fun_prop
  have i2 : Integrable fun r => 2 * (φ r * R r) := by fun_prop
  have i3 : Integrable f := i1.sub i2
  have e : ∫ r in Set.Ioi 0, f r = EN (chT h) (chL h) R - 2 * ∫ r in Set.Ioi 0, φ r * R r := by
    rw [hf, integral_sub i1.integrableOn i2.integrableOn, integral_const_mul]; congr 1
    --> ⊢ ∫ (a : ℝ) in Set.Ioi 0, stp (tTh (chT h)) a * (a ^ 2 * deriv R a ^ 2) * (1 / 2) + VV (chT h) (chL h) a * R a ^ 2 = EN (chT h) (chL h) R
    unfold EN radialEnergy; congr 1; funext r; rw [V0_eq, VV]; /-> r : ℝ  ⊢ stp (tTh (chT h)) r * (r ^ 2 * deriv R r ^ 2) * (1 / 2) + (V0 (chT h) r + ↑(chL h) * (↑(chL h) + 1) / 2 * stp (tTh (chT h)) r) * R r ^ 2 = stp (tTh (chT h)) r * ((r ^ 2 * deriv R r ^ 2 + ↑(chL h) * (↑(chL h) + 1) * R r ^ 2) / 2) + V0 (chT h) r * R r ^ 2 -/ ring
  have tl : -(B ^ 2 / tTau (chT h) * π) ≤ ∫ r in Set.Ioi (rr nR), f r := by
    have i := integrable_inv_one_add_sq.const_mul (B ^ 2 / tTau (chT h))
    --> i : Integrable (fun x => B ^ 2 / tTau (chT h) * (1 + x ^ 2)⁻¹) volume
    rw [← integral_univ_inv_one_add_sq, ← integral_const_mul, neg_le, ← integral_neg]
    --> ⊢ ∫ (a : ℝ) in Set.Ioi (rr nR), -f a ≤ ∫ (a : ℝ), B ^ 2 / tTau (chT h) * (1 + a ^ 2)⁻¹
    refine le_trans (setIntegral_mono_on i3.neg.integrableOn i.integrableOn measurableSet_Ioi fun r k => ?_) (setIntegral_le_integral i (.of_forall fun r => by dsimp; /-> r : ℝ  ⊢ 0 ≤ B ^ 2 / tTau (chT h) * (1 + r ^ 2)⁻¹ -/ positivity))
    --> r : ℝ;  k : r ∈ Set.Ioi (rr nR)  ⊢ -f r ≤ B ^ 2 / tTau (chT h) * (1 + r ^ 2)⁻¹
    have k := le_of_lt (Set.mem_Ioi.1 k)
    --> k : rr nR ≤ r
    have a := amgm (hB r k) (show 0 < tTau (chT h) * (1 + r ^ 2) by positivity) 1 (R r)
    --> a : 2 * φ r * 1 * R r ≤ B ^ 2 / (tTau (chT h) * (1 + r ^ 2)) * 1 ^ 2 + tTau (chT h) * (1 + r ^ 2) * R r ^ 2
    rw [← div_div, div_eq_mul_inv (_ / _)] at a
    --> a : 2 * φ r * 1 * R r ≤ B ^ 2 / tTau (chT h) * (1 + r ^ 2)⁻¹ * 1 ^ 2 + tTau (chT h) * (1 + r ^ 2) * R r ^ 2
    simp only [hf, stp_out F _ k, Pi.neg_apply]; /-> ⊢ -(0 * (r ^ 2 * deriv R r ^ 2) * (1 / 2) + VV (chT h) (chL h) r * R r ^ 2 - 2 * (φ r * R r)) ≤ … -/ linarith [mul_le_mul_of_nonneg_right (V_tail F T ht (chL h) k) (sq_nonneg (R r))]
  have k0 : ∀ c < nR, 0 ≤ cKk h c := fun c hc => by obtain ⟨a, -, b, -⟩ := hw c hc; have := sub_nonneg.2 b; unfold cKk; /-> c : ℕ;  hc : c < nR;  a : 0 ≤ tTh (chT h) c;  b : tW (chT h) c ≤ 1;  this : 0 ≤ 1 - tW (chT h) c  ⊢ 0 ≤ tTh (chT h) c / 2 * (1 - tW (chT h) c) -/ positivity
  have d0 : ∀ c < nR, 0 < rr (c + 1) - rr c := fun c hc => sub_pos.2 (F.1.2.2 c hc)
  have l0 : ∀ c, 0 ≤ cAL h c := fun c => by
    --> c : ℕ  ⊢ 0 ≤ cAL h c
    unfold cAL conL; split_ifs with hc
    --> hc : c < nR
    --> ⊢ 0 ≤ cKk h c * (6 * rr c ^ 2 * rr (c + 1) ^ 2 / ((rr (c + 1) - rr c) * (2 * rr (c + 1) ^ 2 + rr c ^ 2)))
    · have := k0 c hc; have := d0 c hc; /-> this✝ : 0 ≤ cKk h c;  this : 0 < rr (c + 1) - rr c -/ positivity
    --> hc : ¬c < nR  ⊢ 0 ≤ 0
    · rfl
  have ch := chain nR (cDg h) (cK h) (cPv h) (cAR h) (cAL h) g (fun c => (rr (c + 1) - rr c) * M c 0) (fun c => cI R c / (rr (c + 1) - rr c)) (fun c => R (rr c))
    (fun c hc => ⟨by have := k0 c hc; have := d0 c hc; have := rr0 F (c := c + 1) hc; unfold cAR conR; positivity, l0 _, (hp c hc).2⟩) (by simp [cAL]) (l0 0) (fun c => by norm_num [cK]) (fun c => by rw [cPv]; try simp) hg
  --> ch : 0 ≤ ∑ c ∈ range nR, (cAR h c * (R (rr (c + 1)) - cI R c / (rr (c + 1) - rr c)) ^ 2 + cAL h c * (cI R c / (rr (c + 1) - rr c) - R (rr c)) ^ 2 + cDg h c * (cI R c / (rr (c + 1) - rr c)) ^ 2 - 2 * ((rr (c + 1) - rr c) * M c 0) * (cI R c / (rr (c + 1) - rr c)) + g c ^ 2 / cPv h c)
  rw [int_split F i3] at e
  --> e : ∑ c ∈ range nR, cI f c + ∫ (r : ℝ) in Set.Ioi (rr nR), f r = …
  suffices 0 ≤ ∑ c ∈ range nR, (cI f c + (∑ i ∈ range (wN h), if c = wC h i then wL h i else 0) * cI R c ^ 2 + g c ^ 2 / cPv h c + cEr h c (M c 1) (M c 2)) by
    --> this : 0 ≤ ∑ c ∈ range nR, (cI f c + (∑ i ∈ range (wN h), if c = wC h i then wL h i else 0) * cI R c ^ 2 + g c ^ 2 / cPv h c + cEr h c (M c 1) (M c 2))
    simp only [sum_add_distrib] at this; /-> this : 0 ≤ ∑ x ∈ range nR, cI f x + ∑ x ∈ range nR, (∑ i ∈ range (wN h), if x = wC h i then wL h i else 0) * cI R x ^ 2 + ∑ x ∈ range nR, g x ^ 2 / cPv h x + ∑ x ∈ range nR, cEr h x (M x 1) (M x 2) -/ linarith
  refine ch.trans (sum_le_sum fun c hc => ?_)
  --> c : ℕ;  hc : c ∈ range nR
  --> ⊢ cAR h c * (R (rr (c + 1)) - cI R c / (rr (c + 1) - rr c)) ^ 2 + cAL h c * (cI R c / (rr (c + 1) - rr c) - R (rr c)) ^ 2 + cDg h c * (cI R c / (rr (c + 1) - rr c)) ^ 2 - 2 * ((rr (c + 1) - rr c) * M c 0) * (cI R c / (rr (c + 1) - rr c)) + g c ^ 2 / cPv h c ≤ … + cEr h c (M c 1) (M c 2)
  rw [mem_range] at hc
  --> hc : c < nR
  obtain ⟨a, b, -, n⟩ := hw c hc
  --> a : 0 ≤ tTh (chT h) c;  b : 0 ≤ tW (chT h) c;  n : 0 < tNu (chT h) c
  have ab := F.1.2.2 c hc
  --> ab : rr c < rr (c + 1)
  have ex := (mul_div_cancel₀ (cI R c) (d0 c hc).ne').symm
  --> ex : cI R c = (rr (c + 1) - rr c) * (cI R c / (rr (c + 1) - rr c))
  generalize cI R c / (rr (c + 1) - rr c) = x at ex ⊢
  --> x : ℝ;  ex : cI R c = (rr (c + 1) - rr c) * x
  --> ⊢ cAR h c * (R (rr (c + 1)) - x) ^ 2 + cAL h c * (x - R (rr c)) ^ 2 + cDg h c * x ^ 2 - 2 * ((rr (c + 1) - rr c) * M c 0) * x + g c ^ 2 / cPv h c ≤ …
  have C : Cell (rr c) (rr (c + 1)) x R (deriv R) := ⟨rr0 F hc.le, ab, fun r => (hR.differentiable r).hasDerivAt, (show Test (deriv R) from ⟨hR.smooth.iterate_deriv 1, hR.compact.deriv⟩).continuous, ex⟩
  have m := (C.main (w := cKw h c) (S := cS h c) (μ := cMu h c) (lin_V F T hh hc) (hM c hc) (k0 c hc) (by unfold cKw; positivity) (hp c hc).1 (mul_pos (hp c hc).1 n) (by unfold cS; ring)).2
  replace m := m.trans_eq (c := cI f c) (by
    --> ⊢ ∫ (r : ℝ) in rr c..rr (c + 1), (cKk h c + cKw h c) * (r ^ 2 * deriv R r ^ 2) + (VV (chT h) (chL h) r * R r ^ 2 - φ r * (2 * R r)) = cI f c
    simp only [cI, intervalIntegral.integral_of_le ab.le, ← integral_Ico_eq_integral_Ioc]
    --> ⊢ ∫ (r : ℝ) in Set.Ico (rr c) (rr (c + 1)), … ∂volume = ∫ (r : ℝ) in Set.Ico (rr c) (rr (c + 1)), f r ∂volume
    exact setIntegral_congr_fun measurableSet_Ico fun r hr => by simp only [hf, stp_eq F _ hc hr, cKk, cKw]; /-> r : ℝ;  hr : r ∈ Set.Ico (rr c) (rr (c + 1))  ⊢ (tTh (chT h) c / 2 * (1 - tW (chT h) c) + tTh (chT h) c / 2 * tW (chT h) c) * (r ^ 2 * deriv R r ^ 2) + … = tTh (chT h) c * (r ^ 2 * deriv R r ^ 2) * (1 / 2) + VV (chT h) (chL h) r * R r ^ 2 - 2 * (φ r * R r) -/ ring)
  --> m : cKk h c * conR (rr c) (rr (c + 1)) * (R (rr (c + 1)) - x) ^ 2 + cKk h c * conL (rr c) (rr (c + 1)) * (x - R (rr c)) ^ 2 + (rr (c + 1) - rr c) * ((cV h c 0 - cV h c 2 - (|cV h c 1| + cV h c 2) ^ 2 / cS h c - cMu h c) * x ^ 2 - 2 * M c 0 * x - ((|M c 1| + M c 2) ^ 2 / cS h c + M c 2 ^ 2 / cMu h c)) ≤ cI f c
  rw [ex, cAR, cAL, if_pos hc, cDg, cEr]; linarith
end
end W
end
end

-- Module Rad
def Rad.Facts : Prop :=
  (∀ «ty» : ℕ, «ty» < (Numerics.«nTy») → ((∀ «e» : ℕ, «e» < (2 : ℕ) → ((Numerics.«sN» «ty» «e») ≤ (Numerics.«tN» «ty»))) ∧ (∀ «l» : ℕ, «l» < (Numerics.«tN» «ty») → (∀ «j» : ℕ, «j» < (Numerics.«tK» «ty») → (((Numerics.«uTy» ((Numerics.«uO» «ty» «l») + «j»)) = «ty») ∧ … (the rest restates the numerics in Lean)
section
noncomputable section
namespace W
open QM Real Finset Numerics MeasureTheory
theorem sum_blocks {o k : ℕ → ℕ} (f : ℕ → ℝ) (g : ℕ → ℕ → ℝ) (n) (h0 : o 0 = 0) (h : ∀ d < n, o (d + 1) = o d + k d ∧ ∀ j < k d, f (o d + j) = g d j) :
    ∑ i ∈ range (o n), f i = ∑ d ∈ range n, ∑ j ∈ range (k d), g d j := by
  induction n with
  --> h : ∀ d < 0, o (d + 1) = o d + k d ∧ ∀ j < k d, f (o d + j) = g d j
  --> ⊢ ∑ i ∈ range (o 0), f i = ∑ d ∈ range 0, ∑ j ∈ range (k d), g d j
  | zero => simp [h0]
  | succ n ih =>
    --> ih : (∀ d < n, o (d + 1) = o d + k d ∧ ∀ j < k d, f (o d + j) = g d j) → ∑ i ∈ range (o n), f i = ∑ d ∈ range n, ∑ j ∈ range (k d), g d j
    --> h : ∀ d < n + 1, o (d + 1) = o d + k d ∧ ∀ j < k d, f (o d + j) = g d j
    --> ⊢ ∑ i ∈ range (o (n + 1)), f i = ∑ d ∈ range (n + 1), ∑ j ∈ range (k d), g d j
    obtain ⟨a, b⟩ := h n (by omega)
    --> a : o (n + 1) = o n + k n;  b : ∀ j < k n, f (o n + j) = g n j
    rw [a, sum_range_add, sum_range_succ, ih fun d _ => h d (by omega), sum_congr rfl fun j hj => b j (mem_range.1 hj)]
theorem sumc {n} {f g : ℕ → ℝ} (h : ∀ i < n, f i = g i) : ∑ i ∈ range n, f i = ∑ i ∈ range n, g i := sum_congr rfl fun i k => h i (mem_range.1 k)
theorem suml {n} {f g : ℕ → ℝ} (h : ∀ i < n, f i ≤ g i) : ∑ i ∈ range n, f i ≤ ∑ i ∈ range n, g i := sum_le_sum fun i k => h i (mem_range.1 k)
def sF (ty e j l : ℕ) : ℝ → ℝ := if l < sN ty e then stp (sV e (uO ty l + j)) else fun _ => 0
def gm' (ty j L : ℕ) : ℝ → ℝ := if L < tN ty then gam ty j L else fun _ => 0
def shF (s : ℕ) (r : ℝ) := r ^ chL (shH s) * gs (prN (shH s)) (shC s) (prB (shH s)) r
def NR (ty l : ℕ) (z : (ℝ → ℝ) → ℝ) := NN (tN ty) (tK ty) (gm' ty) (sF ty 1) (sF ty 0) (tY ty) l z
theorem rap_sF (ty e j l) : Rapid (sF ty e j l) := by unfold sF; split_ifs; /-> h✝ : l < sN ty e  ⊢ Rapid (stp (sV e (uO ty l + j))) -/ exacts [rap_stp _, Rapid.zero]
theorem gam_eq (ty j L r) : gam ty j L r = r ^ L * ∑ t ∈ range nBd, gs (fN ty t) (gmC ty L j t) (gmB ty L t) r := by
  rw [gam]; congr 1; refine sumc fun t _ => ?_
  --> t : ℕ;  x✝ : t < nBd  ⊢ bO t * gmT ty L j t r = gs (fN ty t) (gmC ty L j t) (gmB ty L t) r
  simp only [gmT, gsc, gs, gmC, gmB, mul_sum, mul_assoc]
theorem gmB0 (T : Two.Facts) {ty t L} (h : ty < nTy) (ht : t < nBd) (hL : L < tN ty) : ∀ a < fN ty t, 0 < gmB ty L t a := fun a ha => by
  --> ⊢ 0 < gmB ty L t a
  have t0 := (T.2.1 t ht).1
  --> t0 : 0 < bT t
  have := (T.2.2.1 _ h t ht).2.2.2.2.2 L hL a ha
  --> this : 0 < fB ty L t a
  unfold gmB cvB; /-> ⊢ 0 < fB ty L t a * (2 * bT t) / (fB ty L t a + 2 * bT t) -/ positivity
theorem rap_pow {f : ℝ → ℝ} (h : Rapid f) (k : ℕ) : Rapid fun r => r ^ k * f r := by fun_prop
theorem rap_gm (T : Two.Facts) {ty} (h : ty < nTy) (j L) : Rapid (gm' ty j L) := by
  unfold gm'; split_ifs with k
  --> k : L < tN ty  ⊢ Rapid (gam ty j L)
  · rw [funext (gam_eq ty j L)]; /-> ⊢ Rapid fun x => x ^ L * ∑ t ∈ range nBd, gs (fN ty t) (gmC ty L j t) (gmB ty L t) x -/ exact rap_pow (rap_sum fun t ht => rap_gs1 (gmB0 T h ht k)) L
  --> k : ¬L < tN ty  ⊢ Rapid fun x => 0
  · exact Rapid.zero
theorem rap_PP2 (T : Two.Facts) {ty} (h : ty < nTy) (e j l) : Rapid (PP (tN ty) (gm' ty j) (sF ty e j) l) :=
  rap_sum fun L _ => rap_sum fun k _ => by have := rap_gm T h j L; have := rap_sF ty e j k; /-> this✝ : Rapid (gm' ty j L);  this : Rapid (sF ty e j k)  ⊢ Rapid fun r => gm' ty j L r * sF ty e j k r * kap L k l -/ fun_prop
def kF (h d j : ℕ) : ℝ → ℝ := if d = 4 then stp fun c => if c = wC h j then 1 else 0 else if d = 5 then fun r => r ^ 2 * shF (shO h + j) r
  else if d % 2 = 0 then fun r => r ^ 2 * sF (chT h) (d / 2) j (chL h) r else fun r => r ^ 2 * PP (tN (chT h)) (gm' (chT h) j) (sF (chT h) (1 - d / 2) j) (chL h) r
theorem sF0 {ty e l} (h : ¬l < sN ty e) (j R) : rp (sF ty e j l) R = 0 := by simp [sF, h, rp]
section
variable (T : Two.Facts) (F : Dual.Facts) (G : Rad.Facts) {h c ty : ℕ}
include F in
theorem sG_eq {j k} (hj : j < tK ty) (hk : k < tK ty) (e f l) : sG j k ty e f l = rp (sF ty e j l) (sF ty f k l) := by
  unfold sG sF
  --> ⊢ (if j < tK ty ∧ k < tK ty ∧ l < sN ty e ∧ l < sN ty f then sDot e (uO ty l + j) f (uO ty l + k) else 0) = rp (if l < sN ty e then stp (sV e (uO ty l + j)) else fun x => 0) (if l < sN ty f then stp (sV f (uO ty l + k)) else fun x => 0)
  by_cases a : l < sN ty e <;> by_cases b : l < sN ty f <;> simp only [hj, hk, a, b, and_true, and_false, if_true, if_false]
  --> a : l < sN ty e;  b : l < sN ty f
  --> ⊢ sDot e (uO ty l + j) f (uO ty l + k) = rp (stp (sV e (uO ty l + j))) (stp (sV f (uO ty l + k)))
  · rw [rp_stp F]; /-> ⊢ … = ∑ c ∈ range nR, sV e (uO ty l + j) c * sV f (uO ty l + k) c * ((rr (c + 1) ^ 3 - rr c ^ 3) / 3) -/ rfl
  --> a : l < sN ty e;  b : ¬l < sN ty f  ⊢ 0 = rp (stp (sV e (uO ty l + j))) fun x => 0
  all_goals simp [rp]
include G in
theorem rap_shF {s} (hh : shH s < nCh) : Rapid (shF s) := rap_pow (rap_gs1 fun a k => ((G.2.1 _ hh).2 a k).1) _
include T F G
theorem lin_PP (ht : ty < nTy) {e j} (he : e < 2) (hj : j < tK ty) (l) (hc : c < nR) : LinC c (fun r => r ^ 2 * PP (tN ty) (gm' ty j) (sF ty e j) l r) (ppL ty e j l c) := by
  have a : ∀ L < tN ty, LinC c (fun r => r ^ 2 * gm' ty j L r) (gmL (uO ty L + j) c) := fun L hL => by
    --> L : ℕ;  hL : L < tN ty  ⊢ LinC c (fun r => r ^ 2 * gm' ty j L r) (gmL (uO ty L + j) c)
    obtain ⟨a, b, d⟩ := (G.1 ty ht).2 L hL j hj
    --> a : uTy (uO ty L + j) = ty;  b : uLl (uO ty L + j) = L;  d : uJj (uO ty L + j) = j
    generalize uO ty L + j = u at a b d; subst a b d
    --> u : ℕ;  ht : uTy u < nTy;  hL : uLl u < tN (uTy u);  hj : uJj u < tK (uTy u)
    --> ⊢ LinC c (fun r => r ^ 2 * gm' (uTy u) (uJj u) (uLl u) r) (gmL u c)
    exact ((Tay.sum fun t (k : t < nBd) => Tay.gs (a := rr c) (3 + oG) (c := gmC (uTy u) (uLl u) (uJj u) t) fun a ha => (gmB0 T ht k hL a ha).le).pt (rr0 F hc.le) (uLl u + 2) (gmY c u) fun o => rfl).c
      (fun r => by rw [gm', if_pos hL, gam_eq]; ring) fun q => rfl
  have b : ∀ L, Cst (rr c) (rr (c + 1)) (fun r => ∑ k ∈ range (tN ty), sF ty e j k r * kap L k l) (∑ k ∈ range (sN ty e), sV e (uO ty k + j) c * kap L k l) := fun L =>
    ⟨Finset.measurable_sum _ fun k _ => (rap_sF ty e j k).1.mul_const _, fun r hr => by
      --> L : ℕ;  r : ℝ;  hr : r ∈ Set.Ico (rr c) (rr (c + 1))
      --> ⊢ (fun r => ∑ k ∈ range (tN ty), sF ty e j k r * kap L k l) r = ∑ k ∈ range (sN ty e), sV e (uO ty k + j) c * kap L k l
      dsimp only
      --> ⊢ ∑ k ∈ range (tN ty), sF ty e j k r * kap L k l = ∑ k ∈ range (sN ty e), sV e (uO ty k + j) c * kap L k l
      rw [← sum_subset (range_mono ((G.1 ty ht).1 e he)) fun k _ n => by rw [mem_range] at n; /-> k : ℕ;  x✝ : k ∈ range (tN ty);  n : ¬k < sN ty e  ⊢ sF ty e j k r * kap L k l = 0 -/ simp [sF, n]]
      --> ⊢ ∑ x ∈ range (sN ty e), sF ty e j x r * kap L x l = ∑ k ∈ range (sN ty e), sV e (uO ty k + j) c * kap L k l
      exact sumc fun k n => by rw [sF, if_pos n, stp_eq F _ hc hr]⟩
  exact (Lin.sum fun L hL => (a L hL).smul (b L)).c (fun r => by simp only [PP, mul_sum, mul_assoc]) fun q => rfl
theorem row_ok (hh : h < nCh) {d j} (hj : j < rCnt h d) : Rapid (kF h d j) ∧ (∀ c < nR, LinC c (kF h d j) (kLin h d j c)) ∧ ∀ r, rr nR ≤ r → |kF h d j r| ≤ kTail h d j := by
  have ht := (F.2.2.1 h hh).1
  --> ht : chT h < nTy
  have o : ∀ r, rr nR ≤ r → ∀ ty e j l, sF ty e j l r = 0 := fun r k ty e j l => by unfold sF; split_ifs; /-> hj : j✝ < rCnt h d;  r : ℝ;  k : rr nR ≤ r;  ty e l : ℕ;  h✝ : l < sN ty e  ⊢ stp (sV e (uO ty l + j)) r = 0 -/ exacts [stp_out F _ k, rfl]
  unfold kF kLin kTail; unfold rCnt at hj
  --> hj : j < if d = 4 then wN h else if d = 5 then shN h else if chL h < sN (chT h) (d / 2) then tK (chT h) else 0
  --> ⊢ (long)
  by_cases d4 : d = 4
  --> d4 : d = 4  ⊢ (long)
  · subst d4; simp only [if_true]
    --> hj : j < if 4 = 4 then wN h else if 4 = 5 then shN h else if chL h < sN (chT h) (4 / 2) then tK (chT h) else 0
    --> ⊢ Rapid (stp fun c => if c = wC h j then 1 else 0) ∧ (∀ c < nR, LinC c (stp fun c => if c = wC h j then 1 else 0) fun q => pL 0 c q * lsc (if c = wC h j then 1 else 0) q) ∧ ∀ (r : ℝ), rr nR ≤ r → |stp (fun c => if c = wC h j then 1 else 0) r| ≤ if 4 = 5 then ∑ a ∈ range (prN h), gTail (shC (shO h + j) a) (prB h a) (chL h + 2) else 0
    exact ⟨rap_stp _, fun c hc => ((lin_pow 0 c).smul (stp_cst F (fun c => if c = wC h j then 1 else 0) hc)).c (by simp) fun q => rfl, fun r k => by simp [stp_out F _ k]⟩
  --> d4 : ¬d = 4  ⊢ (long)
  by_cases d5 : d = 5
  --> d5 : d = 5  ⊢ (long)
  · simp only [if_neg d4, if_pos d5] at hj ⊢
    --> hj : j < shN h
    --> ⊢ (Rapid fun r => r ^ 2 * shF (shO h + j) r) ∧ (∀ c < nR, LinC c (fun r => r ^ 2 * shF (shO h + j) r) fun q => shLin (shO h + j) c q) ∧ ∀ (r : ℝ), rr nR ≤ r → |r ^ 2 * shF (shO h + j) r| ≤ ∑ a ∈ range (prN h), gTail (shC (shO h + j) a) (prB h a) (chL h + 2)
    have p := (G.2.1 h hh).2
    --> p : ∀ a < prN h, 0 < prB h a ∧ ↑(chL h + 2) ≤ prB h a * rr nR
    have e := (G.2.1 h hh).1 j hj
    --> e : shH (shO h + j) = h
    generalize shO h + j = s at e; subst e
    --> s : ℕ;  hh : shH s < nCh;  ht : chT (shH s) < nTy;  hj : j < shN (shH s)
    --> p : ∀ a < prN (shH s), 0 < prB (shH s) a ∧ ↑(chL (shH s) + 2) ≤ prB (shH s) a * rr nR
    --> ⊢ (Rapid fun r => r ^ 2 * shF s r) ∧ (∀ c < nR, LinC c (fun r => r ^ 2 * shF s r) fun q => shLin s c q) ∧ ∀ (r : ℝ), rr nR ≤ r → |r ^ 2 * shF s r| ≤ ∑ a ∈ range (prN (shH s)), gTail (shC s a) (prB (shH s) a) (chL (shH s) + 2)
    have e : ∀ r, r ^ 2 * shF s r = r ^ (chL (shH s) + 2) * gs (prN (shH s)) (shC s) (prB (shH s)) r := fun r => by rw [shF]; /-> r : ℝ  ⊢ r ^ 2 * (r ^ chL (shH s) * gs (prN (shH s)) (shC s) (prB (shH s)) r) = r ^ (chL (shH s) + 2) * gs (prN (shH s)) (shC s) (prB (shH s)) r -/ ring
    exact ⟨rap_pow (rap_shF G hh) 2, fun c hc => ((Tay.gs (a := rr c) (3 + oF) (c := shC s) fun a ha => (p a ha).1.le).pt (rr0 F hc.le) _ (shY c s) fun o => rfl).c e fun q => rfl,
      fun r k => e r ▸ gs_tail _ (by linarith [F.1.2.1]) (fun a ha => (p a ha).2) k⟩
  --> d5 : ¬d = 5  ⊢ (long)
  simp only [if_neg d4, if_neg d5] at hj ⊢
  --> hj : j < if chL h < sN (chT h) (d / 2) then tK (chT h) else 0  ⊢ (long)
  split_ifs at hj with hl; swap; /-> hl : ¬chL h < sN (chT h) (d / 2);  hj : j < 0  ⊢ (long) -/ omega
  --> hl : chL h < sN (chT h) (d / 2);  hj : j < tK (chT h)  ⊢ (long)
  by_cases d2 : d % 2 = 0
  --> d2 : d % 2 = 0  ⊢ (long)
  · simp only [if_pos d2]
    --> ⊢ (Rapid fun r => r ^ 2 * sF (chT h) (d / 2) j (chL h) r) ∧ (∀ c < nR, LinC c (fun r => r ^ 2 * sF (chT h) (d / 2) j (chL h) r) fun q => pL 2 c q * lsc (sV (d / 2) (uO (chT h) (chL h) + j) c) q) ∧ ∀ (r : ℝ), rr nR ≤ r → |r ^ 2 * sF (chT h) (d / 2) j (chL h) r| ≤ 0
    exact ⟨rap_pow (rap_sF _ _ _ _) 2, fun c hc => by rw [sF, if_pos hl]; exact (lin_pow 2 c).smul (stp_cst F _ hc), fun r k => by simp [o r k]⟩
  --> d2 : ¬d % 2 = 0  ⊢ (long)
  · simp only [if_neg d2]
    --> ⊢ (Rapid fun r => r ^ 2 * PP (tN (chT h)) (gm' (chT h) j) (sF (chT h) (1 - d / 2) j) (chL h) r) ∧ (∀ c < nR, LinC c (fun r => r ^ 2 * PP (tN (chT h)) (gm' (chT h) j) (sF (chT h) (1 - d / 2) j) (chL h) r) fun q => ppL (chT h) (1 - d / 2) j (chL h) c q) ∧ ∀ (r : ℝ), rr nR ≤ r → |r ^ 2 * PP (tN (chT h)) (gm' (chT h) j) (sF (chT h) (1 - d / 2) j) (chL h) r| ≤ 0
    exact ⟨rap_pow (rap_PP2 T ht _ _ _) 2, fun c hc => lin_PP T F G ht (by omega) hj _ hc, fun r k => by simp [PP, o r k]⟩
omit T F in
theorem qf_chG (hh : h < nCh) (s) : qf (rOf h 6) (chG h) s = ∑ c ∈ range nR, (∑ i ∈ range (rOf h 6), rG (rO h + i) c * s i) ^ 2 / cPv h c + ∑ i ∈ range (rOf h 6), (rEr (rO h + i) + rEp (rO h + i)) * s i ^ 2 := by
  obtain ⟨-, -, w, -⟩ := G.2.2.1 h hh
  --> w : ∀ i < rOf h 6, rH (rO h + i) = h ∧ rK (rO h + i) < 6 ∧ rJ (rO h + i) < rCnt h (rK (rO h + i)) ∧ 0 < rW (rO h + i) ∧ 0 < rEp (rO h + i)
  unfold chG; rw [qf_add, qf_diag]; congr 1
  --> ⊢ qf (rOf h 6) (fun i j => if j ≤ i then rGG (rO h + i) j else rGG (rO h + j) i) s = …
  simp only [sq, sum_mul_sum, sum_div]; rw [sum_comm]; refine sumc fun i hi => ?_
  --> i : ℕ;  hi : i < rOf h 6
  --> ⊢ ∑ j ∈ range (rOf h 6), … i j * (s i * s j) = ∑ x ∈ range nR, ∑ i_1 ∈ range (rOf h 6), rG (rO h + i) x * s i * (rG (rO h + i_1) x * s i_1) / cPv h x
  rw [sum_comm]; refine sumc fun j hj => ?_
  --> j : ℕ;  hj : j < rOf h 6
  --> ⊢ … = ∑ x ∈ range nR, rG (rO h + i) x * s i * (rG (rO h + j) x * s j) / cPv h x
  simp only [rGG, (w i hi).1, (w j hj).1, add_le_add_iff_left]
  --> ⊢ (if j ≤ i then if j ≤ i then rDot h (rO h + i) (rO h + j) else 0 else if i ≤ j then rDot h (rO h + j) (rO h + i) else 0) * (s i * s j) = …
  split_ifs <;> first | omega | (rw [rDot, sum_mul]; exact sumc fun c _ => by rw [cIp]; ring)
theorem dual (hh : h < nCh) {R : ℝ → ℝ} (hR : Test R) (s : ℕ → ℝ) :
    2 * ∑ i ∈ range (rOf h 6), (∫ r in Set.Ioi 0, kF h (rK (rO h + i)) (rJ (rO h + i)) r * R r) * s i ≤
      EN (chT h) (chL h) R + ∑ c ∈ range nR, (∑ i ∈ range (wN h), if c = wC h i then wL h i else 0) * cI R c ^ 2 + qf (rOf h 6) (chG h) s := by
  obtain ⟨-, -, w, w1⟩ := G.2.2.1 h hh
  --> w : ∀ i < rOf h 6, rH (rO h + i) = h ∧ rK (rO h + i) < 6 ∧ rJ (rO h + i) < rCnt h (rK (rO h + i)) ∧ 0 < rW (rO h + i) ∧ 0 < rEp (rO h + i)
  --> w1 : ∑ i ∈ range (rOf h 6), rW (rO h + i) ≤ 1
  obtain ⟨ht, hp⟩ := F.2.2.1 h hh
  --> ht : chT h < nTy;  hp : ∀ c < nR, 0 < cS h c ∧ 0 < cPv h c
  obtain ⟨-, t0, hw⟩ := F.2.1 _ ht
  --> t0 : 0 < tTau (chT h)
  --> hw : ∀ c < nR, 0 ≤ tTh (chT h) c ∧ 0 ≤ tW (chT h) c ∧ tW (chT h) c ≤ 1 ∧ 0 < tNu (chT h) c
  have ro := fun i hi => row_ok T F G hh (w i hi).2.2.1
  --> ro : ∀ i < rOf h 6, Rapid (kF h (rK (rO h + i)) (rJ (rO h + i))) ∧ (∀ c < nR, LinC c (kF h (rK (rO h + i)) (rJ (rO h + i))) (kLin h (rK (rO h + i)) (rJ (rO h + i)) c)) ∧ ∀ (r : ℝ), rr nR ≤ r → |kF h (rK (rO h + i)) (rJ (rO h + i)) r| ≤ kTail h (rK (rO h + i)) (rJ (rO h + i))
  have cs := wcs (fun i hi => (w i hi).2.2.2.1) w1 s
  --> cs : ∀ (u : ℕ → ℝ), (∑ i ∈ range (rOf h 6), u i * |s i|) ^ 2 ≤ ∑ i ∈ range (rOf h 6), u i ^ 2 / rW (rO h + i) * s i ^ 2
  have D := dual1 F T hh hR (φ := fun r => ∑ i ∈ range (rOf h 6), kF h (rK (rO h + i)) (rJ (rO h + i)) r * s i)
    (slow_sum fun i hi => (ro i hi).1.slow.mul (by fun_prop)) (M := fun c q => ∑ i ∈ range (rOf h 6), rLin (rO h + i) c q * lsc (s i) q)
    (fun c hc => Lin.sum fun i hi => by simp only [rLin, (w i hi).1]; /-> c : ℕ;  hc : c < nR;  i : ℕ;  hi : i < rOf h 6  ⊢ Lin (rr c) (rr (c + 1)) (fun r => … * s i) fun q => kLin h (rK (rO h + i)) (rJ (rO h + i)) c q * lsc (s i) q -/ exact ((ro i hi).2.1 c hc).smul (.const _))
    (B := ∑ i ∈ range (rOf h 6), kTail h (rK (rO h + i)) (rJ (rO h + i)) * |s i|)
    (fun r k => (abs_sum_le_sum_abs _ _).trans (suml fun i hi => by rw [abs_mul]; gcongr; /-> r : ℝ;  k : rr nR ≤ r;  i : ℕ;  hi : i < rOf h 6  ⊢ |kF h (rK (rO h + i)) (rJ (rO h + i)) r| ≤ kTail h (rK (rO h + i)) (rJ (rO h + i)) -/ exact (ro i hi).2.2 r k))
    (fun c => ∑ i ∈ range (rOf h 6), rG (rO h + i) c * s i) (fun c => by
      --> c : ℕ
      --> ⊢ ∑ i ∈ range (rOf h 6), rG (rO h + i) c * s i = (rr (c + 1) - rr c) * ∑ i ∈ range (rOf h 6), rLin (rO h + i) c 0 * lsc (s i) 0 + if c = 0 then 0 else cK h (c - 1) / cPv h (c - 1) * ∑ i ∈ range (rOf h 6), rG (rO h + i) (c - 1) * s i
      split_ifs with k <;> simp only [add_zero, mul_sum, ← sum_add_distrib] <;> refine sumc fun i hi => ?_ <;> (conv_lhs => rw [rG]) <;> simp [k, rB, lsc, (w i hi).1] <;> ring)
  have e : ∫ r in Set.Ioi 0, (∑ i ∈ range (rOf h 6), kF h (rK (rO h + i)) (rJ (rO h + i)) r * s i) * R r = ∑ i ∈ range (rOf h 6), (∫ r in Set.Ioi 0, kF h (rK (rO h + i)) (rJ (rO h + i)) r * R r) * s i := by
    simp only [sum_mul, ← integral_mul_const, mul_right_comm _ (s _)]
    --> ⊢ ∫ (r : ℝ) in Set.Ioi 0, ∑ x ∈ range (rOf h 6), kF h (rK (rO h + x)) (rJ (rO h + x)) r * R r * s x = ∑ x ∈ range (rOf h 6), ∫ (a : ℝ) in Set.Ioi 0, kF h (rK (rO h + x)) (rJ (rO h + x)) a * R a * s x
    refine integral_finset_sum _ fun i hi => Integrable.integrableOn ?_
    --> i : ℕ;  hi : i ∈ range (rOf h 6)
    --> ⊢ Integrable (fun r => kF h (rK (rO h + i)) (rJ (rO h + i)) r * R r * s i) volume
    have a := (ro i (mem_range.1 hi)).1; have := hR.rapid; generalize kF h _ _ = f at a; /-> this : Rapid R;  f : ℝ → ℝ;  a : Rapid f  ⊢ Integrable (fun r => f r * R r * s i) volume -/ fun_prop
  rw [e] at D; rw [qf_chG G hh]
  --> ⊢ … ≤ … + (∑ c ∈ range nR, (∑ i ∈ range (rOf h 6), rG (rO h + i) c * s i) ^ 2 / cPv h c + ∑ i ∈ range (rOf h 6), (rEr (rO h + i) + rEp (rO h + i)) * s i ^ 2)
  have a : ∑ c ∈ range nR, cEr h c (∑ i ∈ range (rOf h 6), rLin (rO h + i) c 1 * lsc (s i) 1) (∑ i ∈ range (rOf h 6), rLin (rO h + i) c 2 * lsc (s i) 2) ≤
      ∑ i ∈ range (rOf h 6), (∑ c ∈ range nR, cEr h c (rLin (rO h + i) c 1) |rLin (rO h + i) c 2|) / rW (rO h + i) * s i ^ 2 := by
    simp only [sum_div, sum_mul]; rw [sum_comm]; refine suml fun c hc => ?_
    --> c : ℕ;  hc : c < nR
    --> ⊢ … ≤ ∑ x ∈ range (rOf h 6), cEr h c (rLin (rO h + x) c 1) |rLin (rO h + x) c 2| / rW (rO h + x) * s x ^ 2
    have d0 := sub_pos.2 (F.1.2.2 c hc); have S0 := (hp c hc).1
    --> d0 : 0 < rr (c + 1) - rr c;  S0 : 0 < cS h c
    have m0 : 0 < cMu h c := mul_pos S0 (hw c hc).2.2.2
    have b : ∀ q, |∑ i ∈ range (rOf h 6), rLin (rO h + i) c q * lsc (s i) q| ≤ ∑ i ∈ range (rOf h 6), |rLin (rO h + i) c q| * |s i| := fun q =>
      (abs_sum_le_sum_abs _ _).trans (suml fun i _ => by unfold lsc; /-> q i : ℕ;  x✝ : i < rOf h 6  ⊢ |rLin (rO h + i) c q * if q < 2 then s i else |s i|| ≤ |rLin (rO h + i) c q| * |s i| -/ split_ifs <;> simp)
    have b1 := b 1; have b2 := abs_le.1 (b 2)
    --> b1 : |∑ i ∈ range (rOf h 6), rLin (rO h + i) c 1 * lsc (s i) 1| ≤ ∑ i ∈ range (rOf h 6), |rLin (rO h + i) c 1| * |s i|
    --> b2 : -∑ i ∈ range (rOf h 6), |rLin (rO h + i) c 2| * |s i| ≤ ∑ i ∈ range (rOf h 6), rLin (rO h + i) c 2 * lsc (s i) 2 ∧ ∑ i ∈ range (rOf h 6), rLin (rO h + i) c 2 * lsc (s i) 2 ≤ ∑ i ∈ range (rOf h 6), |rLin (rO h + i) c 2| * |s i|
    generalize ∑ i ∈ range (rOf h 6), rLin (rO h + i) c 1 * lsc (s i) 1 = x at b1
    --> x : ℝ;  b1 : |x| ≤ ∑ i ∈ range (rOf h 6), |rLin (rO h + i) c 1| * |s i|  ⊢ cEr h c x … ≤ …
    generalize ∑ i ∈ range (rOf h 6), rLin (rO h + i) c 2 * lsc (s i) 2 = y at b2
    --> y : ℝ
    --> b2 : -∑ i ∈ range (rOf h 6), |rLin (rO h + i) c 2| * |s i| ≤ y ∧ y ≤ ∑ i ∈ range (rOf h 6), |rLin (rO h + i) c 2| * |s i|
    --> ⊢ cEr h c x y ≤ …
    have c2 := (sq_le_sq' b2.1 b2.2).trans (cs _)
    --> c2 : y ^ 2 ≤ ∑ i ∈ range (rOf h 6), |rLin (rO h + i) c 2| ^ 2 / rW (rO h + i) * s i ^ 2
    have c1 := (sq_le_sq' (a := |x| + y) (by simp only [add_mul, sum_add_distrib]; linarith [abs_nonneg x, b2.1]) (by simp only [add_mul, sum_add_distrib]; linarith [b2.2])).trans (cs fun i => |rLin (rO h + i) c 1| + |rLin (rO h + i) c 2|)
    --> c1 : (|x| + y) ^ 2 ≤ ∑ i ∈ range (rOf h 6), (|rLin (rO h + i) c 1| + |rLin (rO h + i) c 2|) ^ 2 / rW (rO h + i) * s i ^ 2
    refine (mul_le_mul_of_nonneg_left (add_le_add (div_le_div_of_nonneg_right c1 S0.le) (div_le_div_of_nonneg_right c2 m0.le)) d0.le).trans_eq ?_
    --> ⊢ (rr (c + 1) - rr c) * ((∑ i ∈ range (rOf h 6), (|rLin (rO h + i) c 1| + |rLin (rO h + i) c 2|) ^ 2 / rW (rO h + i) * s i ^ 2) / cS h c + (∑ i ∈ range (rOf h 6), |rLin (rO h + i) c 2| ^ 2 / rW (rO h + i) * s i ^ 2) / cMu h c) = …
    rw [sum_div, sum_div, ← sum_add_distrib, mul_sum]; /-> ⊢ ∑ i ∈ range (rOf h 6), (rr (c + 1) - rr c) * (… / cS h c + … / cMu h c) = … -/ exact sumc fun i _ => by rw [cEr]; /-> i : ℕ;  x✝ : i < rOf h 6  ⊢ … = (rr (c + 1) - rr c) * ((|rLin (rO h + i) c 1| + |rLin (rO h + i) c 2|) ^ 2 / cS h c + |rLin (rO h + i) c 2| ^ 2 / cMu h c) / rW (rO h + i) * s i ^ 2 -/ ring
  have b := mul_le_mul_of_nonneg_right (div_le_div_of_nonneg_right (cs fun i => kTail h (rK (rO h + i)) (rJ (rO h + i))) t0.le) pi_pos.le
  --> b : (∑ i ∈ range (rOf h 6), kTail h (rK (rO h + i)) (rJ (rO h + i)) * |s i|) ^ 2 / tTau (chT h) * π ≤ (∑ i ∈ range (rOf h 6), kTail h (rK (rO h + i)) (rJ (rO h + i)) ^ 2 / rW (rO h + i) * s i ^ 2) / tTau (chT h) * π
  have d := (add_le_add a b).trans (c := ∑ i ∈ range (rOf h 6), (rEr (rO h + i) + rEp (rO h + i)) * s i ^ 2) (by
    --> ⊢ ∑ i ∈ range (rOf h 6), (∑ c ∈ range nR, cEr h c (rLin (rO h + i) c 1) |rLin (rO h + i) c 2|) / rW (rO h + i) * s i ^ 2 + (∑ i ∈ range (rOf h 6), kTail h (rK (rO h + i)) (rJ (rO h + i)) ^ 2 / rW (rO h + i) * s i ^ 2) / tTau (chT h) * π ≤ …
    rw [sum_div, sum_mul, ← sum_add_distrib]
    --> ⊢ ∑ x ∈ range (rOf h 6), ((∑ c ∈ range nR, cEr h c (rLin (rO h + x) c 1) |rLin (rO h + x) c 2|) / rW (rO h + x) * s x ^ 2 + kTail h (rK (rO h + x)) (rJ (rO h + x)) ^ 2 / rW (rO h + x) * s x ^ 2 / tTau (chT h) * π) ≤ …
    refine suml fun i hi => le_trans (le_of_eq ?_) (mul_le_mul_of_nonneg_right (le_add_of_nonneg_right (w i hi).2.2.2.2.le) (sq_nonneg _))
    --> i : ℕ;  hi : i < rOf h 6
    --> ⊢ (∑ c ∈ range nR, cEr h c (rLin (rO h + i) c 1) |rLin (rO h + i) c 2|) / rW (rO h + i) * s i ^ 2 + kTail h (rK (rO h + i)) (rJ (rO h + i)) ^ 2 / rW (rO h + i) * s i ^ 2 / tTau (chT h) * π = rEr (rO h + i) * s i ^ 2
    rw [rEr, (w i hi).1]; /-> ⊢ … = (∑ c ∈ range nR, cEr h c (rLin (rO h + i) c 1) |rLin (rO h + i) c 2| + kTail h (rK (rO h + i)) (rJ (rO h + i)) ^ 2 / tTau (chT h) * π) / rW (rO h + i) * s i ^ 2 -/ ring)
  --> d : ∑ c ∈ range nR, cEr h c (∑ i ∈ range (rOf h 6), rLin (rO h + i) c 1 * lsc (s i) 1) (∑ i ∈ range (rOf h 6), rLin (rO h + i) c 2 * lsc (s i) 2) + (∑ i ∈ range (rOf h 6), kTail h (rK (rO h + i)) (rJ (rO h + i)) * |s i|) ^ 2 / tTau (chT h) * π ≤ ∑ i ∈ range (rOf h 6), (rEr (rO h + i) + rEp (rO h + i)) * s i ^ 2
  linarith
omit T in
theorem qf_M (hh : h < nCh) {R : ℝ → ℝ} (hR : Test R) :
    qf (rOf h 6) (fun i j => rM (rO h + i) j) (fun i => ∫ r in Set.Ioi 0, kF h (rK (rO h + i)) (rJ (rO h + i)) r * R r) =
      NR (chT h) (chL h) (rp · R) - ∑ c ∈ range nR, (∑ i ∈ range (wN h), if c = wC h i then wL h i else 0) * cI R c ^ 2 - ∑ j ∈ range (shN h), shG (shO h + j) * rp (shF (shO h + j)) R ^ 2 := by
  obtain ⟨o0, o, w, -⟩ := G.2.2.1 h hh
  --> o0 : rOf h 0 = 0
  --> o : ∀ d < 6, rOf h (d + 1) = rOf h d + rCnt h d ∧ ∀ j < rCnt h d, rK (rO h + (rOf h d + j)) = d ∧ rJ (rO h + (rOf h d + j)) = j
  --> w : ∀ i < rOf h 6, rH (rO h + i) = h ∧ rK (rO h + i) < 6 ∧ rJ (rO h + i) < rCnt h (rK (rO h + i)) ∧ 0 < rW (rO h + i) ∧ 0 < rEp (rO h + i)
  have B : ∀ g : ℕ → ℕ → ℝ, ∑ i ∈ range (rOf h 6), g (rK (rO h + i)) (rJ (rO h + i)) = ∑ d ∈ range 6, ∑ j ∈ range (rCnt h d), g d j := fun g =>
    sum_blocks _ g 6 o0 fun d hd => ⟨(o d hd).1, fun j hj => by rw [((o d hd).2 j hj).1, ((o d hd).2 j hj).2]⟩
  obtain ⟨z, hz⟩ : ∃ z : ℕ → ℕ → ℝ, ∀ d j, ∫ r in Set.Ioi 0, kF h d j r * R r = z d j := ⟨_, fun _ _ => rfl⟩
  simp only [hz]
  --> ⊢ (qf (rOf h 6) (fun i j => rM (rO h + i) j) fun i => z (rK (rO h + i)) (rJ (rO h + i))) = …
  trans ∑ d ∈ range 6, ∑ j ∈ range (rCnt h d), ∑ e ∈ range 6, ∑ k ∈ range (rCnt h e), kM h d j e k * (z d j * z e k)
  --> ⊢ … = ∑ d ∈ range 6, ∑ j ∈ range (rCnt h d), ∑ e ∈ range 6, ∑ k ∈ range (rCnt h e), kM h d j e k * (z d j * z e k)
  · rw [← B]; refine sumc fun i hi => ?_
    --> i : ℕ;  hi : i < rOf h 6
    --> ⊢ ∑ j ∈ range (rOf h 6), (fun i j => rM (rO h + i) j) i j * ((fun i => z (rK (rO h + i)) (rJ (rO h + i))) i * (fun i => z (rK (rO h + i)) (rJ (rO h + i))) j) = ∑ e ∈ range 6, ∑ k ∈ range (rCnt h e), kM h (rK (rO h + i)) (rJ (rO h + i)) e k * (z (rK (rO h + i)) (rJ (rO h + i)) * z e k)
    rw [← B]; /-> ⊢ … = ∑ i_1 ∈ range (rOf h 6), kM h (rK (rO h + i)) (rJ (rO h + i)) (rK (rO h + i_1)) (rJ (rO h + i_1)) * (z (rK (rO h + i)) (rJ (rO h + i)) * z (rK (rO h + i_1)) (rJ (rO h + i_1))) -/ exact sumc fun j hj => by simp only [rM, (w i hi).1, if_pos hj]
  --> ⊢ ∑ d ∈ range 6, ∑ j ∈ range (rCnt h d), ∑ e ∈ range 6, ∑ k ∈ range (rCnt h e), kM h d j e k * (z d j * z e k) = …
  have z4 : ∑ c ∈ range nR, (∑ i ∈ range (wN h), if c = wC h i then wL h i else 0) * cI R c ^ 2 = ∑ j ∈ range (wN h), wL h j * (z 4 j * z 4 j) := by
    simp only [sum_mul]; rw [sum_comm]; refine sumc fun j _ => ?_
    --> j : ℕ;  x✝ : j < wN h
    --> ⊢ ∑ x ∈ range nR, (if x = wC h j then wL h j else 0) * cI R x ^ 2 = wL h j * (z 4 j * z 4 j)
    rw [← hz, kF, if_pos rfl, stp_int F _ hR.rapid.slow]; /-> ⊢ … = wL h j * ((∑ c ∈ range nR, (if c = wC h j then 1 else 0) * cI R c) * ∑ c ∈ range nR, (if c = wC h j then 1 else 0) * cI R c) -/ by_cases k : wC h j < nR <;> simp [k, sq]
  have z5 : ∀ j, rp (shF (shO h + j)) R = z 5 j := fun j => by simp [← hz, kF, rp, mul_assoc]
  have z0 : ∀ j, rp (sF (chT h) 0 j (chL h)) R = z 0 j := fun j => by simp [← hz, kF, rp, mul_assoc]
  have z2 : ∀ j, rp (sF (chT h) 1 j (chL h)) R = z 2 j := fun j => by simp [← hz, kF, rp, mul_assoc]
  have z1 : ∀ j, rp (PP (tN (chT h)) (gm' (chT h) j) (sF (chT h) 1 j) (chL h)) R = z 1 j := fun j => by simp [← hz, kF, rp, mul_assoc]
  have z3 : ∀ j, rp (PP (tN (chT h)) (gm' (chT h) j) (sF (chT h) 0 j) (chL h)) R = z 3 j := fun j => by simp [← hz, kF, rp, mul_assoc]
  have N : NR (chT h) (chL h) (rp · R) = ∑ j ∈ range (tK (chT h)), (z 0 j * z 1 j - z 2 j * z 3 j + kMd h 0 0 j * (z 0 j * z 0 j) + ∑ k ∈ range (tK (chT h)),
      (sWW (chT h) (chL h) j k 0 j 1 k * (z 2 j * z 0 k) - sWW (chT h) (chL h) j k 0 k 1 j * (z 0 j * z 2 k) - (sWW (chT h) (chL h) j k 0 j 0 k * (z 2 j * z 2 k) - sWW (chT h) (chL h) j k 1 k 1 j * (z 0 j * z 0 k)))) := by
    refine sumc fun j hj => ?_
    --> j : ℕ;  hj : j < tK (chT h)  ⊢ (long)
    simp only [z0, z1, z2, z3]; congr 1
    --> ⊢ z 0 j * z 1 j - z 2 j * z 3 j - nB (tN (chT h)) (sF (chT h) 1 j) * (z 0 j * z 0 j) = …
    · simp only [kMd, nB, sG_eq F hj hj, and_self, if_true]; /-> ⊢ z 0 j * z 1 j - z 2 j * z 3 j - (2 * ∑ l ∈ range (tN (chT h)), kap l l 0 * rp (sF (chT h) 1 j l) (sF (chT h) 1 j l)) * (z 0 j * z 0 j) = z 0 j * z 1 j - z 2 j * z 3 j + -(2 * ∑ l ∈ range (tN (chT h)), kap l l 0 * rp (sF (chT h) 1 j l) (sF (chT h) 1 j l)) * (z 0 j * z 0 j) -/ ring
    · refine sumc fun k hk => ?_
      --> k : ℕ;  hk : k < tK (chT h)
      --> ⊢ WW (tN (chT h)) (YI (tY (chT h)) j k) (sF (chT h) 0 j) (sF (chT h) 1 k) (chL h) * (z 2 j * z 0 k) - WW (tN (chT h)) (YI (tY (chT h)) j k) (sF (chT h) 0 k) (sF (chT h) 1 j) (chL h) * (z 2 k * z 0 j) - (WW (tN (chT h)) (YI (tY (chT h)) j k) (sF (chT h) 0 j) (sF (chT h) 0 k) (chL h) * (z 2 j * z 2 k) - WW (tN (chT h)) (YI (tY (chT h)) j k) (sF (chT h) 1 k) (sF (chT h) 1 j) (chL h) * (z 0 k * z 0 j)) = … - …
      simp only [sWW, WW, YI, sG_eq F hj hk, sG_eq F hk hj, mul_sum, mul_assoc, mul_comm (z _ k) (z 0 j)]
  rw [N, z4]; simp only [z5, sq]
  have y0 : ¬chL h < sN (chT h) 0 → ∀ j, z 0 j = 0 := fun k j => by rw [← z0, sF0 k]
  have y2 : ¬chL h < sN (chT h) 1 → ∀ j, z 2 j = 0 := fun k j => by rw [← z2, sF0 k]
  have dg : ∀ (n) (f : ℕ → ℝ), ∑ j ∈ range n, (if j < n then f j else 0) = ∑ j ∈ range n, f j := fun n f => sumc fun j k => if_pos k
  by_cases a : chL h < sN (chT h) 0 <;> by_cases b : chL h < sN (chT h) 1 <;> (try replace y0 := y0 a) <;> (try replace y2 := y2 b) <;>
    simp [sum_range_succ, rCnt, a, b, y0, y2, kM, kMd, add_mul, sum_add_distrib, dg] <;> ring
theorem chan (hh : h < nCh) {R : ℝ → ℝ} (hR : Test R) :
    ∑ j ∈ range (shN h), shG (shO h + j) * rp (shF (shO h + j)) R ^ 2 ≤ EN (chT h) (chL h) R + NR (chT h) (chL h) (rp · R) := by
  obtain ⟨-, -, w, -⟩ := G.2.2.1 h hh
  --> w : ∀ i < rOf h 6, rH (rO h + i) = h ∧ rK (rO h + i) < 6 ∧ rJ (rO h + i) < rCnt h (rK (rO h + i)) ∧ 0 < rW (rO h + i) ∧ 0 < rEp (rO h + i)
  obtain ⟨ht, hp⟩ := F.2.2.1 h hh
  --> ht : chT h < nTy;  hp : ∀ c < nR, 0 < cS h c ∧ 0 < cPv h c
  obtain ⟨-, t0, hw⟩ := F.2.1 _ ht
  --> t0 : 0 < tTau (chT h)
  --> hw : ∀ c < nR, 0 ≤ tTh (chT h) c ∧ 0 ≤ tW (chT h) c ∧ tW (chT h) c ≤ 1 ∧ 0 < tNu (chT h) c
  have e : ∀ i < rOf h 6, 0 < rEr (rO h + i) + rEp (rO h + i) := fun i hi => by
    --> i : ℕ;  hi : i < rOf h 6  ⊢ 0 < rEr (rO h + i) + rEp (rO h + i)
    obtain ⟨a, -, -, b, c⟩ := w i hi
    --> a : rH (rO h + i) = h;  b : 0 < rW (rO h + i);  c : 0 < rEp (rO h + i)
    rw [rEr, a]
    --> ⊢ 0 < (∑ c ∈ range nR, cEr h c (rLin (rO h + i) c 1) |rLin (rO h + i) c 2| + kTail h (rK (rO h + i)) (rJ (rO h + i)) ^ 2 / tTau (chT h) * π) / rW (rO h + i) + rEp (rO h + i)
    refine add_pos_of_nonneg_of_pos (div_nonneg (add_nonneg (sum_nonneg fun c hc => ?_) (by positivity)) b.le) c
    --> c : ℕ;  hc : c ∈ range nR  ⊢ 0 ≤ cEr h c (rLin (rO h + i) c 1) |rLin (rO h + i) c 2|
    rw [mem_range] at hc
    --> hc : c < nR
    have := sub_pos.2 (F.1.2.2 c hc); have := (hp c hc).1; have := (hw c hc).2.2.2
    --> this✝¹ : 0 < rr (c + 1) - rr c;  this✝ : 0 < cS h c;  this : 0 < tNu (chT h) c
    unfold cEr cMu; /-> ⊢ 0 ≤ (rr (c + 1) - rr c) * ((|rLin (rO h + i) c 1| + |rLin (rO h + i) c 2|) ^ 2 / cS h c + |rLin (rO h + i) c 2| ^ 2 / (cS h c * tNu (chT h) c)) -/ positivity
  have L := lowrank (M := fun i j => (rM (rO h + i) j + rM (rO h + j) i) / 2) (fun s k i hi => by
    --> s : ℕ → ℝ;  k : qf (rOf h 6) (chG h) s = 0;  i : ℕ;  hi : i < rOf h 6  ⊢ s i = 0
    by_contra n
    --> n : ¬s i = 0  ⊢ False
    rw [qf_chG G hh] at k
    --> k : ∑ c ∈ range nR, (∑ i ∈ range (rOf h 6), rG (rO h + i) c * s i) ^ 2 / cPv h c + ∑ i ∈ range (rOf h 6), (rEr (rO h + i) + rEp (rO h + i)) * s i ^ 2 = 0
    refine (add_pos_of_nonneg_of_pos (sum_nonneg fun c hc => div_nonneg (sq_nonneg _) (hp c (mem_range.1 hc)).2.le)
      (sum_pos' (fun j hj => mul_nonneg (e j (mem_range.1 hj)).le (sq_nonneg _)) ⟨i, mem_range.2 hi, mul_pos (e i hi) (by positivity)⟩)).ne' k)
    (dual T F G hh hR) (fun s => (psd_le (G.2.2.2.2.1 h hh) s).trans_eq (sumc fun i hi => sumc fun j hj => by
      --> s : ℕ → ℝ;  i : ℕ;  hi : i < rOf h 6;  j : ℕ;  hj : j < rOf h 6
      --> ⊢ (zG (rO h + i) j + ∑ a ∈ range (rOf h 6), zG (rO h + a) i * zP (rO h + a) j) * (s i * s j) = (fun i j => chG h i j + ∑ a ∈ range (rOf h 6), chG h a i * ∑ b ∈ range (rOf h 6), (rM (rO h + a) b + rM (rO h + b) a) / 2 * chG h b j) i j * (s i * s j)
      have g : ∀ i < rOf h 6, ∀ j < rOf h 6, zG (rO h + i) j = chG h i j := fun i hi j hj => by
        --> hi✝ : i✝ < rOf h 6;  hj✝ : j✝ < rOf h 6  ⊢ zG (rO h + i) j = chG h i j
        rw [zG, (w i hi).1, if_pos hj, Nat.add_sub_cancel_left]
      beta_reduce
      --> ⊢ … = (chG h i j + …) * (s i * s j)
      rw [g i hi j hj]; congr 2; refine sumc fun a ha => ?_
      --> a : ℕ;  ha : a < rOf h 6  ⊢ zG (rO h + a) i * zP (rO h + a) j = …
      rw [g a ha i hi, zP, (w a ha).1, if_pos hj, Nat.add_sub_cancel_left]; congr 1
      --> ⊢ ∑ b ∈ range (rOf h 6), … * zG (rO h + b) j = ∑ b ∈ range (rOf h 6), (rM (rO h + a) b + rM (rO h + b) a) / 2 * chG h b j
      exact sumc fun b hb => by rw [g b hb j hj]))
  --> L : 0 ≤ EN (chT h) (chL h) R + ∑ c ∈ range nR, (∑ i ∈ range (wN h), if c = wC h i then wL h i else 0) * cI R c ^ 2 + qf (rOf h 6) (fun i j => (rM (rO h + i) j + rM (rO h + j) i) / 2) fun i => ∫ (r : ℝ) in Set.Ioi 0, kF h (rK (rO h + i)) (rJ (rO h + i)) r * R r
  rw [qf_sym _ (fun i j => rM (rO h + i) j), qf_M F G hh hR] at L; /-> L : 0 ≤ … + ((NR (chT h) (chL h) fun x => rp x R) - ∑ c ∈ range nR, (∑ i ∈ range (wN h), if c = wC h i then wL h i else 0) * cI R c ^ 2 - ∑ j ∈ range (shN h), shG (shO h + j) * rp (shF (shO h + j)) R ^ 2) -/ linarith
omit T F in
theorem NR0 (ht : ty < nTy) {l} (hl : tN ty ≤ l) (R) : NR ty l (rp · R) = 0 := by
  have a := (G.1 ty ht).1 0 (by omega); have b := (G.1 ty ht).1 1 (by omega)
  --> a : sN ty 0 ≤ tN ty;  b : sN ty 1 ≤ tN ty
  simp [NR, NN, sF0 (ty := ty) (e := 0) (l := l) (by omega), sF0 (ty := ty) (e := 1) (l := l) (by omega)]
omit T F G in
theorem slow_loc {f : ℝ → ℝ} (h : Slow f) : LocallyIntegrable f := by
  obtain ⟨m, C, n, k⟩ := h
  exact (show Continuous fun x : ℝ => C * (1 + ‖x‖) ^ n by fun_prop).locallyIntegrable.mono m.aestronglyMeasurable (.of_forall fun x => (k x).trans (le_abs_self _))
theorem atom (ht : ty < nTy) (A : Space) {u : Space → ℝ} (hu : Test u) :
    ∑ b ∈ LM (tL ty), ∑ j ∈ range (shN (chI ty b.1)), shG (shO (chI ty b.1) + j) * (∫ x, tH A b (shF (shO (chI ty b.1) + j)) x * u x) ^ 2 ≤
      (∫ x, stp (tTh ty) ‖x - A‖ * (gradSq u x / 2) + UU ty ‖x - A‖ * u x ^ 2) + ∑ b ∈ LM (tN ty), NR ty b.1 fun R => ∫ x, tH A b R x * u x := by
  obtain ⟨n, s0, ci⟩ := G.2.2.2.1 ty ht
  --> n : tN ty ≤ tL ty;  s0 : shN (chI ty (tL ty)) = 0
  --> ci : ∀ l < tL ty + 1, chI ty l < nCh ∧ chT (chI ty l) = ty ∧ chL (chI ty l) = l
  have C := fun l hl R hR => chan T F G (ci l hl).1 (R := R) hR
  --> C : ∀ l < tL ty + 1, ∀ (R : ℝ → ℝ), Test R → ∑ j ∈ range (shN (chI ty l)), shG (shO (chI ty l) + j) * rp (shF (shO (chI ty l) + j)) R ^ 2 ≤ EN (chT (chI ty l)) (chL (chI ty l)) R + NR (chT (chI ty l)) (chL (chI ty l)) fun x => rp x R
  have sv := slow_Vh T ht
  --> sv : Slow (Vh ty)
  have S := sum_radialEnergy_le (w := stp (tTh ty)) (v := UU ty) A (tL ty) hu (fun r _ => stp_nn F (fun c hc => ((F.2.1 ty ht).2.2 c hc).1) r) (slow_loc (slow_stp _))
    (slow_loc (by simp only [V0_eq, V0]; fun_prop)) (rap_stp _).1 ((sv.1.add ((rap_stp _).1.add_const _)).sub (by fun_prop)) fun R hR => by
      --> R : ℝ → ℝ;  hR : Test R  ⊢ 0 ≤ radialEnergy (stp (tTh ty)) (UU ty) (tL ty) R
      have := C (tL ty) (by omega) R hR
      --> this : ∑ j ∈ range (shN (chI ty (tL ty))), shG (shO (chI ty (tL ty)) + j) * rp (shF (shO (chI ty (tL ty)) + j)) R ^ 2 ≤ EN (chT (chI ty (tL ty))) (chL (chI ty (tL ty))) R + NR (chT (chI ty (tL ty))) (chL (chI ty (tL ty))) fun x => rp x R
      obtain ⟨-, a, b⟩ := ci (tL ty) (by omega)
      --> a : chT (chI ty (tL ty)) = ty;  b : chL (chI ty (tL ty)) = tL ty
      simpa [a, b, s0, NR0 G ht n] using this
  --> S : ∑ l ∈ range (tL ty), ∑ m ∈ Icc (-↑l) ↑l, radialEnergy (stp (tTh ty)) (UU ty) l (partialWave A l m u) ≤ ∫ (x : Space), stp (tTh ty) ‖x - A‖ * (gradSq u x / 2) + UU ty ‖x - A‖ * u x ^ 2
  rw [sumLM] at S
  --> S : ∑ a ∈ LM (tL ty), radialEnergy (stp (tTh ty)) (UU ty) a.fst (partialWave A a.fst (↑a.snd - ↑a.fst) u) ≤ …
  have e : ∑ b ∈ LM (tN ty), (NR ty b.1 fun R => ∫ x, tH A b R x * u x) = ∑ b ∈ LM (tL ty), NR ty b.1 (rp · (pw A b u)) := by
    rw [← sum_subset (s₁ := LM (tN ty)) (s₂ := LM (tL ty)) (fun b k => mLM.2 ⟨(mLM.1 k).1.trans_le n, (mLM.1 k).2⟩) fun b k m => NR0 G ht (not_lt.1 fun l => m (mLM.2 ⟨l, (mLM.1 k).2⟩)) _]
    --> ⊢ … = ∑ x ∈ LM (tN ty), NR ty x.fst fun x_1 => rp x_1 (pw A x u)
    refine sum_congr rfl fun b _ => ?_
    --> b : I2;  x✝ : b ∈ LM (tN ty)
    --> ⊢ (NR ty b.fst fun R => ∫ (x : Space), tH A b R x * u x) = NR ty b.fst fun x => rp x (pw A b u)
    simp only [NR, NN, tH_pw A b (rap_sF _ _ _ _) hu.rapid, tH_pw A b (rap_PP2 T ht _ _ _) hu.rapid]
  rw [e]; refine le_trans ?_ (add_le_add S le_rfl)
  --> ⊢ … ≤ ∑ a ∈ LM (tL ty), radialEnergy (stp (tTh ty)) (UU ty) a.fst (partialWave A a.fst (↑a.snd - ↑a.fst) u) + ∑ b ∈ LM (tL ty), NR ty b.fst fun x => rp x (pw A b u)
  rw [← sum_add_distrib]; refine sum_le_sum fun b k => ?_
  --> b : I2;  k : b ∈ LM (tL ty)
  --> ⊢ … ≤ radialEnergy (stp (tTh ty)) (UU ty) b.fst (partialWave A b.fst (↑b.snd - ↑b.fst) u) + …
  have l : b.1 < tL ty + 1 := Nat.lt_succ_of_lt (mLM.1 k).1
  have := C _ l (pw A b u) (test_partialWave hu _ _ _)
  --> this : ∑ j ∈ range (shN (chI ty b.fst)), shG (shO (chI ty b.fst) + j) * rp (shF (shO (chI ty b.fst) + j)) (pw A b u) ^ 2 ≤ EN (chT (chI ty b.fst)) (chL (chI ty b.fst)) (pw A b u) + NR (chT (chI ty b.fst)) (chL (chI ty b.fst)) fun x => rp x (pw A b u)
  obtain ⟨hh, x, y⟩ := ci _ l
  --> hh : chI ty b.fst < nCh;  x : chT (chI ty b.fst) = ty;  y : chL (chI ty b.fst) = b.fst
  rw [x, y] at this
  --> this : … ≤ EN ty b.fst (pw A b u) + NR ty b.fst fun x => rp x (pw A b u)
  exact le_of_eq_of_le (sumc fun j hj => by rw [tH_pw A b (rap_shF G (by rwa [(G.2.1 _ hh).1 j hj])) hu.rapid]) this
end
end W
end
end

-- Module Box
def Box.Facts : Prop :=
  (∀ «A» : ℕ, «A» < (Numerics.«nC») → (((Numerics.«bxN» «A» (3 : ℕ)) = ((((Numerics.«bxN» «A» (0 : ℕ)) ^ (2 : ℕ)) + ((Numerics.«bxN» «A» (1 : ℕ)) ^ (2 : ℕ))) + ((Numerics.«bxN» «A» (2 : ℕ)) ^ (2 : ℕ)))) ∧ (((Numerics.«bxN» «A» (4 : ℕ)) = (1 : ℕ)) ∧ ((((∑ «k» ∈ Finset.range … (the rest restates the numerics in Lean)
section
noncomputable section
namespace W
open QM Real Finset Numerics MeasureTheory
def bP (A : ℕ) : Space := pt fun k => bxN A k
def bY (x : Space) : Space := (1000 : ℝ) • x + pt fun _ => 16384
theorem pt0 (X) : pt X 0 = X 0 := rfl
theorem pt1 (X) : pt X 1 = X 1 := rfl
theorem pt2 (X) : pt X 2 = X 2 := rfl
theorem quad1 {y v h : ℝ} (b t : ℝ) (k : |y - v| ≤ h) : b * y ^ 2 - 2 * y * t ≤ b * v ^ 2 - 2 * v * t + 2 * h * |b * v - t| + h ^ 2 * max b 0 := by
  have a1 : (y - v) * (b * v - t) ≤ h * |b * v - t| := (le_abs_self _).trans (by rw [abs_mul]; /-> ⊢ |y - v| * |b * v - t| ≤ h * |b * v - t| -/ gcongr)
  have a2 : b * (y - v) ^ 2 ≤ max b 0 * h ^ 2 := mul_le_mul (le_max_left _ _) (sq_le_sq' (abs_le.1 k).1 (abs_le.1 k).2) (sq_nonneg _) (le_max_right _ _)
  linarith
variable (T : Two.Facts) (F : Dual.Facts) (B : Box.Facts) {q k A ty : ℕ}
include B
theorem bnear (hA : A < nC) (x) : |‖bY x - bP A‖ - 1000 * ‖x - cP A‖| ≤ 0.000001 := by
  have e : 1000 * ‖x - cP A‖ = ‖(1000 : ℝ) • (x - cP A)‖ := by simp [norm_smul]
  rw [e]; refine (abs_norm_sub_norm_le _ _).trans (le_of_sq_le_sq ?_ (by norm_num))
  --> ⊢ ‖bY x - bP A - 1000 • (x - cP A)‖ ^ 2 ≤ 1e-6 ^ 2
  have := (B.1 A hA).2.2.1
  --> this : (∑ k ∈ range 3, (↑(bxN A k) - (1000 * cX A k + 16384)) ^ 2) * 1000000000000 ≤ 1
  simp only [sum_range_succ, sum_range_zero] at this
  --> this : (0 + (↑(bxN A 0) - (1000 * cX A 0 + 16384)) ^ 2 + (↑(bxN A 1) - (1000 * cX A 1 + 16384)) ^ 2 + (↑(bxN A 2) - (1000 * cX A 2 + 16384)) ^ 2) * 1000000000000 ≤ 1
  simp only [nsq, bY, bP, cP, PiLp.sub_apply, PiLp.add_apply, PiLp.smul_apply, smul_eq_mul, pt0, pt1, pt2]
  --> ⊢ (1000 * x.ofLp 0 + 16384 - ↑(bxN A 0) - 1000 * (x.ofLp 0 - cX A 0)) ^ 2 + (1000 * x.ofLp 1 + 16384 - ↑(bxN A 1) - 1000 * (x.ofLp 1 - cX A 1)) ^ 2 + (1000 * x.ofLp 2 + 16384 - ↑(bxN A 2) - 1000 * (x.ofLp 2 - cX A 2)) ^ 2 ≤ 1e-6 ^ 2
  linarith
theorem bxD_eq (hA : A < nC) (x y z : ℕ) : (bxD A x y z : ℝ) = ‖!₂[(x : ℝ), y, z] - bP A‖ ^ 2 := by
  rw [bxD, (B.1 A hA).1, Nat.cast_sub]
  --> ⊢ ↑(bxN A 0 ^ 2 + bxN A 1 ^ 2 + bxN A 2 ^ 2 + (x * x + y * y + z * z)) - ↑(2 * (x * bxN A 0 + y * bxN A 1 + z * bxN A 2)) = ‖!₂[↑x, ↑y, ↑z] - bP A‖ ^ 2
  · simp [nsq, bP, pt]; /-> ⊢ ↑(bxN A 0) ^ 2 + ↑(bxN A 1) ^ 2 + ↑(bxN A 2) ^ 2 + (↑x * ↑x + ↑y * ↑y + ↑z * ↑z) - 2 * (↑x * ↑(bxN A 0) + ↑y * ↑(bxN A 1) + ↑z * ↑(bxN A 2)) = (↑x - ↑(bxN A 0)) ^ 2 + (↑y - ↑(bxN A 1)) ^ 2 + (↑z - ↑(bxN A 2)) ^ 2 -/ ring
  --> ⊢ 2 * (x * bxN A 0 + y * bxN A 1 + z * bxN A 2) ≤ bxN A 0 ^ 2 + bxN A 1 ^ 2 + bxN A 2 ^ 2 + (x * x + y * y + z * z)
  · zify; /-> ⊢ 2 * (↑x * ↑(bxN A 0) + ↑y * ↑(bxN A 1) + ↑z * ↑(bxN A 2)) ≤ ↑(bxN A 0) ^ 2 + ↑(bxN A 1) ^ 2 + ↑(bxN A 2) ^ 2 + (↑x * ↑x + ↑y * ↑y + ↑z * ↑z) -/ nlinarith [sq_nonneg ((x : ℤ) - bxN A 0), sq_nonneg ((y : ℤ) - bxN A 1), sq_nonneg ((z : ℤ) - bxN A 2)]
include F
theorem bline (hq : q < nQ) (hk : k < 9) (ht : ty < nTy) (d : ℕ) {r s : ℝ} (r0 : 0 ≤ r) (s0 : 0 ≤ s) (e : |s - 1000 * r| ≤ 0.000001)
    (f : |s - √d| ≤ 1.733 * 2 ^ k) : stp (bxV q ty) r ≤ lnA (bxI q k ty d) + lnB (bxI q k ty d) * s ^ 2 := by
  obtain ⟨i, ei, il, lo, hi⟩ : ∃ i, bxI q k ty d = bxO q k ty + i ∧ i < bxL q k ty + 1 ∧ i * bxW k ≤ d ∧ (i < bxL q k ty → d ≤ (i + 1) * bxW k) := by
    refine ⟨_, rfl, ?_⟩
    --> ⊢ (if d < bxL q k ty * bxW k then d / bxW k else bxL q k ty) < bxL q k ty + 1 ∧ (if d < bxL q k ty * bxW k then d / bxW k else bxL q k ty) * bxW k ≤ d ∧ ((if d < bxL q k ty * bxW k then d / bxW k else bxL q k ty) < bxL q k ty → d ≤ ((if d < bxL q k ty * bxW k then d / bxW k else bxL q k ty) + 1) * bxW k)
    split_ifs with h
    --> h : d < bxL q k ty * bxW k
    --> ⊢ d / bxW k < bxL q k ty + 1 ∧ d / bxW k * bxW k ≤ d ∧ (d / bxW k < bxL q k ty → d ≤ (d / bxW k + 1) * bxW k)
    · have w : 0 < bxW k := Nat.pos_of_ne_zero fun z => by simp [z] at h
      exact ⟨Nat.lt_succ_of_lt ((Nat.div_lt_iff_lt_mul w).2 h), Nat.div_mul_le_self _ _, fun _ => ((Nat.div_lt_iff_lt_mul w).1 (Nat.lt_succ_self _)).le⟩
    --> h : ¬d < bxL q k ty * bxW k
    --> ⊢ bxL q k ty < bxL q k ty + 1 ∧ bxL q k ty * bxW k ≤ d ∧ (bxL q k ty < bxL q k ty → d ≤ (bxL q k ty + 1) * bxW k)
    · omega
  obtain ⟨a, a', b', b, g⟩ := B.2.2.1 ty ht q hq k hk i il
  --> a : bxC 0 (bxO q k ty + i) = 0 ∨ 1000 * rr (bxC 0 (bxO q k ty + i)) + 1.74 * ↑(2 ^ k) ≤ √↑(i * bxW k)
  --> a' : bxC 0 (bxO q k ty + i) ≤ nR;  b' : bxC 1 (bxO q k ty + i) ≤ nR
  --> b : i < bxL q k ty ∧ √↑((i + 1) * bxW k) + 1.74 * ↑(2 ^ k) ≤ 1000 * rr (bxC 1 (bxO q k ty + i)) ∨ bxC 1 (bxO q k ty + i) = nR ∧ 0 ≤ lnA (bxO q k ty + i) ∧ 0 ≤ lnB (bxO q k ty + i)
  --> g : ∀ c < bxC 1 (bxO q k ty + i), c < bxC 0 (bxO q k ty + i) ∨ bxV q ty c ≤ lnA (bxO q k ty + i) + lnB (bxO q k ty + i) * max (1000 * rr c - 1e-6) 0 ^ 2 ∧ bxV q ty c ≤ lnA (bxO q k ty + i) + lnB (bxO q k ty + i) * (1000 * rr (c + 1) + 1e-6) ^ 2
  rw [ei]; generalize bxO q k ty + i = j at *
  --> j : ℕ;  ei : bxI q k ty d = j
  --> a : bxC 0 j = 0 ∨ 1000 * rr (bxC 0 j) + 1.74 * ↑(2 ^ k) ≤ √↑(i * bxW k);  a' : bxC 0 j ≤ nR
  --> b' : bxC 1 j ≤ nR
  --> b : i < bxL q k ty ∧ … ≤ 1000 * rr (bxC 1 j) ∨ bxC 1 j = nR ∧ 0 ≤ lnA j ∧ 0 ≤ lnB j
  --> g : ∀ c < bxC 1 j, c < bxC 0 j ∨ bxV q ty c ≤ lnA j + lnB j * max (1000 * rr c - 1e-6) 0 ^ 2 ∧ bxV q ty c ≤ lnA j + lnB j * (1000 * rr (c + 1) + 1e-6) ^ 2
  --> ⊢ stp (bxV q ty) r ≤ lnA j + lnB j * s ^ 2
  rw [abs_le] at e f
  --> e : -1e-6 ≤ s - 1000 * r ∧ s - 1000 * r ≤ 1e-6
  --> f : -(1.733 * 2 ^ k) ≤ s - √↑d ∧ s - √↑d ≤ 1.733 * 2 ^ k
  have p : (1 : ℝ) ≤ 2 ^ k := one_le_pow₀ one_le_two
  rw [Nat.cast_pow, Nat.cast_ofNat] at a b
  --> a : bxC 0 j = 0 ∨ 1000 * rr (bxC 0 j) + 1.74 * 2 ^ k ≤ √↑(i * bxW k)
  --> b : i < bxL q k ty ∧ √↑((i + 1) * bxW k) + 1.74 * 2 ^ k ≤ 1000 * rr (bxC 1 j) ∨ …
  rcases cell_ex F r0 (bxC 1 j) with o | ⟨c, hc, m⟩
  --> o : rr (bxC 1 j) ≤ r
  · rcases b with ⟨l, b⟩ | ⟨l, b1, b2⟩
    --> l : i < bxL q k ty;  b : √↑((i + 1) * bxW k) + 1.74 * 2 ^ k ≤ 1000 * rr (bxC 1 j)
    · have := sqrt_le_sqrt ((Nat.cast_le (α := ℝ)).2 (hi l)); exfalso; /-> this : √↑d ≤ √↑((i + 1) * bxW k)  ⊢ False -/ linarith
    --> l : bxC 1 j = nR;  b1 : 0 ≤ lnA j;  b2 : 0 ≤ lnB j
    · rw [stp_out F _ (l ▸ o)]; /-> ⊢ 0 ≤ lnA j + lnB j * s ^ 2 -/ positivity
  --> c : ℕ;  hc : c < bxC 1 j;  m : r ∈ Set.Ico (rr c) (rr (c + 1))
  rw [stp_eq F _ (hc.trans_le b') m]
  --> ⊢ bxV q ty c ≤ lnA j + lnB j * s ^ 2
  rcases g c hc with l | ⟨g1, g2⟩
  --> l : c < bxC 0 j
  · have := rr_le F (c := c + 1) l a'; have := sqrt_le_sqrt ((Nat.cast_le (α := ℝ)).2 lo)
    --> this✝ : rr (c + 1) ≤ rr (bxC 0 j);  this : √↑(i * bxW k) ≤ √↑d
    exfalso; /-> ⊢ False -/ linarith [m.2, a.resolve_left (by omega)]
  --> g1 : bxV q ty c ≤ lnA j + lnB j * max (1000 * rr c - 1e-6) 0 ^ 2
  --> g2 : bxV q ty c ≤ lnA j + lnB j * (1000 * rr (c + 1) + 1e-6) ^ 2
  rcases le_total 0 (lnB j) with z | z
  --> z : 0 ≤ lnB j
  · exact g1.trans (add_le_add le_rfl (mul_le_mul_of_nonneg_left (pow_le_pow_left₀ (le_max_right _ _) (max_le (by linarith [m.1]) s0) 2) z))
  --> z : lnB j ≤ 0
  · exact g2.trans (add_le_add le_rfl (mul_le_mul_of_nonpos_left (pow_le_pow_left₀ s0 (by linarith [m.2]) 2) z))
include T
theorem bcell (hq : q < nQ) (hk : k < 9) (w : Space) (x y z : ℕ) (hx : |bY w 0 - x| ≤ 2 ^ k) (hy : |bY w 1 - y| ≤ 2 ^ k) (hz : |bY w 2 - z| ≤ 2 ^ k) :
    (∑ A ∈ range nC, stp (bxV q (cT A)) ‖w - cP A‖) * 10000000000 ≤ bxU q k x y z := by
  let I A := bxI q k (cT A) (bxD A x y z)
  let t (m) : ℝ := ∑ A ∈ range nC, ((bxB (I A) : ℝ) - 10000000) * bxN A m
  have e : bxU q k x y z = (∑ A ∈ range nC, ((bxA (I A) : ℝ) - 1000000000000)) * 10 + bxF (2 ^ k) x y z (t 0) (t 1) (t 2) (t 3) (t 4) := by
    have e (m) : t m = ∑ A ∈ range nC, (bxB (I A) : ℝ) * bxN A m - (∑ A ∈ range nC, (bxN A m : ℝ)) * 10000000 := by
      simp only [t, sum_mul, ← sum_sub_distrib]; /-> ⊢ ∑ A ∈ range nC, (↑(bxB (I A)) - 10000000) * ↑(bxN A m) = ∑ x ∈ range nC, (↑(bxB (I x)) * ↑(bxN x m) - ↑(bxN x m) * 10000000) -/ exact sum_congr rfl fun _ _ => by ring
    simp only [bxU, e, I, bxS, Nat.cast_sum, Nat.cast_mul, Nat.cast_ofNat, sum_sub_distrib, sum_const, card_range, nsmul_eq_mul]
  have s : (∑ A ∈ range nC, stp (bxV q (cT A)) ‖w - cP A‖) * 10000000000 ≤ (∑ A ∈ range nC, ((bxA (I A) : ℝ) - 1000000000000)) * 10 + t 3 + t 4 * (bY w 0 ^ 2 + bY w 1 ^ 2 + bY w 2 ^ 2) - t 0 * (2 * bY w 0) - t 1 * (2 * bY w 1) - t 2 * (2 * bY w 2) := by
    simp only [t, sum_mul, ← sum_add_distrib, ← sum_sub_distrib]
    --> ⊢ ∑ i ∈ range nC, stp (bxV q (cT i)) ‖w - cP i‖ * 10000000000 ≤ ∑ x ∈ range nC, ((↑(bxA (I x)) - 1000000000000) * 10 + (↑(bxB (I x)) - 10000000) * ↑(bxN x 3) + (↑(bxB (I x)) - 10000000) * ↑(bxN x 4) * … - (↑(bxB (I x)) - 10000000) * ↑(bxN x 0) * (2 * (bY w).ofLp 0) - (↑(bxB (I x)) - 10000000) * ↑(bxN x 1) * (2 * (bY w).ofLp 1) - (↑(bxB (I x)) - 10000000) * ↑(bxN x 2) * (2 * (bY w).ofLp 2))
    refine suml fun A hA => ?_
    --> A : ℕ;  hA : A < nC
    --> ⊢ stp (bxV q (cT A)) ‖w - cP A‖ * 10000000000 ≤ (↑(bxA (I A)) - 1000000000000) * 10 + (↑(bxB (I A)) - 10000000) * ↑(bxN A 3) + (↑(bxB (I A)) - 10000000) * ↑(bxN A 4) * … - (↑(bxB (I A)) - 10000000) * ↑(bxN A 0) * (2 * (bY w).ofLp 0) - (↑(bxB (I A)) - 10000000) * ↑(bxN A 1) * (2 * (bY w).ofLp 1) - (↑(bxB (I A)) - 10000000) * ↑(bxN A 2) * (2 * (bY w).ofLp 2)
    have := bline F B hq hk (T.1 A hA) (bxD A x y z) (norm_nonneg _) (norm_nonneg _) (bnear B hA w) (by
      --> ⊢ |‖bY w - bP A‖ - √↑(bxD A x y z)| ≤ 1.733 * 2 ^ k
      rw [bxD_eq B hA, sqrt_sq (norm_nonneg _)]
      --> ⊢ |‖bY w - bP A‖ - ‖!₂[↑x, ↑y, ↑z] - bP A‖| ≤ 1.733 * 2 ^ k
      refine (abs_norm_sub_norm_le _ _).trans (le_of_sq_le_sq ?_ (by positivity))
      --> ⊢ ‖bY w - bP A - (!₂[↑x, ↑y, ↑z] - bP A)‖ ^ 2 ≤ (1.733 * 2 ^ k) ^ 2
      rw [sub_sub_sub_cancel_right, nsq]
      --> ⊢ (bY w - !₂[↑x, ↑y, ↑z]).ofLp 0 ^ 2 + (bY w - !₂[↑x, ↑y, ↑z]).ofLp 1 ^ 2 + (bY w - !₂[↑x, ↑y, ↑z]).ofLp 2 ^ 2 ≤ (1.733 * 2 ^ k) ^ 2
      change (bY w 0 - x) ^ 2 + (bY w 1 - y) ^ 2 + (bY w 2 - z) ^ 2 ≤ _
      --> ⊢ ((bY w).ofLp 0 - ↑x) ^ 2 + ((bY w).ofLp 1 - ↑y) ^ 2 + ((bY w).ofLp 2 - ↑z) ^ 2 ≤ (1.733 * 2 ^ k) ^ 2
      rw [abs_le] at hx hy hz
      --> hx : -2 ^ k ≤ (bY w).ofLp 0 - ↑x ∧ (bY w).ofLp 0 - ↑x ≤ 2 ^ k
      --> hy : -2 ^ k ≤ (bY w).ofLp 1 - ↑y ∧ (bY w).ofLp 1 - ↑y ≤ 2 ^ k
      --> hz : -2 ^ k ≤ (bY w).ofLp 2 - ↑z ∧ (bY w).ofLp 2 - ↑z ≤ 2 ^ k
      linarith [sq_le_sq' hx.1 hx.2, sq_le_sq' hy.1 hy.2, sq_le_sq' hz.1 hz.2, sq_nonneg ((2 : ℝ) ^ k)])
    --> this : stp (bxV q (cT A)) ‖w - cP A‖ ≤ lnA (bxI q k (cT A) (bxD A x y z)) + lnB (bxI q k (cT A) (bxD A x y z)) * ‖bY w - bP A‖ ^ 2
    rw [(B.1 A hA).1, (B.1 A hA).2.1]
    --> ⊢ … ≤ (↑(bxA (I A)) - 1000000000000) * 10 + (↑(bxB (I A)) - 10000000) * ↑(bxN A 0 ^ 2 + bxN A 1 ^ 2 + bxN A 2 ^ 2) + (↑(bxB (I A)) - 10000000) * ↑1 * … - … - … - …
    simp only [nsq, PiLp.sub_apply, bP, pt0, pt1, pt2, lnA, lnB] at this
    --> this : stp (bxV q (cT A)) ‖w - cP A‖ ≤ (↑(bxA (bxI q k (cT A) (bxD A x y z))) - 1000000000000) / 1000000000 + (↑(bxB (bxI q k (cT A) (bxD A x y z))) - 10000000) / 10000000000 * (((bY w).ofLp 0 - ↑(bxN A 0)) ^ 2 + ((bY w).ofLp 1 - ↑(bxN A 1)) ^ 2 + ((bY w).ofLp 2 - ↑(bxN A 2)) ^ 2)
    simp only [I]; push_cast; linarith
  rw [e, bxF]; push_cast
  --> ⊢ … ≤ (∑ A ∈ range nC, (↑(bxA (I A)) - 1000000000000)) * 10 + (t 3 + t 4 * (↑x * ↑x + ↑y * ↑y + ↑z * ↑z) - 2 * (t 0 * ↑x + t 1 * ↑y + t 2 * ↑z) + 2 * 2 ^ k * (|t 4 * ↑x - t 0| + |t 4 * ↑y - t 1| + |t 4 * ↑z - t 2|) + 3 * 2 ^ k * 2 ^ k * max (t 4) 0)
  linarith [quad1 (t 4) (t 0) hx, quad1 (t 4) (t 1) hy, quad1 (t 4) (t 2) hz]
theorem brec (hq : q < nQ) (w : Space) (k) : k < 9 → ∀ x y z : ℕ, bxBad q k x y z = 0 → |bY w 0 - (x + 2 ^ k : ℕ)| ≤ 2 ^ k → |bY w 1 - (y + 2 ^ k : ℕ)| ≤ 2 ^ k → |bY w 2 - (z + 2 ^ k : ℕ)| ≤ 2 ^ k →
    ∑ A ∈ range nC, stp (bxV q (cT A)) ‖w - cP A‖ ≤ bxM q := by
  induction k using Nat.strong_induction_on with | _ k ih =>
  --> ih : ∀ m < k, m < 9 → ∀ (x y z : ℕ), bxBad q m x y z = 0 → |(bY w).ofLp 0 - ↑(x + 2 ^ m)| ≤ 2 ^ m → |(bY w).ofLp 1 - ↑(y + 2 ^ m)| ≤ 2 ^ m → |(bY w).ofLp 2 - ↑(z + 2 ^ m)| ≤ 2 ^ m → ∑ A ∈ range nC, stp (bxV q (cT A)) ‖w - cP A‖ ≤ bxM q
  intro hk x y z e hx hy hz
  --> hk : k < 9;  x y z : ℕ;  e : bxBad q k x y z = 0;  hx : |(bY w).ofLp 0 - ↑(x + 2 ^ k)| ≤ 2 ^ k
  --> hy : |(bY w).ofLp 1 - ↑(y + 2 ^ k)| ≤ 2 ^ k;  hz : |(bY w).ofLp 2 - ↑(z + 2 ^ k)| ≤ 2 ^ k
  rw [bxBad] at e
  --> e : (if bxU q k (x + 2 ^ k) (y + 2 ^ k) (z + 2 ^ k) ≤ bxM q * 10000000000 then 0 else if k = 0 then 1 else ∑ a ∈ range 2, ∑ b ∈ range 2, ∑ c ∈ range 2, bxBad q (k - 1) (x + a * 2 ^ k) (y + b * 2 ^ k) (z + c * 2 ^ k)) = 0
  split_ifs at e with u k0
  --> u : bxU q k (x + 2 ^ k) (y + 2 ^ k) (z + 2 ^ k) ≤ bxM q * 10000000000;  e : 0 = 0
  · linarith [bcell T F B hq hk w _ _ _ hx hy hz]
  --> u : ¬bxU q k (x + 2 ^ k) (y + 2 ^ k) (z + 2 ^ k) ≤ bxM q * 10000000000;  k0 : ¬k = 0
  --> e : ∑ a ∈ range 2, ∑ b ∈ range 2, ∑ c ∈ range 2, bxBad q (k - 1) (x + a * 2 ^ k) (y + b * 2 ^ k) (z + c * 2 ^ k) = 0
  obtain ⟨k, rfl⟩ := Nat.exists_eq_add_one_of_ne_zero k0
  --> ih : ∀ m < k + 1, …;  hk : k + 1 < 9;  hx : |(bY w).ofLp 0 - ↑(x + 2 ^ (k + 1))| ≤ 2 ^ (k + 1)
  --> hy : |(bY w).ofLp 1 - ↑(y + 2 ^ (k + 1))| ≤ 2 ^ (k + 1)
  --> hz : |(bY w).ofLp 2 - ↑(z + 2 ^ (k + 1))| ≤ 2 ^ (k + 1)
  --> u : ¬bxU q (k + 1) (x + 2 ^ (k + 1)) (y + 2 ^ (k + 1)) (z + 2 ^ (k + 1)) ≤ bxM q * 10000000000
  --> k0 : ¬k + 1 = 0
  --> e : ∑ a ∈ range 2, ∑ b ∈ range 2, ∑ c ∈ range 2, bxBad q (k + 1 - 1) (x + a * 2 ^ (k + 1)) (y + b * 2 ^ (k + 1)) (z + c * 2 ^ (k + 1)) = 0
  have sp : ∀ {v : ℝ} {x : ℕ}, |v - (x + 2 ^ (k + 1) : ℕ)| ≤ 2 ^ (k + 1) → ∃ a ∈ range 2, |v - (x + a * 2 ^ (k + 1) + 2 ^ k : ℕ)| ≤ 2 ^ k := fun {v x} h => by
    --> hx : |(bY w).ofLp 0 - ↑(x✝ + 2 ^ (k + 1))| ≤ 2 ^ (k + 1)
    --> u : ¬bxU q (k + 1) (x✝ + 2 ^ (k + 1)) (y + 2 ^ (k + 1)) (z + 2 ^ (k + 1)) ≤ bxM q * 10000000000
    --> e : ∑ a ∈ range 2, ∑ b ∈ range 2, ∑ c ∈ range 2, bxBad q (k + 1 - 1) (x✝ + a * 2 ^ (k + 1)) (y + b * 2 ^ (k + 1)) (z + c * 2 ^ (k + 1)) = 0
    --> v : ℝ;  h : |v - ↑(x + 2 ^ (k + 1))| ≤ 2 ^ (k + 1)
    --> ⊢ ∃ a ∈ range 2, |v - ↑(x + a * 2 ^ (k + 1) + 2 ^ k)| ≤ 2 ^ k
    simp only [abs_le, pow_succ] at h ⊢; push_cast at h ⊢
    --> h : -(2 ^ k * 2) ≤ v - (↑x + 2 ^ k * 2) ∧ v - (↑x + 2 ^ k * 2) ≤ 2 ^ k * 2
    --> ⊢ ∃ a ∈ range 2, -2 ^ k ≤ v - (↑x + ↑a * (2 ^ k * 2) + 2 ^ k) ∧ v - (↑x + ↑a * (2 ^ k * 2) + 2 ^ k) ≤ 2 ^ k
    rcases le_total v (x + 2 ^ k * 2) with l | l
    --> l : v ≤ ↑x + 2 ^ k * 2
    · exact ⟨0, by simp, by push_cast; /-> ⊢ -2 ^ k ≤ v - (↑x + 0 * (2 ^ k * 2) + 2 ^ k) ∧ v - (↑x + 0 * (2 ^ k * 2) + 2 ^ k) ≤ 2 ^ k -/ constructor <;> linarith⟩
    --> l : ↑x + 2 ^ k * 2 ≤ v
    · exact ⟨1, by simp, by push_cast; /-> ⊢ -2 ^ k ≤ v - (↑x + 1 * (2 ^ k * 2) + 2 ^ k) ∧ v - (↑x + 1 * (2 ^ k * 2) + 2 ^ k) ≤ 2 ^ k -/ constructor <;> linarith⟩
  obtain ⟨a, ha, hx⟩ := sp hx; obtain ⟨b, hb, hy⟩ := sp hy; obtain ⟨c, hc, hz⟩ := sp hz
  --> a : ℕ;  ha : a ∈ range 2;  hx : |(bY w).ofLp 0 - ↑(x + a * 2 ^ (k + 1) + 2 ^ k)| ≤ 2 ^ k;  b : ℕ
  --> hb : b ∈ range 2;  hy : |(bY w).ofLp 1 - ↑(y + b * 2 ^ (k + 1) + 2 ^ k)| ≤ 2 ^ k;  c : ℕ
  --> hc : c ∈ range 2;  hz : |(bY w).ofLp 2 - ↑(z + c * 2 ^ (k + 1) + 2 ^ k)| ≤ 2 ^ k
  simp only [sum_eq_zero_iff] at e
  --> e : ∀ i ∈ range 2, ∀ i_1 ∈ range 2, ∀ i_2 ∈ range 2, bxBad q (k + 1 - 1) (x + i * 2 ^ (k + 1)) (y + i_1 * 2 ^ (k + 1)) (z + i_2 * 2 ^ (k + 1)) = 0
  exact ih k (by omega) (by omega) _ _ _ (e a ha b hb c hc) hx hy hz
theorem boxq (hq : q < nQ) (t0 : 0 < nTy) (w : Space) : ∑ A ∈ range nC, stp (bxV q (cT A)) ‖w - cP A‖ ≤ bxM q := by
  by_cases h : ∀ i, 0 ≤ bY w i ∧ bY w i < 32768
  --> h : ∀ (i : Fin 3), 0 ≤ (bY w).ofLp i ∧ (bY w).ofLp i < 32768
  · have sp : ∀ i, ∃ a < 64, |bY w i - (512 * a + 2 ^ 8 : ℕ)| ≤ 2 ^ 8 := fun i => by
      --> i : Fin 3  ⊢ ∃ a < 64, |(bY w).ofLp i - ↑(512 * a + 2 ^ 8)| ≤ 2 ^ 8
      have p : 0 ≤ bY w i / 512 := by linarith [h i]
      refine ⟨⌊bY w i / 512⌋₊, (Nat.floor_lt p).2 (by push_cast; linarith [h i]), abs_le.2 ?_⟩
      --> ⊢ -2 ^ 8 ≤ (bY w).ofLp i - ↑(512 * ⌊(bY w).ofLp i / 512⌋₊ + 2 ^ 8) ∧ (bY w).ofLp i - ↑(512 * ⌊(bY w).ofLp i / 512⌋₊ + 2 ^ 8) ≤ 2 ^ 8
      have := Nat.floor_le p; have := Nat.lt_floor_add_one (bY w i / 512)
      --> this✝ : ↑⌊(bY w).ofLp i / 512⌋₊ ≤ (bY w).ofLp i / 512
      --> this : (bY w).ofLp i / 512 < ↑⌊(bY w).ofLp i / 512⌋₊ + 1
      push_cast; /-> ⊢ -2 ^ 8 ≤ (bY w).ofLp i - (512 * ↑⌊(bY w).ofLp i / 512⌋₊ + 256) ∧ (bY w).ofLp i - (512 * ↑⌊(bY w).ofLp i / 512⌋₊ + 256) ≤ 2 ^ 8 -/ constructor <;> linarith
    obtain ⟨a, ha, hx⟩ := sp 0; obtain ⟨b, hb, hy⟩ := sp 1; obtain ⟨c, hc, hz⟩ := sp 2
    --> a : ℕ;  ha : a < 64;  hx : |(bY w).ofLp 0 - ↑(512 * a + 2 ^ 8)| ≤ 2 ^ 8;  b : ℕ;  hb : b < 64
    --> hy : |(bY w).ofLp 1 - ↑(512 * b + 2 ^ 8)| ≤ 2 ^ 8;  c : ℕ;  hc : c < 64
    --> hz : |(bY w).ofLp 2 - ↑(512 * c + 2 ^ 8)| ≤ 2 ^ 8
    exact brec T F B hq w 8 (by omega) _ _ _ (B.2.2.2.1 a ha b hb c hc q hq) hx hy hz
  --> h : ¬∀ (i : Fin 3), 0 ≤ (bY w).ofLp i ∧ (bY w).ofLp i < 32768
  obtain ⟨i, h⟩ := not_forall.1 h
  --> i : Fin 3;  h : ¬(0 ≤ (bY w).ofLp i ∧ (bY w).ofLp i < 32768)
  refine (sum_nonpos fun A hA => ?_).trans (B.2.1 0 t0 q hq).1
  --> A : ℕ;  hA : A ∈ range nC  ⊢ stp (bxV q (cT A)) ‖w - cP A‖ ≤ 0
  rw [mem_range] at hA
  --> hA : A < nC
  have r : 8 < ‖w - cP A‖ := by
    have a := abs_le.1 (PiLp.norm_apply_le (bY w - bP A) i)
    --> a : -‖bY w - bP A‖ ≤ (bY w - bP A).ofLp i ∧ (bY w - bP A).ofLp i ≤ ‖bY w - bP A‖
    have b := abs_le.1 (bnear B hA w)
    --> b : -1e-6 ≤ ‖bY w - bP A‖ - 1000 * ‖w - cP A‖ ∧ ‖bY w - bP A‖ - 1000 * ‖w - cP A‖ ≤ 1e-6
    have c : (8100 : ℝ) ≤ bxN A i ∧ (bxN A i : ℝ) ≤ 24600 := by exact_mod_cast (B.1 A hA).2.2.2 i i.2
    rw [PiLp.sub_apply, show bP A i = bxN A i by fin_cases i <;> rfl] at a
    --> a : -‖bY w - bP A‖ ≤ (bY w).ofLp i - ↑(bxN A ↑i) ∧ (bY w).ofLp i - ↑(bxN A ↑i) ≤ ‖bY w - bP A‖
    by_contra n; /-> n : ¬8 < ‖w - cP A‖  ⊢ False -/ exact h ⟨by linarith, by linarith⟩
  rcases cell_ex F (norm_nonneg (w - cP A)) nR with o | ⟨c, hc, m⟩
  --> o : rr nR ≤ ‖w - cP A‖
  · rw [stp_out F _ o]
  --> c : ℕ;  hc : c < nR;  m : ‖w - cP A‖ ∈ Set.Ico (rr c) (rr (c + 1))
  · rw [stp_eq F _ hc m]; /-> ⊢ bxV q (cT A) c ≤ 0 -/ exact ((B.2.1 _ (T.1 A hA) q hq).2 c hc).resolve_left (by linarith [m.2])
end W
end
end

-- Module Hyp
def Hyp.Facts : Prop :=
  (((0 : ℕ) < (Numerics.«nTy»)) ∧ (((2 : ℕ) ≤ (Numerics.«nQ»)) ∧ (((Numerics.«bxM» (0 : ℕ)) ≤ (1 : ℝ)) ∧ ((17 : ℕ) ≤ (Numerics.«nC»))))) ∧
  (∀ «t» : ℕ, «t» < (Numerics.«nBd») → (((Numerics.«bQ» «t») < (Numerics.«nQ»)) ∧ ((((Numerics.«bxM» (Numerics.«bQ» «t»)) + (((Nat.cast … (the rest restates the numerics in Lean)
section
noncomputable section
namespace W
open QM Real Finset Numerics MeasureTheory
theorem minl (a : ℝ) {x d : ℝ} (h : 0 ≤ x) (k : x ≤ d) : min a 0 * d ≤ a * x :=
  (mul_le_mul_of_nonpos_left k (min_le_right _ _)).trans (mul_le_mul_of_nonneg_right (min_le_left _ _) h)
theorem mjF_le (a b p q) {x d : ℝ} (h : 0 ≤ x) (k : x ≤ d) : mjF a b p q d ≤ (a + b * x) * (p + q * x) := by
  unfold mjF; /-> ⊢ a * p + min (a * q + b * p) 0 * d + min (b * q) 0 * d ^ 2 ≤ (a + b * x) * (p + q * x) -/ linarith [minl (a * q + b * p) h k, minl (b * q) (sq_nonneg x) (pow_le_pow_left₀ h k 2)]
theorem Pw_eq (ty t r) : Pw ty t r = pvP ty t r := by simp [Pw, pvP, sum_range_succ]
variable (T : Two.Facts) (F : Dual.Facts) (B : Box.Facts) (H : Hyp.Facts) {ty t : ℕ}
include T
theorem pv_le (hy : ty < nTy) (ht : t < nBd) {a r : ℝ} (h : 0 ≤ a) (k : a ≤ r) : 1 / Pw ty t r ≤ 1 / pvP ty t a := by
  obtain ⟨p0, p1, p2, -⟩ := T.2.2.1 ty hy t ht
  --> p0 : 0 < pC ty t 0;  p1 : 0 ≤ pC ty t 1;  p2 : 0 ≤ pC ty t 2
  rw [Pw_eq]; unfold pvP; /-> ⊢ 1 / (pC ty t 0 + pC ty t 1 * r ^ 8 + pC ty t 2 * r ^ 16) ≤ 1 / (pC ty t 0 + pC ty t 1 * a ^ 8 + pC ty t 2 * a ^ 16) -/ gcongr
include H in
theorem hypk (r : ℝ) (r0 : 0 < r) : gs nBd bW bT r ≤ 1 / r := by
  obtain ⟨h1, h2, h3⟩ := H.2.2.2.2.1
  --> h1 : ∑ t ∈ range nBd, bW t ≤ 1000;  h2 : ∑ t ∈ range nBd, bW t / bT t ≤ krR 42000
  --> h3 : ∀ c < 42000, -1 ≤ krU (krR c) (krR (c + 1) ^ 2 - krR c ^ 2)
  generalize 42000 = n at h2 h3
  --> n : ℕ;  h2 : ∑ t ∈ range nBd, bW t / bT t ≤ krR n
  --> h3 : ∀ c < n, -1 ≤ krU (krR c) (krR (c + 1) ^ 2 - krR c ^ 2)
  have ex : ∀ n, r ≤ krR 0 ∨ krR n ≤ r ∨ ∃ c < n, krR c ≤ r ∧ r ≤ krR (c + 1) := fun n => by
    --> h2 : ∑ t ∈ range nBd, bW t / bT t ≤ krR n✝
    --> h3 : ∀ c < n✝, -1 ≤ krU (krR c) (krR (c + 1) ^ 2 - krR c ^ 2)
    --> ⊢ r ≤ krR 0 ∨ krR n ≤ r ∨ ∃ c < n, krR c ≤ r ∧ r ≤ krR (c + 1)
    induction n with
    --> h2 : ∑ t ∈ range nBd, bW t / bT t ≤ krR n
    --> h3 : ∀ c < n, -1 ≤ krU (krR c) (krR (c + 1) ^ 2 - krR c ^ 2)
    --> ⊢ r ≤ krR 0 ∨ krR 0 ≤ r ∨ ∃ c < 0, krR c ≤ r ∧ r ≤ krR (c + 1)
    | zero => exact (le_total _ _).imp id .inl
    --> ih : r ≤ krR 0 ∨ krR n ≤ r ∨ ∃ c < n, krR c ≤ r ∧ r ≤ krR (c + 1)
    --> ⊢ r ≤ krR 0 ∨ krR (n + 1) ≤ r ∨ ∃ c < n + 1, krR c ≤ r ∧ r ≤ krR (c + 1)
    | succ n ih => grind
  rcases ex n with h | h | ⟨c, hc, l, u⟩
  --> h : r ≤ krR 0
  · refine le_trans (suml fun t ht => ?_) (h1.trans ?_)
    --> t : ℕ;  ht : t < nBd  ⊢ bW t * rexp (-bT t * r ^ 2) ≤ bW t
    · obtain ⟨a, b⟩ := T.2.1 t ht
      --> a : 0 < bT t;  b : 0 ≤ bW t
      exact mul_le_of_le_one_right b (exp_le_one_iff.2 (by nlinarith [sq_nonneg r]))
    --> ⊢ 1000 ≤ 1 / r
    · rw [le_div_iff₀ r0]; norm_num [krR] at h; /-> h : r ≤ 1 / 1000  ⊢ 1000 * r ≤ 1 -/ linarith
  --> h : krR n ≤ r
  · refine le_trans (b := (∑ t ∈ range nBd, bW t / bT t) / r ^ 2) ?_ ?_
    --> ⊢ gs nBd bW bT r ≤ (∑ t ∈ range nBd, bW t / bT t) / r ^ 2
    · rw [sum_div]; refine suml fun t ht => ?_
      --> t : ℕ;  ht : t < nBd  ⊢ bW t * rexp (-bT t * r ^ 2) ≤ bW t / bT t / r ^ 2
      obtain ⟨a, b⟩ := T.2.1 t ht
      --> a : 0 < bT t;  b : 0 ≤ bW t
      rw [neg_mul, exp_neg, ← div_eq_mul_inv, div_div]; gcongr; /-> ⊢ bT t * r ^ 2 ≤ rexp (bT t * r ^ 2) -/ linarith [add_one_le_exp (bT t * r ^ 2)]
    --> ⊢ (∑ t ∈ range nBd, bW t / bT t) / r ^ 2 ≤ 1 / r
    · rw [div_le_div_iff₀ (by positivity) r0]; /-> ⊢ (∑ t ∈ range nBd, bW t / bT t) * r ≤ 1 * r ^ 2 -/ nlinarith
  --> c : ℕ;  hc : c < n;  l : krR c ≤ r;  u : r ≤ krR (c + 1)
  have a0 : 0 < krR c := by unfold krR; /-> ⊢ 0 < 1e-3 * 1.0005 ^ c -/ positivity
  replace h3 := h3 c hc
  --> h3 : -1 ≤ krU (krR c) (krR (c + 1) ^ 2 - krR c ^ 2)
  generalize krR c = a, krR (c + 1) = b at *
  --> a b : ℝ;  l : a ≤ r;  u : r ≤ b;  a0 : 0 < a;  h3 : -1 ≤ krU a (b ^ 2 - a ^ 2)
  have x0 : 0 ≤ r ^ 2 - a ^ 2 := by nlinarith
  have x1 : r ^ 2 - a ^ 2 ≤ b ^ 2 - a ^ 2 := by nlinarith
  have g : gs nBd bW bT r - ∑ o ∈ range 2, krM a o * (r ^ 2 - a ^ 2) ^ o ≤ krM a 2 * (r ^ 2 - a ^ 2) ^ 2 :=
    (abs_le.1 ((Tay.gs (a := a) (c := bW) 2 fun t ht => (T.2.1 t ht).1.le).2 r x0)).2
  have g2 : krM a 2 * (r ^ 2 - a ^ 2) ^ 2 ≤ |krM a 2| * (b ^ 2 - a ^ 2) ^ 2 := by gcongr; /-> ⊢ krM a 2 ≤ |krM a 2| -/ exact le_abs_self _
  simp only [sum_range_succ, sum_range_zero] at g
  --> g : gs nBd bW bT r - (0 + krM a 0 * (r ^ 2 - a ^ 2) ^ 0 + krM a 1 * (r ^ 2 - a ^ 2) ^ 1) ≤ krM a 2 * (r ^ 2 - a ^ 2) ^ 2
  have m := h3.trans (mjF_le _ _ _ _ x0 x1)
  --> m : -1 ≤ (-(krM a 0 + |krM a 2| * (b ^ 2 - a ^ 2) ^ 2) + -krM a 1 * (r ^ 2 - a ^ 2)) * (a + 1 / (2 * a) * (r ^ 2 - a ^ 2))
  have s : r ≤ a + 1 / (2 * a) * (r ^ 2 - a ^ 2) := by field_simp; /-> ⊢ r * a * 2 ≤ a ^ 2 * 2 + (r ^ 2 - a ^ 2) -/ nlinarith [sq_nonneg (r - a)]
  have g0 : 0 ≤ gs nBd bW bT r := sum_nonneg fun t ht => mul_nonneg (T.2.1 t (mem_range.1 ht)).2 (exp_pos _).le
  have g3 : gs nBd bW bT r ≤ krM a 0 + |krM a 2| * (b ^ 2 - a ^ 2) ^ 2 + krM a 1 * (r ^ 2 - a ^ 2) := by linarith
  rw [le_div_iff₀ r0]; refine (mul_le_mul g3 s r0.le (g0.trans g3)).trans ?_
  --> ⊢ (krM a 0 + |krM a 2| * (b ^ 2 - a ^ 2) ^ 2 + krM a 1 * (r ^ 2 - a ^ 2)) * (a + 1 / (2 * a) * (r ^ 2 - a ^ 2)) ≤ 1
  linarith
include F H
theorem hypm (hy : ty < nTy) (ht : t < nBd) (hi : t < nHi) {r : ℝ} (r0 : 0 ≤ r) : 1 / Pw ty t r ≤ gs (mN ty t) (mC ty t) (mB ty t) r := by
  obtain ⟨-, z, o, h⟩ := H.2.2.2.1 t hi ty hy
  --> z : mB ty t 0 = 0
  --> o : 1 / pvP ty t (rr nR) ≤ ∑ a ∈ range (mN ty t), if a = 0 then mC ty t a else -(|mC ty t a| * rexp (-mB ty t a * rr nR ^ 2))
  --> h : ∀ c < nR, 1 ≤ mjU ty t c
  obtain ⟨p0, p1, p2, -, b0, -⟩ := T.2.2.1 ty hy t ht
  --> p0 : 0 < pC ty t 0;  p1 : 0 ≤ pC ty t 1;  p2 : 0 ≤ pC ty t 2;  b0 : ∀ a < mN ty t, 0 ≤ mB ty t a
  rcases cell_ex F r0 nR with l | ⟨c, hc, l, u⟩
  --> l : rr nR ≤ r
  · have a0 := rr0 F (c := nR) le_rfl
    --> a0 : 0 ≤ rr nR
    refine (pv_le T hy ht a0 l).trans (o.trans (suml fun a ha => ?_))
    --> a : ℕ;  ha : a < mN ty t
    --> ⊢ (if a = 0 then mC ty t a else -(|mC ty t a| * rexp (-mB ty t a * rr nR ^ 2))) ≤ mC ty t a * rexp (-mB ty t a * r ^ 2)
    split_ifs with e
    --> e : a = 0  ⊢ mC ty t a ≤ mC ty t a * rexp (-mB ty t a * r ^ 2)
    · simp [e, z]
    --> e : ¬a = 0  ⊢ -(|mC ty t a| * rexp (-mB ty t a * rr nR ^ 2)) ≤ mC ty t a * rexp (-mB ty t a * r ^ 2)
    · have : exp (-mB ty t a * r ^ 2) ≤ exp (-mB ty t a * rr nR ^ 2) := exp_le_exp.2 (mul_le_mul_of_nonpos_left (by gcongr) (by linarith [b0 a ha]))
      nlinarith [abs_nonneg (mC ty t a), neg_abs_le (mC ty t a), exp_pos (-mB ty t a * r ^ 2)]
  --> c : ℕ;  hc : c < nR;  l : rr c ≤ r;  u : r < rr (c + 1)
  have a0 := rr0 F hc.le
  --> a0 : 0 ≤ rr c
  have x0 : 0 ≤ r ^ 2 - rr c ^ 2 := by nlinarith
  have x1 : r ^ 2 - rr c ^ 2 ≤ rr (c + 1) ^ 2 - rr c ^ 2 := by nlinarith
  have g := (abs_le.1 ((Tay.gs (a := rr c) (c := mC ty t) (3 + oV) b0).2 r x0)).1
  --> g : -((fun o => ∑ i ∈ range (mN ty t), tco (3 + oV) (mC ty t i) (mB ty t i) o * rexp (-mB ty t i * rr c ^ 2)) (3 + oV) * (r ^ 2 - rr c ^ 2) ^ (3 + oV)) ≤ gs (mN ty t) (mC ty t) (mB ty t) r - ∑ o ∈ range (3 + oV), (fun o => ∑ i ∈ range (mN ty t), tco (3 + oV) (mC ty t i) (mB ty t i) o * rexp (-mB ty t i * rr c ^ 2)) o * (r ^ 2 - rr c ^ 2) ^ o
  have m := (h c hc).trans (mjF_le _ _ _ _ x0 x1)
  obtain ⟨M, e⟩ : ∃ M : ℕ → ℝ, ∀ o, ∑ i ∈ range (mN ty t), tco (3 + oV) (mC ty t i) (mB ty t i) o * exp (-mB ty t i * rr c ^ 2) = M o := ⟨_, fun _ => rfl⟩
  simp only [mjK, e, rD] at g m
  --> g : -(M (3 + oV) * (r ^ 2 - rr c ^ 2) ^ (3 + oV)) ≤ gs (mN ty t) (mC ty t) (mB ty t) r - ∑ x ∈ range (3 + oV), M x * (r ^ 2 - rr c ^ 2) ^ x
  --> m : 1 ≤ (M 0 + min (M 2) 0 * (rr (c + 1) ^ 2 - rr c ^ 2) ^ 2 - ∑ k ∈ range (oV + 1), |M (3 + k)| * (rr (c + 1) ^ 2 - rr c ^ 2) ^ (3 + k) + M 1 * (r ^ 2 - rr c ^ 2)) * (pvP ty t (rr c) + pvD ty t (rr c) * (r ^ 2 - rr c ^ 2))
  clear e h o
  generalize rr c = a at *
  --> a : ℝ;  l : a ≤ r;  a0 : 0 ≤ a;  x0 : 0 ≤ r ^ 2 - a ^ 2;  x1 : r ^ 2 - a ^ 2 ≤ rr (c + 1) ^ 2 - a ^ 2
  --> g : -(M (3 + oV) * (r ^ 2 - a ^ 2) ^ (3 + oV)) ≤ gs (mN ty t) (mC ty t) (mB ty t) r - ∑ x ∈ range (3 + oV), M x * (r ^ 2 - a ^ 2) ^ x
  --> m : 1 ≤ (M 0 + min (M 2) 0 * (rr (c + 1) ^ 2 - a ^ 2) ^ 2 - ∑ k ∈ range (oV + 1), |M (3 + k)| * (rr (c + 1) ^ 2 - a ^ 2) ^ (3 + k) + M 1 * (r ^ 2 - a ^ 2)) * (pvP ty t a + pvD ty t a * (r ^ 2 - a ^ 2))
  generalize rr (c + 1) ^ 2 - a ^ 2 = d at *
  --> d : ℝ;  x1 : r ^ 2 - a ^ 2 ≤ d
  --> m : 1 ≤ (M 0 + min (M 2) 0 * d ^ 2 - ∑ k ∈ range (oV + 1), |M (3 + k)| * d ^ (3 + k) + M 1 * (r ^ 2 - a ^ 2)) * …
  have q0 : 0 < pvP ty t a + pvD ty t a * (r ^ 2 - a ^ 2) := by unfold pvP pvD; /-> ⊢ 0 < pC ty t 0 + pC ty t 1 * a ^ 8 + pC ty t 2 * a ^ 16 + (4 * pC ty t 1 * a ^ 6 + 8 * pC ty t 2 * a ^ 14) * (r ^ 2 - a ^ 2) -/ positivity
  have q1 : pvP ty t a + pvD ty t a * (r ^ 2 - a ^ 2) ≤ Pw ty t r := by
    have k4 : 0 ≤ (r ^ 2 - a ^ 2) ^ 2 * (pC ty t 1 * (r ^ 4 + 2 * a ^ 2 * r ^ 2 + 3 * a ^ 4) + pC ty t 2 * (r ^ 12 + 2 * r ^ 10 * a ^ 2 + 3 * r ^ 8 * a ^ 4 + 4 * r ^ 6 * a ^ 6 + 5 * r ^ 4 * a ^ 8 + 6 * r ^ 2 * a ^ 10 + 7 * a ^ 12)) := by positivity
    rw [Pw_eq]; unfold pvP pvD; /-> ⊢ pC ty t 0 + pC ty t 1 * a ^ 8 + pC ty t 2 * a ^ 16 + (4 * pC ty t 1 * a ^ 6 + 8 * pC ty t 2 * a ^ 14) * (r ^ 2 - a ^ 2) ≤ pC ty t 0 + pC ty t 1 * r ^ 8 + pC ty t 2 * r ^ 16 -/ linarith
  refine (one_div_le_one_div_of_le q0 q1).trans (((div_le_iff₀ q0).2 m).trans ?_)
  --> ⊢ M 0 + min (M 2) 0 * d ^ 2 - ∑ k ∈ range (oV + 1), |M (3 + k)| * d ^ (3 + k) + M 1 * (r ^ 2 - a ^ 2) ≤ gs (mN ty t) (mC ty t) (mB ty t) r
  generalize r ^ 2 - a ^ 2 = x at *
  --> x : ℝ;  x0 : 0 ≤ x
  --> g : -(M (3 + oV) * x ^ (3 + oV)) ≤ gs (mN ty t) (mC ty t) (mB ty t) r - ∑ x_1 ∈ range (3 + oV), M x_1 * x ^ x_1
  --> x1 : x ≤ d;  m : 1 ≤ (… + M 1 * x) * (pvP ty t a + pvD ty t a * x)
  --> q0 : 0 < pvP ty t a + pvD ty t a * x;  q1 : pvP ty t a + pvD ty t a * x ≤ Pw ty t r
  --> ⊢ … + M 1 * x ≤ gs (mN ty t) (mC ty t) (mB ty t) r
  have b : ∀ o, |M o * x ^ o| ≤ |M o| * d ^ o := fun o => by rw [abs_mul, abs_pow, abs_of_nonneg x0]; /-> o : ℕ  ⊢ |M o| * x ^ o ≤ |M o| * d ^ o -/ gcongr
  have s := suml (n := oV) fun k _ => (abs_le.1 (b (3 + k))).1
  --> s : ∑ i ∈ range oV, -(|M (3 + i)| * d ^ (3 + i)) ≤ ∑ i ∈ range oV, M (3 + i) * x ^ (3 + i)
  rw [sum_neg_distrib] at s
  --> s : -∑ x ∈ range oV, |M (3 + x)| * d ^ (3 + x) ≤ ∑ i ∈ range oV, M (3 + i) * x ^ (3 + i)
  rw [sum_range_add] at g
  --> g : -(M (3 + oV) * x ^ (3 + oV)) ≤ gs (mN ty t) (mC ty t) (mB ty t) r - (∑ x_1 ∈ range 3, M x_1 * x ^ x_1 + ∑ x_1 ∈ range oV, M (3 + x_1) * x ^ (3 + x_1))
  simp only [sum_range_succ, sum_range_zero] at g ⊢
  --> g : -(M (3 + oV) * x ^ (3 + oV)) ≤ gs (mN ty t) (mC ty t) (mB ty t) r - (0 + M 0 * x ^ 0 + M 1 * x ^ 1 + M 2 * x ^ 2 + …)
  --> ⊢ M 0 + min (M 2) 0 * d ^ 2 - (∑ k ∈ range oV, |M (3 + k)| * d ^ (3 + k) + |M (3 + oV)| * d ^ (3 + oV)) + M 1 * x ≤ gs (mN ty t) (mC ty t) (mB ty t) r
  linarith [(abs_le.1 (b (3 + oV))).2, minl (M 2) (sq_nonneg x) (pow_le_pow_left₀ x0 x1 2)]
include B
theorem twoH : TwoH := by
  refine ⟨fun t ht z => ?_, fun ty hy t ht r r0 => ?_, hypk T H⟩
  --> t : ℕ;  ht : t < nBd;  z : Space  ⊢ ∑ A ∈ range nC, 1 / Pw (cT A) t ‖z - cP A‖ ≤ 1
  · obtain ⟨q, l, h⟩ := H.2.1 t ht
    --> q : bQ t < nQ;  l : bxM (bQ t) + ↑nC * 1e-9 ≤ 1
    --> h : ∀ ty < nTy, 1 / pvP ty t (rr nR) ≤ 1e-9 ∧ ∀ c < nR, 1 / pvP ty t (rr c) ≤ bxV (bQ t) ty c + 1e-9
    refine le_trans (b := ∑ A ∈ range nC, (stp (bxV (bQ t) (cT A)) ‖z - cP A‖ + 0.000000001)) (suml fun A hA => ?_) ?_
    --> A : ℕ;  hA : A < nC  ⊢ 1 / Pw (cT A) t ‖z - cP A‖ ≤ stp (bxV (bQ t) (cT A)) ‖z - cP A‖ + 1e-9
    · have hy := T.1 A hA
      --> hy : cT A < nTy
      rcases cell_ex F (norm_nonneg (z - cP A)) nR with o | ⟨c, hc, m⟩
      --> o : rr nR ≤ ‖z - cP A‖
      · rw [stp_out F _ o, zero_add]; /-> ⊢ 1 / Pw (cT A) t ‖z - cP A‖ ≤ 1e-9 -/ exact (pv_le T hy ht (rr0 F le_rfl) o).trans (h _ hy).1
      --> c : ℕ;  hc : c < nR;  m : ‖z - cP A‖ ∈ Set.Ico (rr c) (rr (c + 1))
      · rw [stp_eq F _ hc m]; /-> ⊢ 1 / Pw (cT A) t ‖z - cP A‖ ≤ bxV (bQ t) (cT A) c + 1e-9 -/ exact (pv_le T hy ht (rr0 F hc.le) m.1).trans ((h _ hy).2 c hc)
    --> ⊢ ∑ A ∈ range nC, (stp (bxV (bQ t) (cT A)) ‖z - cP A‖ + 1e-9) ≤ 1
    · rw [sum_add_distrib, sum_const, card_range, nsmul_eq_mul]; /-> ⊢ ∑ x ∈ range nC, stp (bxV (bQ t) (cT x)) ‖z - cP x‖ + ↑nC * 1e-9 ≤ 1 -/ linarith [boxq T F B q H.1.1 z]
  --> ty : ℕ;  hy : ty < nTy;  t : ℕ;  ht : t < nBd;  r : ℝ;  r0 : r ≥ 0
  --> ⊢ (if t < nHi then 1 / Pw ty t r else 0) ≤ gs (mN ty t) (mC ty t) (mB ty t) r
  · split_ifs with hi
    --> hi : t < nHi  ⊢ 1 / Pw ty t r ≤ gs (mN ty t) (mC ty t) (mB ty t) r
    · exact hypm T F H hy ht hi r0
    --> hi : ¬t < nHi  ⊢ 0 ≤ gs (mN ty t) (mC ty t) (mB ty t) r
    · simp [gs, (H.2.2.1 t ht ty hy).resolve_left hi]
end W
end
end

-- Module Low
section
noncomputable section
namespace W
open QM Real Finset Numerics MeasureTheory
variable (T : Two.Facts) (F : Dual.Facts) (G : Rad.Facts) (B : Box.Facts) (H : Hyp.Facts) (hT : ∀ A < nC, cT A < nTy)
def qq (u : Space → ℝ) := ∑ A ∈ range nC, ∑ b ∈ LM (tL (cT A)), ∑ j ∈ range (shN (chI (cT A) b.1)), shG (shO (chI (cT A) b.1) + j) * (∫ x, tH (cP A) b (shF (shO (chI (cT A) b.1) + j)) x * u x) ^ 2
def cD := bxM 1 + ∑ A ∈ range nC, tDi (cT A)
def VT (x : Space) := (∑ A ∈ range nC, Vh (cT A) ‖x - cP A‖) + vnuc x + cD
include T hT
theorem weight_VT : Weight VT := by
  have a : ∀ n ≤ nC, Weight fun x : Space => ∑ A ∈ range n, Vh (cT A) ‖x - cP A‖ := by
    intro n; induction n with
    --> ⊢ 0 ≤ nC → Weight fun x => ∑ A ∈ range 0, Vh (cT A) ‖x - cP A‖
    | zero => intro; simp only [range_zero, sum_empty]; /-> a✝ : 0 ≤ nC  ⊢ Weight fun x => 0 -/ fun_prop
    | succ n ih =>
      --> n : ℕ;  ih : n ≤ nC → Weight fun x => ∑ A ∈ range n, Vh (cT A) ‖x - cP A‖
      --> ⊢ n + 1 ≤ nC → Weight fun x => ∑ A ∈ range (n + 1), Vh (cT A) ‖x - cP A‖
      intro h; simp only [sum_range_succ]
      --> h : n + 1 ≤ nC  ⊢ Weight fun x => ∑ A ∈ range n, Vh (cT A) ‖x - cP A‖ + Vh (cT n) ‖x - cP n‖
      have := slow_Vh T (hT n h)
      --> this : Slow (Vh (cT n))
      exact (ih (by omega)).add (by fun_prop)
  exact ((a _ le_rfl).add weight_vnuc).add (by fun_prop)
include F G B H
theorem oneb {u : Space → ℝ} (hu : Test u) : qq u ≤ ((∫ x, 1 / 2 * gradSq u x) + ∫ x, VT x * u x ^ 2) + ∑ A ∈ range nC, ∑ b ∈ LM (tN (cT A)), NR (cT A) b.1 fun R => ∫ x, tH (cP A) b R x * u x := by
  refine (suml fun A h => atom T F G (hT A h) (cP A) hu).trans ?_
  --> ⊢ ∑ i ∈ range nC, ((∫ (x : Space), stp (tTh (cT i)) ‖x - cP i‖ * (gradSq u x / 2) + UU (cT i) ‖x - cP i‖ * u x ^ 2) + ∑ b ∈ LM (tN (cT i)), NR (cT i) b.fst fun R => ∫ (x : Space), tH (cP i) b R x * u x) ≤ …
  rw [sum_add_distrib]
  --> ⊢ ((∑ x ∈ range nC, ∫ (x_1 : Space), stp (tTh (cT x)) ‖x_1 - cP x‖ * (gradSq u x_1 / 2) + UU (cT x) ‖x_1 - cP x‖ * u x_1 ^ 2) + ∑ x ∈ range nC, ∑ b ∈ LM (tN (cT x)), NR (cT x) b.fst fun R => ∫ (x_1 : Space), tH (cP x) b R x_1 * u x_1) ≤ …
  refine add_le_add ?_ le_rfl
  --> ⊢ ∑ x ∈ range nC, … ≤ (∫ (x : Space), 1 / 2 * gradSq u x) + ∫ (x : Space), VT x * u x ^ 2
  have w := weight_VT T hT
  --> w : Weight VT
  have i (A) (h : A ∈ range nC) : Integrable fun x => stp (tTh (cT A)) ‖x - cP A‖ * (gradSq u x / 2) + UU (cT A) ‖x - cP A‖ * u x ^ 2 := by
    have := slow_Vh T (hT A (mem_range.1 h)); have := slow_stp (tTh (cT A)); have := slow_stp (tD (cT A))
    --> this✝¹ : Slow (Vh (cT A));  this✝ : Slow (stp (tTh (cT A)));  this : Slow (stp (tD (cT A)))
    unfold UU; /-> ⊢ Integrable (fun x => … + (Vh (cT A) ‖x - cP A‖ + (stp (tD (cT A)) ‖x - cP A‖ + tDi (cT A)) - tZ (cT A) / ‖x - cP A‖) * u x ^ 2) volume -/ fun_prop
  have i1 : Integrable fun x => 1 / 2 * gradSq u x := by fun_prop
  have i2 : Integrable fun x => VT x * u x ^ 2 := by fun_prop
  rw [← integral_finsetSum _ i, ← integral_add i1 i2]
  --> ⊢ ∫ (a : Space), ∑ i ∈ range nC, (stp (tTh (cT i)) ‖a - cP i‖ * (gradSq u a / 2) + UU (cT i) ‖a - cP i‖ * u a ^ 2) ≤ ∫ (a : Space), 1 / 2 * gradSq u a + VT a * u a ^ 2
  refine integral_mono (integrable_finsetSum _ i) (i1.add i2) fun x => ?_
  --> x : Space
  --> ⊢ ∑ i ∈ range nC, (stp (tTh (cT i)) ‖x - cP i‖ * (gradSq u x / 2) + UU (cT i) ‖x - cP i‖ * u x ^ 2) ≤ 1 / 2 * gradSq u x + VT x * u x ^ 2
  have q2 := H.1.2.1
  --> q2 : 2 ≤ nQ
  have b0 := (boxq T F B (q := 0) (by omega) H.1.1 x).trans H.1.2.2.1
  --> b0 : ∑ A ∈ range nC, stp (bxV 0 (cT A)) ‖x - cP A‖ ≤ 1
  have b1 := boxq T F B (q := 1) (by omega) H.1.1 x
  --> b1 : ∑ A ∈ range nC, stp (bxV 1 (cT A)) ‖x - cP A‖ ≤ bxM 1
  have e0 (t) : bxV 0 t = tTh t := rfl
  have e1 (t) : bxV 1 t = tD t := rfl
  simp only [e0, e1] at b0 b1
  --> b0 : ∑ x_1 ∈ range nC, stp (tTh (cT x_1)) ‖x - cP x_1‖ ≤ 1
  --> b1 : ∑ x_1 ∈ range nC, stp (tD (cT x_1)) ‖x - cP x_1‖ ≤ bxM 1
  have z : vnuc x = -∑ A ∈ range nC, tZ (cT A) / ‖x - cP A‖ := by
    have e := H.2.2.2.2.2.1
    --> e : ∀ A < nC, tZ (cT A) = if A < 17 then nucZ A else 0
    have l := H.1.2.2.2
    --> l : 17 ≤ nC
    rw [vnuc, ← sum_subset (range_mono l) fun A a b => by rw [e A (mem_range.1 a), if_neg (by simpa using b), zero_div]]
    --> ⊢ -∑ a ∈ range 17, nucZ a / ‖x - nuc a‖ = -∑ x_1 ∈ range 17, tZ (cT x_1) / ‖x - cP x_1‖
    congr 1; refine sumc fun A h => ?_
    --> A : ℕ;  h : A < 17  ⊢ nucZ A / ‖x - nuc A‖ = tZ (cT A) / ‖x - cP A‖
    rw [e A (by omega), if_pos h]; /-> ⊢ nucZ A / ‖x - nuc A‖ = nucZ A / ‖x - cP A‖ -/ simp only [cP, nuc, pt, cX, if_pos h]
  simp only [sum_add_distrib, ← sum_mul]
  --> ⊢ (∑ i ∈ range nC, stp (tTh (cT i)) ‖x - cP i‖) * (gradSq u x / 2) + (∑ i ∈ range nC, UU (cT i) ‖x - cP i‖) * u x ^ 2 ≤ 1 / 2 * gradSq u x + VT x * u x ^ 2
  have g : 0 ≤ gradSq u x := by unfold gradSq; /-> ⊢ 0 ≤ ∑ k, pd (unit k) u x ^ 2 -/ positivity
  refine add_le_add (by nlinarith) (mul_le_mul_of_nonneg_right ?_ (sq_nonneg _))
  --> ⊢ ∑ i ∈ range nC, UU (cT i) ‖x - cP i‖ ≤ VT x
  simp only [UU, VT, cD, sum_add_distrib, sum_sub_distrib]; /-> ⊢ ∑ x_1 ∈ range nC, Vh (cT x_1) ‖x - cP x_1‖ + (∑ x_1 ∈ range nC, stp (tD (cT x_1)) ‖x - cP x_1‖ + ∑ x ∈ range nC, tDi (cT x)) - ∑ x_1 ∈ range nC, tZ (cT x_1) / ‖x - cP x_1‖ ≤ ∑ x_1 ∈ range nC, Vh (cT x_1) ‖x - cP x_1‖ + vnuc x + (bxM 1 + ∑ x ∈ range nC, tDi (cT x)) -/ linarith
theorem low {ψ : Config 68 → ℝ} (hψ : Test ψ) (hP : Pauli 34 ψ) {Q} (hQ : Lf ψ qq Q) :
    Q + (nuclearRepulsion nuclei - twoE - 68 * cD) * ∫ x, ψ x ^ 2 ≤ (molecule 68 34 nuclei).energy ψ := by
  have r : Rapid ψ := by fun_prop
  have w := weight_VT T hT
  --> w : Weight VT
  have a (A) (h : A ∈ range nC) := rpa0 ⟨ψ, r⟩ (cP A) (tN (cT A)) hP (tK (cT A)) (fun j L => ⟨gm' (cT A) j L, rap_gm T (hT A (mem_range.1 h)) j L⟩) (fun j l => ⟨_, rap_sF (cT A) 1 j l⟩) (fun j l => ⟨_, rap_sF (cT A) 0 j l⟩) (tY (cT A)) (ccF A)
  dsimp only at a
  choose! R S a1 a2 a3 a4 using a
  --> R : ℕ → ℝ;  S : ℕ → Config 68 → ℝ
  --> a1 : ∀ A ∈ range nC, Lf ψ (fun u => ∑ b ∈ LM (tN (cT A)), NN (tN (cT A)) (tK (cT A)) (fun k l => gm' (cT A) k l) (fun k l => sF (cT A) 1 k l) (fun k l => sF (cT A) 0 k l) (tY (cT A)) b.fst fun R => ∫ (x : Space), tH (cP A) b R x * u x) (R A)
  --> a2 : ∀ A ∈ range nC, Integrable (S A) volume;  a3 : ∀ A ∈ range nC, R A ≤ ∫ (x : Config 68), S A x
  --> a4 : ∀ A ∈ range nC, ∀ (x : Config 68), ∃ y, S A x ≤ ∑ c ∈ LM (tN (cT A)), ∑ j ∈ range (tK (cT A)), (ψ x * y c j * (∑ i, tH (cP A) c (gm' (cT A) j c.fst) (x i) - ccF A c j) - (y c j ^ 2 - (∑ k ∈ range (tK (cT A)), tY (cT A) c.fst j k * y c k) ^ 2) / 4)
  have l1 : Lf ψ _ _ := ⟨_, fun i => lifts_gradSq (w := fun _ => 1 / 2) hψ i (by fun_prop), rfl⟩
  --> l1 : Lf ψ (fun u => ∫ (y : Space), 1 / 2 * gradSq u y) (∑ i, ∫ (x : Config 68), 1 / 2 * gradSqOf i ψ x)
  have l2 : Lf ψ _ (∑ i, ∫ x, VT (x i) * ψ x ^ 2) := ⟨_, fun i => (Slice.one i).lifts_mean r w, rfl⟩
  --> l2 : Lf ψ (fun u => ∫ (y : Space), VT y * u y ^ 2) (∑ i, ∫ (x : Config 68), VT (x i) * ψ x ^ 2)
  have o := hQ.le ((l1.add l2).add (Lf.sum _ a1)) hψ fun u hu => oneb T F G B H hT hu
  --> o : Q ≤ ((∑ i, ∫ (x : Config 68), 1 / 2 * gradSqOf i ψ x) + ∑ i, ∫ (x : Config 68), VT (x i) * ψ x ^ 2) + ∑ a ∈ range nC, R a
  have h1 (i) (_ : i ∈ univ) : HI (fun x => 1 / 2 * gradSqOf i ψ x) _ := ⟨by fun_prop, rfl⟩
  --> h1 : ∀ i ∈ univ, HI (fun x => 1 / 2 * gradSqOf i ψ x) (∫ (z : Config 68), (fun x => 1 / 2 * gradSqOf i ψ x) z)
  have h2 (i) (_ : i ∈ univ) : HI (fun x => VT (x i) * ψ x ^ 2) _ := ⟨by fun_prop, rfl⟩
  --> h2 : ∀ i ∈ univ, HI (fun x => VT (x i) * ψ x ^ 2) (∫ (z : Config 68), (fun x => VT (x i) * ψ x ^ 2) z)
  have h3 (A) (h : A ∈ range nC) : HI (S A) _ := ⟨a2 A h, rfl⟩
  --> h3 : ∀ A ∈ range nC, HI (S A) (∫ (z : Config 68), S A z)
  have h4 : HI (fun x => (nuclearRepulsion nuclei - twoE - 68 * cD) * ψ x ^ 2) _ := ⟨by fun_prop, integral_const_mul _ _⟩
  --> h4 : HI (fun x => (nuclearRepulsion nuclei - twoE - 68 * cD) * ψ x ^ 2) ((nuclearRepulsion nuclei - twoE - 68 * cD) * ∫ (a : Config 68), ψ a ^ 2)
  have k := (((HI.sum _ h1).add (HI.sum _ h2)).add (HI.sum _ h3)).add h4
  --> k : HI (fun z => ∑ i, 1 / 2 * gradSqOf i ψ z + ∑ i, VT (z i) * ψ z ^ 2 + ∑ i ∈ range nC, S i z + (nuclearRepulsion nuclei - twoE - 68 * cD) * ψ z ^ 2) ((((∑ i, ∫ (z : Config 68), (fun x => 1 / 2 * gradSqOf i ψ x) z) + ∑ i, ∫ (z : Config 68), (fun x => VT (x i) * ψ x ^ 2) z) + ∑ i ∈ range nC, ∫ (z : Config 68), S i z) + (nuclearRepulsion nuclei - twoE - 68 * cD) * ∫ (a : Config 68), ψ a ^ 2)
  refine (add_le_add (o.trans (add_le_add le_rfl (sum_le_sum a3))) le_rfl).trans (k.2.ge.trans (integral_mono_ae k.1 (by fun_prop) ?_))
  --> ⊢ (fun z => ∑ i, 1 / 2 * gradSqOf i ψ z + ∑ i, VT (z i) * ψ z ^ 2 + ∑ i ∈ range nC, S i z + … * ψ z ^ 2) ≤ᵐ[volume] fun x => kinetic (molecule 68 34 nuclei).mass ψ x + (molecule 68 34 nuclei).potential x * ψ x ^ 2
  filter_upwards [ae_distinct] with x hx
  --> x : Config 68;  hx : ∀ (i j : Fin 68), i ≠ j → x i ≠ x j
  --> ⊢ ∑ i, 1 / 2 * gradSqOf i ψ x + ∑ i, VT (x i) * ψ x ^ 2 + ∑ i ∈ range nC, S i x + … * ψ x ^ 2 ≤ …
  choose! y hy using fun A h => a4 A h x
  --> y : ℕ → I2 → ℕ → ℝ
  --> hy : ∀ A ∈ range nC, S A x ≤ ∑ c ∈ LM (tN (cT A)), ∑ j ∈ range (tK (cT A)), (ψ x * y A c j * (∑ i, tH (cP A) c (gm' (cT A) j c.fst) (x i) - ccF A c j) - (y A c j ^ 2 - (∑ k ∈ range (tK (cT A)), tY (cT A) c.fst j k * y A c k) ^ 2) / 4)
  have t := two T (twoH T F B H) x hx (ψ x) y
  --> t : ∑ A ∈ range nC, (ψ x ^ 2 * ∑ i, Vh (cT A) ‖x i - cP A‖ + ∑ c ∈ LM (tN (cT A)), ∑ j ∈ range (tK (cT A)), (ψ x * y A c j * (∑ i, tH (cP A) c (gam (cT A) j c.fst) (x i) - ccF A c j) - (y A c j ^ 2 - (∑ k ∈ range (tK (cT A)), tY (cT A) c.fst j k * y A c k) ^ 2) / 4)) ≤ ψ x ^ 2 * (∑ i, ∑ j < i, 1 / ‖x i - x j‖ + twoE)
  rw [sum_add_distrib, ← mul_sum, sum_comm] at t
  --> t : ψ x ^ 2 * ∑ y, ∑ x_1 ∈ range nC, Vh (cT x_1) ‖x y - cP x_1‖ + ∑ x_1 ∈ range nC, ∑ c ∈ LM (tN (cT x_1)), ∑ j ∈ range (tK (cT x_1)), (ψ x * y x_1 c j * (∑ i, tH (cP x_1) c (gam (cT x_1) j c.fst) (x i) - ccF x_1 c j) - (y x_1 c j ^ 2 - (∑ k ∈ range (tK (cT x_1)), tY (cT x_1) c.fst j k * y x_1 c k) ^ 2) / 4) ≤ …
  have s := sum_le_sum fun A h => (hy A h).trans_eq (sum_congr rfl (g := fun c => ∑ j ∈ range (tK (cT A)), (ψ x * y A c j * (∑ i, tH (cP A) c (gam (cT A) j c.1) (x i) - ccF A c j) - (y A c j ^ 2 - (∑ k ∈ range (tK (cT A)), tY (cT A) c.1 j k * y A c k) ^ 2) / 4)) fun c hc => by
    --> A : ℕ;  h : A ∈ range nC;  c : I2;  hc : c ∈ LM (tN (cT A))
    --> ⊢ ∑ j ∈ range (tK (cT A)), (ψ x * y A c j * (∑ i, tH (cP A) c (gm' (cT A) j c.fst) (x i) - ccF A c j) - (y A c j ^ 2 - (∑ k ∈ range (tK (cT A)), tY (cT A) c.fst j k * y A c k) ^ 2) / 4) = ∑ j ∈ range (tK (cT A)), (ψ x * y A c j * (∑ i, tH (cP A) c (gam (cT A) j c.fst) (x i) - ccF A c j) - (y A c j ^ 2 - (∑ k ∈ range (tK (cT A)), tY (cT A) c.fst j k * y A c k) ^ 2) / 4)
    simp only [gm', if_pos (mem_range.1 (mem_sigma.1 hc).1)])
  --> s : ∑ i ∈ range nC, S i x ≤ ∑ i ∈ range nC, ∑ c ∈ LM (tN (cT i)), ∑ j ∈ range (tK (cT i)), (ψ x * y i c j * (∑ i_1, tH (cP i) c (gam (cT i) j c.fst) (x i_1) - ccF i c j) - (y i c j ^ 2 - (∑ k ∈ range (tK (cT i)), tY (cT i) c.fst j k * y i c k) ^ 2) / 4)
  have e1 : kinetic (molecule 68 34 nuclei).mass ψ x = ∑ i, 1 / 2 * gradSqOf i ψ x := by
    simp only [kinetic, molecule, gradSqOf, mul_sum]
    --> ⊢ ∑ i, ∑ k, (fderiv ℝ ψ x) (Pi.single i (EuclideanSpace.single k 1)) ^ 2 / (2 * 1) = ∑ i, ∑ i_1, 1 / 2 * pd (unitOf i i_1) ψ x ^ 2
    refine sum_congr rfl fun i _ => sum_congr rfl fun k _ => ?_
    --> i : Fin 68;  x✝¹ : i ∈ univ;  k : Fin 3;  x✝ : k ∈ univ
    --> ⊢ (fderiv ℝ ψ x) (Pi.single i (EuclideanSpace.single k 1)) ^ 2 / (2 * 1) = 1 / 2 * pd (unitOf i k) ψ x ^ 2
    rw [mul_one, one_div_mul_eq_div]; /-> ⊢ (fderiv ℝ ψ x) (Pi.single i (EuclideanSpace.single k 1)) ^ 2 / 2 = pd (unitOf i k) ψ x ^ 2 / 2 -/ rfl
  have e2 : (molecule 68 34 nuclei).potential x = ∑ i, ∑ j ∈ Iio i, 1 / ‖x i - x j‖ + ∑ i, vnuc (x i) + nuclearRepulsion nuclei := by
    simp only [molecule, coulomb, ← sum_add_distrib, add_left_inj]
    --> ⊢ ∑ i, (∑ j < i, 1 / ‖x i - x j‖ - (List.map (fun n => n.1 / ‖x i - n.2‖) nuclei).sum) = ∑ x_1, (∑ j < x_1, 1 / ‖x x_1 - x j‖ + vnuc (x x_1))
    refine sum_congr rfl fun i _ => ?_
    --> i : Fin 68;  x✝ : i ∈ univ  ⊢ ∑ j < i, 1 / ‖x i - x j‖ - … = ∑ j < i, 1 / ‖x i - x j‖ + vnuc (x i)
    rw [nuclei_eq, sum_nucleiOf, sub_eq_add_neg]; /-> ⊢ ∑ j < i, 1 / ‖x i - x j‖ + -∑ a ∈ range 17, (nucZ a, !₂[nX a 0, nX a 1, nX a 2]).1 / ‖x i - (nucZ a, !₂[nX a 0, nX a 1, nX a 2]).2‖ = … -/ rfl
  have e3 : ∑ i, VT (x i) = ∑ i, ∑ A ∈ range nC, Vh (cT A) ‖x i - cP A‖ + ∑ i, vnuc (x i) + 68 * cD := by
    simp [VT, sum_add_distrib]
  rw [e1, e2, ← sum_mul, e3]; /-> ⊢ ∑ i, 1 / 2 * gradSqOf i ψ x + (∑ i, ∑ A ∈ range nC, Vh (cT A) ‖x i - cP A‖ + ∑ i, vnuc (x i) + 68 * cD) * ψ x ^ 2 + ∑ i ∈ range nC, S i x + … ≤ ∑ i, 1 / 2 * gradSqOf i ψ x + (∑ i, ∑ j < i, 1 / ‖x i - x j‖ + ∑ i, vnuc (x i) + nuclearRepulsion nuclei) * ψ x ^ 2 -/ linarith
end W
end
end

-- Module Mol
def Mol.Facts : Prop :=
  (∀ «A» : ℕ, «A» < (Numerics.«nC») → ((Numerics.«cT» «A») < (Numerics.«nTy»))) ∧
  (∀ «n» : ℕ, «n» < (Numerics.«nF») → (((Numerics.«giA» (Numerics.«fG» «n»)) < (Numerics.«nC»)) ∧ (((Numerics.«giL» (Numerics.«fG» «n»)) < (Numerics.«tL» (Numerics.«cT» (Numerics.«giA» … (the rest restates the numerics in Lean)
section
noncomputable section
namespace W
open QM Real Finset Numerics MeasureTheory
def bF (n : ℕ) := tH (cP (giA (fG n))) ⟨giL (fG n), giM (fG n)⟩ (shF (siS (fS n)))
theorem moA_eq {g h j} (a : OK ⟨giL g, giM g⟩) (b : OK ⟨giL h, giM h⟩) (c : j ≤ giL g ∧ j ≤ giL h) :
    moA g h j = Ang (cP (giA h) - cP (giA g)) (cP (giA g) - cP (giA h)) j (Yh ⟨giL g, giM g⟩) (Yh ⟨giL h, giM h⟩) := by
  have e (g B p q) : moW2 g B j p q = Vd (giL g) (giM g) j (cP B - cP (giA g)) p q (j - p - q) := by
    simp only [moW2, moW1, ite_self]; /-> ⊢ moW g B j p q = Vd (giL g) (giM g) j (cP B - cP (giA g)) p q (j - p - q) -/ rfl
  rw [angY a b, moA, if_pos c]
  --> ⊢ (∑ p ∈ range (j + 1), moB j p * ∑ q ∈ range (j - p + 1), moB (j - p) q * (moW2 g (giA h) j p q * moW2 h (giA g) j p q)) / ↑j.factorial = tri j 1 1 1 fun a b c => Vd ⟨giL g, giM g⟩.fst ⟨giL g, giM g⟩.snd j (cP (giA h) - cP (giA g)) a b c * Vd ⟨giL h, giM h⟩.fst ⟨giL h, giM h⟩.snd j (cP (giA g) - cP (giA h)) a b c
  simp only [e, tri, moB, one_pow, one_mul]
theorem moP_eq {a b : ℝ} (ha : 0 < a) (hb : 0 < b) {l k j} (h : j ≤ l ∧ j ≤ k) (d) :
    moP a b l k d * (1 / (2 * a) + 1 / (2 * b)) ^ j = exp (-(a * b / (a + b)) * d) * gvol (a + b) * ((1 / (2 * (a + b))) ^ j * (b / (a + b)) ^ (l - j) * (a / (a + b)) ^ (k - j)) := by
  obtain ⟨l, rfl⟩ := Nat.exists_eq_add_of_le h.1
  --> h : j ≤ j + l ∧ j ≤ k
  --> ⊢ moP a b (j + l) k d * (1 / (2 * a) + 1 / (2 * b)) ^ j = … * ((1 / (2 * (a + b))) ^ j * (b / (a + b)) ^ (j + l - j) * (a / (a + b)) ^ (k - j))
  obtain ⟨k, rfl⟩ := Nat.exists_eq_add_of_le h.2
  --> h : j ≤ j + l ∧ j ≤ j + k
  --> ⊢ moP a b (j + l) (j + k) d * (1 / (2 * a) + 1 / (2 * b)) ^ j = … * (… * (a / (a + b)) ^ (j + k - j))
  have e : 1 / (2 * (a + b)) = b / (a + b) * (a / (a + b)) * (1 / (2 * a) + 1 / (2 * b)) := by field_simp; /-> ⊢ a + b = b + a -/ ring
  rw [e, moP]; simp only [Nat.add_sub_cancel_left, mul_pow, pow_add]
  --> ⊢ … * ((b / (a + b)) ^ j * (b / (a + b)) ^ l) * ((a / (a + b)) ^ j * (a / (a + b)) ^ k) * (1 / (2 * a) + 1 / (2 * b)) ^ j = rexp (-(a * b / (a + b)) * d) * gvol (a + b) * ((b / (a + b)) ^ j * (a / (a + b)) ^ j * (1 / (2 * a) + 1 / (2 * b)) ^ j * (b / (a + b)) ^ l * (a / (a + b)) ^ k)
  generalize b / (a + b) = x; generalize a / (a + b) = y; generalize 1 / (2 * a) + 1 / (2 * b) = z; generalize exp _ = w; /-> x y z w : ℝ  ⊢ w * gvol (a + b) * (x ^ j * x ^ l) * (y ^ j * y ^ k) * z ^ j = w * gvol (a + b) * (x ^ j * y ^ j * z ^ j * x ^ l * y ^ k) -/ ring
theorem tri_sum (S : ℕ → ℕ → ℝ) (h : ∀ a b, S a b = S b a) (u v : ℕ → ℝ) (n) : ∑ a ∈ range n, ∑ b ∈ range n, u a * v b * S a b =
    ∑ a ∈ range n, u a * (∑ b ∈ range a, S a b * v b + S a a * v a / 2) + ∑ a ∈ range n, v a * (∑ b ∈ range a, S a b * u b + S a a * u a / 2) := by
  induction n with
  --> ⊢ ∑ a ∈ range 0, ∑ b ∈ range 0, u a * v b * S a b = ∑ a ∈ range 0, … + ∑ a ∈ range 0, …
  | zero => simp
  | succ n ih =>
    --> ih : ∑ a ∈ range n, ∑ b ∈ range n, u a * v b * S a b = ∑ a ∈ range n, u a * (∑ b ∈ range a, S a b * v b + S a a * v a / 2) + ∑ a ∈ range n, v a * (∑ b ∈ range a, S a b * u b + S a a * u a / 2)
    --> ⊢ ∑ a ∈ range (n + 1), ∑ b ∈ range (n + 1), u a * v b * S a b = ∑ a ∈ range (n + 1), … + ∑ a ∈ range (n + 1), …
    simp only [sum_range_succ, sum_add_distrib, ih]
    --> ⊢ ∑ a ∈ range n, … + ∑ a ∈ range n, … + ∑ b ∈ range n, u n * v b * S n b + (∑ x ∈ range n, u x * v n * S x n + u n * v n * S n n) = ∑ a ∈ range n, u a * (∑ b ∈ range a, S a b * v b + S a a * v a / 2) + u n * (∑ b ∈ range n, S n b * v b + S n n * v n / 2) + (∑ a ∈ range n, v a * (∑ b ∈ range a, S a b * u b + S a a * u a / 2) + v n * (∑ b ∈ range n, S n b * u b + S n n * u n / 2))
    have a : ∑ b ∈ range n, u n * v b * S n b = u n * ∑ b ∈ range n, S n b * v b := by rw [mul_sum]; /-> ⊢ ∑ b ∈ range n, u n * v b * S n b = ∑ i ∈ range n, u n * (S n i * v i) -/ exact sumc fun _ _ => by ring
    have b : ∑ b ∈ range n, u b * v n * S b n = v n * ∑ b ∈ range n, S n b * u b := by rw [mul_sum]; /-> ⊢ ∑ b ∈ range n, u b * v n * S b n = ∑ i ∈ range n, v n * (S n i * u i) -/ exact sumc fun b _ => by rw [h b n]; /-> b : ℕ;  x✝ : b < n  ⊢ u b * v n * S n b = v n * (S n b * u b) -/ ring
    linarith
theorem int_ss {n m} {f g : ℕ → Space → ℝ} (hf : ∀ a < n, Rapid (f a)) (hg : ∀ a < m, Rapid (g a)) (u v : ℕ → ℝ) :
    ∫ x, (∑ a ∈ range n, u a * f a x) * ∑ b ∈ range m, v b * g b x = ∑ a ∈ range n, ∑ b ∈ range m, u a * v b * ∫ x, f a x * g b x := by
  simp only [sum_mul_sum]
  --> ⊢ ∫ (x : Space), ∑ i ∈ range n, ∑ j ∈ range m, u i * f i x * (v j * g j x) = …
  refine (HI.sum _ fun a ha => HI.sum _ fun b hb => ?_).2
  --> a : ℕ;  ha : a ∈ range n;  b : ℕ;  hb : b ∈ range m
  --> ⊢ HI (fun x => u a * f a x * (v b * g b x)) (u a * v b * ∫ (x : Space), f a x * g b x)
  have := hf a (mem_range.1 ha); have := hg b (mem_range.1 hb)
  --> this✝ : Rapid (f a);  this : Rapid (g b)
  refine ⟨by fun_prop, ?_⟩
  --> ⊢ ∫ (z : Space), (fun x => u a * f a x * (v b * g b x)) z = u a * v b * ∫ (x : Space), f a x * g b x
  rw [← integral_const_mul]; congr 1; ext x; /-> x : Space  ⊢ (fun x => u a * f a x * (v b * g b x)) x = u a * v b * (f a x * g b x) -/ ring
theorem int_s {n} {f : ℕ → Space → ℝ} {g} (hf : ∀ a < n, Rapid (f a)) (hg : Rapid g) (u : ℕ → ℝ) :
    ∫ x, (∑ a ∈ range n, u a * f a x) * g x = ∑ a ∈ range n, u a * ∫ x, f a x * g x := by
  simpa using int_ss (m := 1) hf (fun _ _ => hg) u (fun _ => 1)
theorem rap_s {n} {f : ℕ → Space → ℝ} (hf : ∀ a < n, Rapid (f a)) (u : ℕ → ℝ) : Rapid fun x => ∑ a ∈ range n, u a * f a x := by
  have : Rapid (∑ a ∈ range n, u a • f a) := (RS Space).sum_mem fun a h => (RS Space).smul_mem _ (hf a (mem_range.1 h))
  convert this using 1; ext x; simp
theorem qf_out (m) (a b y : ℕ → ℝ) : (∑ i ∈ range m, y i * a i) * ∑ i ∈ range m, y i * b i = ∑ i ∈ range m, ∑ j ∈ range m, a i * b j * (y i * y j) := by
  rw [sum_mul_sum]; /-> ⊢ ∑ i ∈ range m, ∑ j ∈ range m, y i * a i * (y j * b j) = ∑ i ∈ range m, ∑ j ∈ range m, a i * b j * (y i * y j) -/ exact sumc fun _ _ => sumc fun _ _ => by ring
theorem inert {n m} (s : ℕ → ℝ) (C : ℕ → ℕ → ℝ) (hs : ∀ a < n, a < m ∨ 0 ≤ s a)
    (h : ∀ y : ℕ → ℝ, 0 ≤ ∑ a ∈ range n, s a * (∑ i ∈ range m, y i * C i a) ^ 2 → ∀ i < m, y i = 0) (z : ℕ → ℝ) :
    ∃ y : ℕ → ℝ, 0 ≤ ∑ a ∈ range n, s a * (z a - ∑ i ∈ range m, y i * C i a) ^ 2 := by
  let M : Matrix (Fin m) (Fin m) ℝ := Matrix.of fun a i => C i a
  let X (y : Fin m → ℝ) (i : ℕ) := if h : i < m then y ⟨i, h⟩ else 0
  have e (y a) (k : a < m) : ∑ i ∈ range m, X y i * C i a = M.mulVecLin y ⟨a, k⟩ := by
    simp [sum_range, X, M, Matrix.mulVec, dotProduct, mul_comm]
  have i : Function.Injective M.mulVecLin := (injective_iff_map_eq_zero _).2 fun y hy => funext fun i => by
    --> y : Fin m → ℝ;  hy : M.mulVecLin y = 0;  i : Fin m  ⊢ y i = 0 i
    have := h (X y) (sum_nonneg fun a ha => by
      --> a : ℕ;  ha : a ∈ range n  ⊢ 0 ≤ s a * (∑ i ∈ range m, X y i * C i a) ^ 2
      rcases hs a (mem_range.1 ha) with k | k
      --> k : a < m
      · rw [e y a k, hy]; /-> ⊢ 0 ≤ s a * 0 ⟨a, k⟩ ^ 2 -/ simp
      --> k : 0 ≤ s a
      · positivity) i i.2
    --> this : X y ↑i = 0
    simpa [X] using this
  obtain ⟨y, hy⟩ := LinearMap.injective_iff_surjective.1 i fun a => z a
  --> y : Fin m → ℝ;  hy : M.mulVecLin y = fun a => z ↑a
  refine ⟨X y, sum_nonneg fun a ha => ?_⟩
  --> a : ℕ;  ha : a ∈ range n  ⊢ 0 ≤ s a * (z a - ∑ i ∈ range m, X y i * C i a) ^ 2
  rcases hs a (mem_range.1 ha) with k | k
  --> k : a < m
  · rw [e y a k, hy]; /-> ⊢ 0 ≤ s a * (z a - (fun a => z ↑a) ⟨a, k⟩) ^ 2 -/ simp
  --> k : 0 ≤ s a
  · positivity
def dF (i : ℕ) (x : Space) := ∑ a ∈ range nF, moE i a * bF a x
variable (G : Rad.Facts) (M : Mol.Facts)
include M
theorem qq_eq (u) : qq u = ∑ n ∈ range nF, shG (siS (fS n)) * (∫ x, bF n x * u x) ^ 2 := by
  have a := M.2.1; have b := M.2.2.1
  --> a : ∀ n < nF, giA (fG n) < nC ∧ giL (fG n) < tL (cT (giA (fG n))) ∧ giM (fG n) < 2 * giL (fG n) + 1 ∧ fJ n < shN (chI (cT (giA (fG n))) (giL (fG n))) ∧ fI (giA (fG n)) (giL (fG n)) (giM (fG n)) (fJ n) = n ∧ shO (chI (cT (giA (fG n))) (giL (fG n))) + fJ n = siS (fS n)
  --> b : ∀ A < nC, ∀ l < tL (cT A), ∀ m < 2 * l + 1, ∀ j < shN (chI (cT A) l), fI A l m j < nF ∧ giA (fG (fI A l m j)) = A ∧ giL (fG (fI A l m j)) = l ∧ giM (fG (fI A l m j)) = m ∧ fJ (fI A l m j) = j
  rw [qq]; simp only [sum_sigma']; symm
  --> ⊢ … = ∑ x ∈ (range nC).sigma fun a => (LM (tL (cT a))).sigma fun a_1 => range (shN (chI (cT a) a_1.fst)), shG (shO (chI (cT x.fst) x.snd.fst.fst) + x.snd.snd) * (∫ (x_1 : Space), tH (cP x.fst) x.snd.fst (shF (shO (chI (cT x.fst) x.snd.fst.fst) + x.snd.snd)) x_1 * u x_1) ^ 2
  refine sum_nbij' (fun n => ⟨giA (fG n), ⟨giL (fG n), giM (fG n)⟩, fJ n⟩) (fun p => fI p.1 p.2.1.1 p.2.1.2 p.2.2) ?_ ?_ ?_ ?_ ?_
  --> ⊢ ∀ a ∈ range nF, ⟨giA (fG a), ⟨⟨giL (fG a), giM (fG a)⟩, fJ a⟩⟩ ∈ (range nC).sigma fun a => (LM (tL (cT a))).sigma fun a_2 => range (shN (chI (cT a) a_2.fst))
  · intro n h; obtain ⟨h1, h2, h3, h4, -⟩ := a n (mem_range.1 h); /-> n : ℕ;  h : n ∈ range nF;  h1 : giA (fG n) < nC;  h2 : giL (fG n) < tL (cT (giA (fG n)));  h3 : giM (fG n) < 2 * giL (fG n) + 1;  h4 : fJ n < shN (chI (cT (giA (fG n))) (giL (fG n)))  ⊢ ⟨giA (fG n), ⟨⟨giL (fG n), giM (fG n)⟩, fJ n⟩⟩ ∈ (range nC).sigma fun a => (LM (tL (cT a))).sigma fun a_1 => range (shN (chI (cT a) a_1.fst)) -/ simp [LM, h1, h2, h3, h4, Nat.le_of_lt_succ h3]
  --> ⊢ ∀ a ∈ …, fI a.fst a.snd.fst.fst a.snd.fst.snd a.snd.snd ∈ range nF
  · rintro ⟨A, ⟨l, m⟩, j⟩ h; simp only [LM, mem_sigma, mem_range] at h ⊢; /-> A j l m : ℕ;  h : A < nC ∧ (l < tL (cT A) ∧ m < 2 * l + 1) ∧ j < shN (chI (cT A) l)  ⊢ fI A l m j < nF -/ exact (b A h.1 l h.2.1.1 m h.2.1.2 j h.2.2).1
  --> ⊢ ∀ a ∈ range nF, fI ⟨giA (fG a), ⟨⟨giL (fG a), giM (fG a)⟩, fJ a⟩⟩.fst ⟨giA (fG a), ⟨⟨giL (fG a), giM (fG a)⟩, fJ a⟩⟩.snd.fst.fst ⟨giA (fG a), ⟨⟨giL (fG a), giM (fG a)⟩, fJ a⟩⟩.snd.fst.snd ⟨giA (fG a), ⟨⟨giL (fG a), giM (fG a)⟩, fJ a⟩⟩.snd.snd = a
  · intro n h; /-> n : ℕ;  h : n ∈ range nF  ⊢ fI ⟨giA (fG n), ⟨⟨giL (fG n), giM (fG n)⟩, fJ n⟩⟩.fst ⟨giA (fG n), ⟨⟨giL (fG n), giM (fG n)⟩, fJ n⟩⟩.snd.fst.fst ⟨giA (fG n), ⟨⟨giL (fG n), giM (fG n)⟩, fJ n⟩⟩.snd.fst.snd ⟨giA (fG n), ⟨⟨giL (fG n), giM (fG n)⟩, fJ n⟩⟩.snd.snd = n -/ exact (a n (mem_range.1 h)).2.2.2.2.1
  --> ⊢ ∀ a ∈ …, ⟨giA (fG (fI a.fst a.snd.fst.fst a.snd.fst.snd a.snd.snd)), ⟨⟨giL (fG (fI a.fst a.snd.fst.fst a.snd.fst.snd a.snd.snd)), giM (fG (fI a.fst a.snd.fst.fst a.snd.fst.snd a.snd.snd))⟩, fJ (fI a.fst a.snd.fst.fst a.snd.fst.snd a.snd.snd)⟩⟩ = a
  · rintro ⟨A, ⟨l, m⟩, j⟩ h; simp only [LM, mem_sigma, mem_range] at h
    --> A j l m : ℕ;  h : A < nC ∧ (l < tL (cT A) ∧ m < 2 * l + 1) ∧ j < shN (chI (cT A) l)  ⊢ (long)
    obtain ⟨-, h1, h2, h3, h4⟩ := b A h.1 l h.2.1.1 m h.2.1.2 j h.2.2
    --> h1 : giA (fG (fI A l m j)) = A;  h2 : giL (fG (fI A l m j)) = l;  h3 : giM (fG (fI A l m j)) = m
    --> h4 : fJ (fI A l m j) = j  ⊢ (long)
    simp [h1, h2, h3, h4]
  · intro n h; /-> n : ℕ;  h : n ∈ range nF  ⊢ (long) -/ simp only [(a n (mem_range.1 h)).2.2.2.2.2, bF]
theorem bF_eq {n} (h : n < nF) (x) : bF n x = ∑ a ∈ range (prN (shH (siS (fS n)))), shC (siS (fS n)) a * (ga (prB (shH (siS (fS n))) a) (cP (giA (fG n))) x * Yh ⟨giL (fG n), giM (fG n)⟩ (x - cP (giA (fG n)))) := by
  unfold bF shF; rw [(M.2.2.2.1 n h).2.1]
  --> ⊢ tH (cP (giA (fG n))) ⟨giL (fG n), giM (fG n)⟩ (fun r => r ^ giL (fG n) * gs (prN (shH (siS (fS n)))) (shC (siS (fS n))) (prB (shH (siS (fS n)))) r) x = …
  refine (tH_pow (a := ⟨giL (fG n), giM (fG n)⟩) (M.2.1 n h).2.2.1 _ _ x).trans ?_
  --> ⊢ gs (prN (shH (siS (fS n)))) (shC (siS (fS n))) (prB (shH (siS (fS n)))) ‖x - cP (giA (fG n))‖ * … = ∑ a ∈ range (prN (shH (siS (fS n)))), shC (siS (fS n)) a * (ga (prB (shH (siS (fS n))) a) (cP (giA (fG n))) x * Yh ⟨giL (fG n), giM (fG n)⟩ (x - cP (giA (fG n))))
  simp only [gs, ga, sum_mul, mul_assoc]
include G
theorem rap_bF (n) (h : n < nF) : Rapid (bF n) := rap_tH _ _ (rap_shF G (M.2.2.2.1 n h).1)
theorem moS_eq {n k} (h : n < nF) (l : k ≤ n) : moS n k = ∫ x, bF n x * bF k x := by
  have h' := l.trans_lt h
  --> h' : k < nF
  obtain ⟨a1, a2, a3⟩ := M.2.2.2.1 n h
  --> a1 : shH (siS (fS n)) < nCh;  a2 : chL (shH (siS (fS n))) = giL (fG n)
  --> a3 : ∀ a < prN (shH (siS (fS n))), piA (siO (fS n) + a) = giA (fG n) ∧ piH (siO (fS n) + a) = shH (siS (fS n)) ∧ piK (siO (fS n) + a) = a
  obtain ⟨b1, b2, b3⟩ := M.2.2.2.1 k h'
  --> b1 : shH (siS (fS k)) < nCh;  b2 : chL (shH (siS (fS k))) = giL (fG k)
  --> b3 : ∀ a < prN (shH (siS (fS k))), piA (siO (fS k) + a) = giA (fG k) ∧ piH (siO (fS k) + a) = shH (siS (fS k)) ∧ piK (siO (fS k) + a) = a
  have o (n) (h : n < nF) : OK ⟨giL (fG n), giM (fG n)⟩ := (M.2.1 n h).2.2.1
  have p (n) (h : n < nF) (a ha) := ((G.2.1 _ (M.2.2.2.1 n h).1).2 a ha).1
  --> p : ∀ n < nF, ∀ a < prN (shH (siS (fS n))), 0 < prB (shH (siS (fS n))) a
  have r (n) (h : n < nF) (a) (ha : a < prN (shH (siS (fS n)))) : Rapid fun x => ga (prB (shH (siS (fS n))) a) (cP (giA (fG n))) x * Yh ⟨giL (fG n), giM (fG n)⟩ (x - cP (giA (fG n))) := by
    have := rap_ga (p n h a ha) (cP (giA (fG n))); have := (hY (o n h)).t; /-> this✝ : Rapid (ga (prB (shH (siS (fS n))) a) (cP (giA (fG n))));  this : Tempered (Yh ⟨giL (fG n), giM (fG n)⟩) -/ fun_prop
  simp only [bF_eq M h, bF_eq M h']
  --> ⊢ moS n k = ∫ (x : Space), (∑ a ∈ range (prN (shH (siS (fS n)))), shC (siS (fS n)) a * (ga (prB (shH (siS (fS n))) a) (cP (giA (fG n))) x * Yh ⟨giL (fG n), giM (fG n)⟩ (x - cP (giA (fG n))))) * ∑ a ∈ range (prN (shH (siS (fS k)))), shC (siS (fS k)) a * (ga (prB (shH (siS (fS k))) a) (cP (giA (fG k))) x * Yh ⟨giL (fG k), giM (fG k)⟩ (x - cP (giA (fG k))))
  rw [int_ss (r n h) (r k h'), moS, if_pos l, moO]
  --> ⊢ (∑ j ∈ range (min (giL (fG n)) (giL (fG k)) + 1), if j < 4 then moR1 (fS n) (fS k) j * moA1 (fG n) (fG k) j else moR2 (fS n) (fS k) j * moA2 (fG n) (fG k) j) = ∑ a ∈ range (prN (shH (siS (fS n)))), ∑ b ∈ range (prN (shH (siS (fS k)))), shC (siS (fS n)) a * shC (siS (fS k)) b * ∫ (x : Space), … * … * (ga (prB (shH (siS (fS k))) b) (cP (giA (fG k))) x * …)
  simp only [moR1, moR2, moA1, moA2, ite_self]
  --> ⊢ ∑ j ∈ …, moR (fS n) (fS k) j * moA (fG n) (fG k) j = …
  rw [sumc fun a ha => sumc fun b hb => by rw [ovl (add_pos (p n h a ha) (p k h' b hb)) _ _ (hY (o n h)) (hY (o k h')), mul_sum, mul_sum]]
  rw [sumc fun a _ => sum_comm, sum_comm]
  refine sumc fun j hj => ?_
  --> j : ℕ;  hj : j < min (giL (fG n)) (giL (fG k)) + 1  ⊢ (long)
  have c : j ≤ giL (fG n) ∧ j ≤ giL (fG k) := by omega
  rw [moA_eq (o n h) (o k h') c, moR, a2, b2, if_pos c, moR0, sum_mul]
  refine sumc fun a ha => ?_
  --> a : ℕ;  ha : a < prN (shH (siS (fS n)))  ⊢ (long)
  rw [mul_sum, sum_mul]; refine sumc fun b hb => ?_
  --> b : ℕ;  hb : b < prN (shH (siS (fS k)))  ⊢ (long)
  obtain ⟨x1, x2, x3⟩ := a3 a ha
  --> x1 : piA (siO (fS n) + a) = giA (fG n);  x2 : piH (siO (fS n) + a) = shH (siS (fS n))
  --> x3 : piK (siO (fS n) + a) = a  ⊢ (long)
  obtain ⟨y1, y2, y3⟩ := b3 b hb
  --> y1 : piA (siO (fS k) + b) = giA (fG k);  y2 : piH (siO (fS k) + b) = shH (siS (fS k))
  --> y3 : piK (siO (fS k) + b) = b  ⊢ (long)
  simp only [moKK, moIv, x1, x2, x3, y1, y2, y3, a2, b2]
  rw [moP_eq (p n h a ha) (p k h' b hb) c, show moD (giA (fG n)) (giA (fG k)) = ‖cP (giA (fG n)) - cP (giA (fG k))‖ ^ 2 from (dsq _ _).symm]
  ac_rfl
theorem rap_dF (i) : Rapid (dF i) := rap_s (rap_bF G M) _
theorem gramF (i j) : ∫ x, dF i x * dF j x = moT i j + moT j i := by
  have e (i j) : moT i j = ∑ a ∈ range nF, moE i a * (∑ b ∈ range a, (∫ x, bF a x * bF b x) * moE j b + (∫ x, bF a x * bF a x) * moE j a / 2) :=
    sumc fun a h => by rw [moH, moS_eq G M h le_rfl, sumc fun b hb => by rw [moS_eq G M h hb.le]]
  rw [e, e]; unfold dF
  --> ⊢ ∫ (x : Space), (∑ a ∈ range nF, moE i a * bF a x) * ∑ a ∈ range nF, moE j a * bF a x = ∑ a ∈ range nF, moE i a * (∑ b ∈ range a, (∫ (x : Space), bF a x * bF b x) * moE j b + (∫ (x : Space), bF a x * bF a x) * moE j a / 2) + ∑ a ∈ range nF, moE j a * (∑ b ∈ range a, (∫ (x : Space), bF a x * bF b x) * moE i b + (∫ (x : Space), bF a x * bF a x) * moE i a / 2)
  rw [int_ss (rap_bF G M) (rap_bF G M), tri_sum _ fun a b => by simp only [mul_comm]]
theorem molu {u : Space → ℝ} (hu : Rapid u) : -moK * (∫ x, u x ^ 2) - ∑ i ∈ range nM, moL i * ((∫ x, dF i x * u x) * ∫ x, dF i x * u x) ≤ qq u := by
  obtain ⟨k0, l0, s0⟩ := M.2.2.2.2.1
  --> k0 : 0 < moK;  l0 : ∀ i < nM, 0 < moL i;  s0 : ∀ n < nF, n < nM ∨ 0 ≤ shG (siS (fS n))
  let g (y : ℕ → ℝ) (x) := ∑ i ∈ range nM, (1 - moL i) * y i * dF i x
  have rd : ∀ i < nM, Rapid (dF i) := fun i _ => rap_dF G M i
  have P (y : ℕ → ℝ) : ∑ a ∈ range nF, shG (siS (fS a)) * (∑ i ∈ range nM, y i * moC i a) ^ 2 + ∑ i ∈ range nM, moL i * y i ^ 2 + (∫ x, g y x * g y x) / moK ≤ 0 := by
    have p := psd_le M.2.2.2.2.2.1 y
    --> p : 0 ≤ ∑ i ∈ range nM, ∑ j ∈ range nM, ((-moN i j - if i = j then moL i else 0.0) - (1 - moL i) * (1 - moL j) * (moT i j + moT j i) / moK) * (y i * y j)
    have a : ∑ a ∈ range nF, shG (siS (fS a)) * (∑ i ∈ range nM, y i * moC i a) ^ 2 = ∑ i ∈ range nM, ∑ j ∈ range nM, moN i j * (y i * y j) := by
      simp only [sq, qf_out]; simp only [moN, moE, mul_sum, sum_mul]
      --> ⊢ ∑ x ∈ range nF, ∑ x_1 ∈ range nM, ∑ i ∈ range nM, shG (siS (fS x)) * (moC x_1 x * moC i x * (y x_1 * y i)) = ∑ x ∈ range nM, ∑ j ∈ range nM, ∑ i ∈ range nF, shG (siS (fS i)) * moC x i * moC j i * (y x * y j)
      rw [sum_comm]; refine sumc fun i _ => ?_
      --> i : ℕ;  x✝ : i < nM
      --> ⊢ ∑ x ∈ range nF, ∑ i_1 ∈ range nM, shG (siS (fS x)) * (moC i x * moC i_1 x * (y i * y i_1)) = ∑ j ∈ range nM, ∑ i_1 ∈ range nF, shG (siS (fS i_1)) * moC i i_1 * moC j i_1 * (y i * y j)
      rw [sum_comm]; /-> ⊢ ∑ y_1 ∈ range nM, ∑ x ∈ range nF, shG (siS (fS x)) * (moC i x * moC y_1 x * (y i * y y_1)) = … -/ exact sumc fun _ _ => sumc fun _ _ => by ring
    have b : ∑ i ∈ range nM, moL i * y i ^ 2 = ∑ i ∈ range nM, ∑ j ∈ range nM, (if i = j then moL i else 0) * (y i * y j) := sumc fun i h => by simp [h, sq]
    rw [a, b, int_ss rd rd, ← neg_nonneg]
    --> ⊢ 0 ≤ -(∑ i ∈ range nM, ∑ j ∈ range nM, moN i j * (y i * y j) + ∑ i ∈ range nM, ∑ j ∈ range nM, (if i = j then moL i else 0) * (y i * y j) + (∑ a ∈ range nM, ∑ b ∈ range nM, (1 - moL a) * y a * ((1 - moL b) * y b) * ∫ (x : Space), dF a x * dF b x) / moK)
    simp only [gramF G M, sum_div, ← sum_add_distrib, ← sum_neg_distrib]
    --> ⊢ 0 ≤ ∑ x ∈ range nM, ∑ x_1 ∈ range nM, -(moN x x_1 * (y x * y x_1) + (if x = x_1 then moL x else 0) * (y x * y x_1) + (1 - moL x) * y x * ((1 - moL x_1) * y x_1) * (moT x x_1 + moT x_1 x) / moK)
    refine p.trans_eq (sumc fun i _ => sumc fun j _ => ?_)
    --> i : ℕ;  x✝¹ : i < nM;  j : ℕ;  x✝ : j < nM
    --> ⊢ ((-moN i j - if i = j then moL i else 0.0) - (1 - moL i) * (1 - moL j) * (moT i j + moT j i) / moK) * (y i * y j) = -(moN i j * (y i * y j) + (if i = j then moL i else 0) * (y i * y j) + (1 - moL i) * y i * ((1 - moL j) * y j) * (moT i j + moT j i) / moK)
    split_ifs <;> norm_num <;> ring
  obtain ⟨y, hy⟩ := inert _ moC s0 (fun y h i hi => by
    --> y : ℕ → ℝ;  h : 0 ≤ ∑ a ∈ range nF, shG (siS (fS a)) * (∑ i ∈ range nM, y i * moC i a) ^ 2;  i : ℕ
    --> hi : i < nM  ⊢ y i = 0
    have a : 0 ≤ (∫ x, g y x * g y x) / moK := div_nonneg (integral_nonneg fun _ => mul_self_nonneg _) k0.le
    have b := single_le_sum (f := fun i => moL i * y i ^ 2) (fun i h => mul_nonneg (l0 i (mem_range.1 h)).le (sq_nonneg _)) (mem_range.2 hi)
    --> b : moL i * y i ^ 2 ≤ ∑ x ∈ range nM, moL x * y x ^ 2
    by_contra n
    --> n : ¬y i = 0  ⊢ False
    have c := mul_pos (l0 i hi) (sq_pos_of_ne_zero n)
    --> c : 0 < moL i * y i ^ 2
    linarith [P y]) fun a => ∫ x, bF a x * u x
  --> y : ℕ → ℝ
  --> hy : 0 ≤ ∑ a ∈ range nF, shG (siS (fS a)) * ((∫ (x : Space), bF a x * u x) - ∑ i ∈ range nM, y i * moC i a) ^ 2
  have rg : Rapid (g y) := rap_s rd _
  have a : 0 ≤ (∫ x, g y x * g y x) / moK + 2 * (∫ x, g y x * u x) + moK * ∫ x, u x ^ 2 := by
    generalize g y = f at rg
    --> f : Space → ℝ;  rg : Rapid f
    --> ⊢ 0 ≤ ((∫ (x : Space), f x * f x) / moK + 2 * ∫ (x : Space), f x * u x) + moK * ∫ (x : Space), u x ^ 2
    rw [← integral_div, ← integral_const_mul, ← integral_const_mul, ← integral_add (by fun_prop) (by fun_prop), ← integral_add (by fun_prop) (by fun_prop)]
    --> ⊢ 0 ≤ ∫ (a : Space), f a * f a / moK + 2 * (f a * u a) + moK * u a ^ 2
    refine integral_nonneg fun x => (div_nonneg (sq_nonneg (f x + moK * u x)) k0.le).trans_eq ?_
    --> x : Space  ⊢ (f x + moK * u x) ^ 2 / moK = f x * f x / moK + 2 * (f x * u x) + moK * u x ^ 2
    field_simp; /-> ⊢ (f x + moK * u x) ^ 2 = f x * (f x + moK * u x * 2) + moK ^ 2 * u x ^ 2 -/ ring
  rw [show ∫ x, g y x * u x = _ from int_s rd hu _] at a
  --> a : 0 ≤ (… + 2 * ∑ a ∈ range nM, (1 - moL a) * y a * ∫ (x : Space), dF a x * u x) + moK * ∫ (x : Space), u x ^ 2
  have b : ∑ i ∈ range nM, y i * ∫ x, dF i x * u x = ∑ a ∈ range nF, shG (siS (fS a)) * (∫ x, bF a x * u x) * ∑ i ∈ range nM, y i * moC i a := by
    simp only [dF, int_s (rap_bF G M) hu]; simp only [mul_sum, moE]
    --> ⊢ ∑ x ∈ range nM, ∑ i ∈ range nF, y x * (shG (siS (fS i)) * moC x i * ∫ (x : Space), bF i x * u x) = ∑ x ∈ range nF, ∑ i ∈ range nM, (shG (siS (fS x)) * ∫ (x_1 : Space), bF x x_1 * u x_1) * (y i * moC i x)
    rw [sum_comm]; /-> ⊢ ∑ y_1 ∈ range nF, ∑ x ∈ range nM, y x * (shG (siS (fS y_1)) * moC x y_1 * ∫ (x : Space), bF y_1 x * u x) = … -/ exact sumc fun _ _ => sumc fun _ _ => by ring
  have c : 0 ≤ qq u - 2 * (∑ i ∈ range nM, y i * ∫ x, dF i x * u x) + ∑ a ∈ range nF, shG (siS (fS a)) * (∑ i ∈ range nM, y i * moC i a) ^ 2 := by
    rw [qq_eq M, b, mul_sum, ← sum_sub_distrib, ← sum_add_distrib]; /-> ⊢ 0 ≤ ∑ x ∈ range nF, (shG (siS (fS x)) * (∫ (x_1 : Space), bF x x_1 * u x_1) ^ 2 - 2 * ((shG (siS (fS x)) * ∫ (x_1 : Space), bF x x_1 * u x_1) * ∑ i ∈ range nM, y i * moC i x) + shG (siS (fS x)) * (∑ i ∈ range nM, y i * moC i x) ^ 2) -/ exact hy.trans_eq (sumc fun _ _ => by ring)
  have d : 2 * ∑ i ∈ range nM, (1 - moL i) * y i * ∫ x, dF i x * u x ≤ 2 * (∑ i ∈ range nM, y i * ∫ x, dF i x * u x) + ∑ i ∈ range nM, moL i * y i ^ 2 + ∑ i ∈ range nM, moL i * ((∫ x, dF i x * u x) * ∫ x, dF i x * u x) := by
    simp only [mul_sum, ← sum_add_distrib]
    --> ⊢ ∑ i ∈ range nM, 2 * ((1 - moL i) * y i * ∫ (x : Space), dF i x * u x) ≤ ∑ x ∈ range nM, (2 * (y x * ∫ (x_1 : Space), dF x x_1 * u x_1) + moL x * y x ^ 2 + moL x * ((∫ (x_1 : Space), dF x x_1 * u x_1) * ∫ (x_1 : Space), dF x x_1 * u x_1))
    exact suml fun i h => by nlinarith [mul_nonneg (l0 i h).le (sq_nonneg (y i + ∫ x, dF i x * u x))]
  linarith [P y]
theorem lower (T : Two.Facts) (F : Dual.Facts) (B : Box.Facts) (H : Hyp.Facts) {E} (hE : E ≤ moTotal) : Claim E := by
  refine (regular_molecule 68 34 nuclei).le_groundEnergy_iff.2 fun ψ hψ hP => ?_
  --> ψ : (Fin 68 → Space) → ℝ;  hψ : Test ψ;  hP : (molecule 68 34 nuclei).Allowed ψ
  --> ⊢ E * ∫ (x : Fin 68 → Space), ψ x ^ 2 ≤ (molecule 68 34 nuclei).energy ψ
  have r : Rapid ψ := by fun_prop
  let f (n) : RS Space := if h : n < nF then ⟨bF n, rap_bF G M n h⟩ else 0
  have q : Lf ψ qq (∑ n ∈ range nF, shG (siS (fS n)) * rho ⟨ψ, r⟩ (f n) (f n)) := by
    rw [funext (qq_eq M)]
    --> ⊢ Lf ψ (fun x => ∑ n ∈ range nF, shG (siS (fS n)) * (∫ (x_1 : Space), bF n x_1 * x x_1) ^ 2) …
    refine Lf.sum _ fun n h => ?_
    --> n : ℕ;  h : n ∈ range nF  ⊢ Lf ψ (fun x => …) (shG (siS (fS n)) * ((rho ⟨ψ, r⟩) (f n)) (f n))
    simpa only [sq, f, dif_pos (mem_range.1 h)] using (lf_rho (f n) (f n) ⟨ψ, r⟩).mul (shG (siS (fS n)))
  have l := low T F G B H M.1 hψ hP q
  --> l : ∑ n ∈ range nF, shG (siS (fS n)) * ((rho ⟨ψ, r⟩) (f n)) (f n) + (nuclearRepulsion nuclei - twoE - 68 * cD) * ∫ (x : Config 68), ψ x ^ 2 ≤ (molecule 68 34 nuclei).energy ψ
  have l1 : Lf ψ _ _ := ⟨_, fun i => (Slice.one i).lifts_sq r, rfl⟩
  --> l1 : Lf ψ (fun u => ∫ (y : Space), u y ^ 2) (∑ i, ∫ (x : Config 68), ψ x ^ 2)
  have m := ((l1.mul (-moK)).sub (Lf.sum (range nM) fun i _ => (lf_rho ⟨dF i, rap_dF G M i⟩ ⟨dF i, rap_dF G M i⟩ ⟨ψ, r⟩).mul (moL i))).le q hψ fun u hu => molu G M (by fun_prop)
  --> m : (-moK * ∑ i, ∫ (x : Config 68), ψ x ^ 2) - ∑ a ∈ range nM, moL a * ((rho ⟨ψ, r⟩) ⟨dF a, ⋯⟩) ⟨dF a, ⋯⟩ ≤ ∑ n ∈ range nF, shG (siS (fS n)) * ((rho ⟨ψ, r⟩) (f n)) (f n)
  have p : ∑ i ∈ range nM, moL i * rho ⟨ψ, r⟩ ⟨dF i, rap_dF G M i⟩ ⟨dF i, rap_dF G M i⟩ ≤ (∑ i ∈ range nM, moL i * moT i i) * (4 * ∫ x, ψ x ^ 2) := by
    rw [sum_mul]; refine suml fun i h => ?_
    --> i : ℕ;  h : i < nM
    --> ⊢ moL i * ((rho ⟨ψ, r⟩) ⟨dF i, ⋯⟩) ⟨dF i, ⋯⟩ ≤ moL i * moT i i * (4 * ∫ (x : Fin 68 → Space), ψ x ^ 2)
    rw [mul_assoc]; refine mul_le_mul_of_nonneg_left ?_ (M.2.2.2.2.1.2.1 i h).le
    --> ⊢ ((rho ⟨ψ, r⟩) ⟨dF i, ⋯⟩) ⟨dF i, ⋯⟩ ≤ moT i i * (4 * ∫ (x : Fin 68 → Space), ψ x ^ 2)
    have a (s) : -((moT i i + moT i i) * ∫ x, ψ x ^ 2) ≤ ∑ k with spin 34 k = s, -rdm₁ ψ k (dF i) (dF i) := by
      have := (sum_spinRdm₁_mem (n := 1) (M := fun _ _ => 1) (f := fun _ => dF i) s hP r (fun _ _ => rap_dF G M i) (by intro v; simp [mul_self_nonneg])).2
      --> this : ∑ a ∈ range 1, ∑ b ∈ range 1, 1 * spinRdm₁ 34 ψ s (dF i) (dF i) ≤ (∑ a ∈ range 1, ∑ b ∈ range 1, 1 * ∫ (y : Space), dF i y * dF i y) * ∫ (x : Config 68), ψ x ^ 2
      simp only [sum_range_one, one_mul, gramF G M, spinRdm₁] at this
      --> this : ∑ i_1 with spin 34 i_1 = s, rdm₁ ψ i_1 (dF i) (dF i) ≤ (moT i i + moT i i) * ∫ (x : Config 68), ψ x ^ 2
      rw [sum_neg_distrib]; /-> ⊢ -((moT i i + moT i i) * ∫ (x : Fin 68 → Space), ψ x ^ 2) ≤ -∑ x with spin 34 x = s, rdm₁ ψ x (dF i) (dF i) -/ linarith
    have := add_spins (a 0) (a 1)
    --> this : -((moT i i + moT i i) * ∫ (x : Fin 68 → Space), ψ x ^ 2) + -((moT i i + moT i i) * ∫ (x : Fin 68 → Space), ψ x ^ 2) ≤ ∑ i_1, -rdm₁ ψ i_1 (dF i) (dF i)
    rw [sum_neg_distrib] at this; rw [rho_rdm]; /-> this : … ≤ -∑ x, rdm₁ ψ x (dF i) (dF i)  ⊢ ∑ i_1, rdm₁ (↑⟨ψ, r⟩) i_1 ↑⟨dF i, ⋯⟩ ↑⟨dF i, ⋯⟩ ≤ moT i i * (4 * ∫ (x : Fin 68 → Space), ψ x ^ 2) -/ linarith
  have n : nuclearRepulsion nuclei = nucRep := by rw [nuclei_eq, nuclearRepulsion_nucleiOf]; /-> ⊢ ∑ a ∈ range 17, ∑ b ∈ range a, nucZ a * nucZ b / √(∑ k ∈ range 3, (nX a k - nX b k) ^ 2) = nucRep -/ rfl
  refine (mul_le_mul_of_nonneg_right hE (integral_nonneg fun _ => sq_nonneg _)).trans ?_
  --> ⊢ moTotal * ∫ (x : Fin 68 → Space), ψ x ^ 2 ≤ (molecule 68 34 nuclei).energy ψ
  simp only [sum_const, card_univ, Fintype.card_fin, nsmul_eq_mul, Nat.cast_ofNat] at m
  --> m : -moK * (68 * ∫ (x : Config 68), ψ x ^ 2) - … ≤ …
  rw [n, cD] at l; rw [moTotal]; /-> l : … + (nucRep - twoE - 68 * (bxM 1 + ∑ A ∈ range nC, tDi (cT A))) * ∫ (x : Config 68), ψ x ^ 2 ≤ (molecule 68 34 nuclei).energy ψ  ⊢ (nucRep - twoE - 68 * (bxM 1 + ∑ A ∈ range nC, tDi (cT A) + moK) - 4 * ∑ i ∈ range nM, moL i * moT i i) * ∫ (x : Fin 68 → Space), ψ x ^ 2 ≤ (molecule 68 34 nuclei).energy ψ -/ linarith
end W
end
end

-- Module Upper
def Upper.Facts : Prop :=
  (∀ «p» : ℕ, «p» < (Numerics.«uM») → ((0.0625 : ℝ) ≤ (Numerics.«uA» «p»))) ∧
  (∀ «i» : ℕ, «i» < (34 : ℕ) → ((0 : ℝ) < (Numerics.«uW» «i» «i»))) ∧
  True
section
noncomputable section
namespace W
open QM Real Finset Numerics
theorem boys_abs {x : ℝ} (h : 0 ≤ x) : |boys 0 x| ≤ 1 := by
  have := intervalIntegral.norm_integral_le_of_norm_le_const (a := 0) (b := 1) (C := 1)
    (f := fun t : ℝ => t ^ (2 * 0) * exp (-x * t ^ 2)) (fun t _ => by simp; positivity)
  simpa [boys] using this
theorem boys_poly (y a b c d : ℝ) : boys 0 y + a * boys 1 y + b * boys 2 y + c * boys 3 y + d * boys 4 y = ∫ t in (0:ℝ)..1, exp (-y * t ^ 2) * (1 + a * t ^ 2 + b * t ^ 4 + c * t ^ 6 + d * t ^ 8) := by
  simp only [boys, ← intervalIntegral.integral_const_mul]
  rw [← intervalIntegral.integral_add, ← intervalIntegral.integral_add, ← intervalIntegral.integral_add, ← intervalIntegral.integral_add]
  · congr 1; ext t; /-> t : ℝ  ⊢ t ^ (2 * 0) * rexp (-y * t ^ 2) + a * (t ^ (2 * 1) * rexp (-y * t ^ 2)) + b * (t ^ (2 * 2) * rexp (-y * t ^ 2)) + c * (t ^ (2 * 3) * rexp (-y * t ^ 2)) + d * (t ^ (2 * 4) * rexp (-y * t ^ 2)) = … -/ ring_nf
  --> ⊢ IntervalIntegrable (fun x => x ^ (2 * 0) * rexp (-y * x ^ 2) + … + … + …) volume 0 1
  all_goals exact Continuous.intervalIntegrable (by fun_prop) _ _
theorem exp_cubic {u : ℝ} (hu : 0 ≤ u) : |exp (-u) - (1 - u + u ^ 2 / 2 - u ^ 3 / 6)| ≤ u ^ 4 := …  -- left out, as it's proved elsewhere
theorem uB_le (c x : ℝ) : c * boys 0 x ≤ c * uB c x := by
  rw [uB, uBk]; generalize uBi x = k
  --> k : ℕ  ⊢ c * boys 0 x ≤ c * uBd c x k (x - uBx k)
  rw [uBd, show uBs k 0 = uBt k 2 / 2 from rfl, show uBs k 1 = uBt k 3 / 6 from rfl]; simp only [uBt]; generalize uBx k = y
  --> y : ℝ
  --> ⊢ c * boys 0 x ≤ c * if x - y < 0 then boys 0 x else if c < 0 then boys 0 y - (x - y) * (boys 1 y - (x - y) * (boys 2 y / 2 - (x - y) * (boys 3 y / 6 + (x - y) * boys 4 y))) else boys 0 y - (x - y) * (boys 1 y - (x - y) * (boys 2 y / 2 - (x - y) * (boys 3 y / 6 - (x - y) * boys 4 y)))
  obtain ⟨d, rfl⟩ : ∃ d, x = y + d := ⟨x - y, by ring⟩
  --> ⊢ c * boys 0 (y + d) ≤ c * if y + d - y < 0 then boys 0 (y + d) else if c < 0 then boys 0 y - (y + d - y) * (boys 1 y - (y + d - y) * (boys 2 y / 2 - (y + d - y) * (boys 3 y / 6 + (y + d - y) * boys 4 y))) else boys 0 y - (y + d - y) * (boys 1 y - (y + d - y) * (boys 2 y / 2 - (y + d - y) * (boys 3 y / 6 - (y + d - y) * boys 4 y)))
  simp only [add_sub_cancel_left]
  --> ⊢ c * boys 0 (y + d) ≤ c * if d < 0 then boys 0 (y + d) else if c < 0 then boys 0 y - d * (boys 1 y - d * (boys 2 y / 2 - d * (boys 3 y / 6 + d * boys 4 y))) else boys 0 y - d * (boys 1 y - d * (boys 2 y / 2 - d * (boys 3 y / 6 - d * boys 4 y)))
  have e : boys 0 (y + d) = ∫ t in (0:ℝ)..1, exp (-y * t ^ 2) * exp (-(d * t ^ 2)) := by
    simp only [boys, ← exp_add]; congr 1; ext t; /-> t : ℝ  ⊢ t ^ (2 * 0) * rexp (-(y + d) * t ^ 2) = rexp (-y * t ^ 2 + -(d * t ^ 2)) -/ ring_nf
  split_ifs with h1 h2
  --> h1 : d < 0  ⊢ c * boys 0 (y + d) ≤ c * boys 0 (y + d)
  · rfl
  --> h1 : ¬d < 0;  h2 : c < 0
  --> ⊢ c * boys 0 (y + d) ≤ c * (boys 0 y - d * (boys 1 y - d * (boys 2 y / 2 - d * (boys 3 y / 6 + d * boys 4 y))))
  · refine mul_le_mul_of_nonpos_left ?_ h2.le
    --> ⊢ boys 0 y - d * (boys 1 y - d * (boys 2 y / 2 - d * (boys 3 y / 6 + d * boys 4 y))) ≤ boys 0 (y + d)
    refine le_trans (le_of_eq (by ring)) ((boys_poly y (-d) (d ^ 2 / 2) (-d ^ 3 / 6) (-d ^ 4)).trans_le ?_)
    --> ⊢ ∫ (t : ℝ) in 0..1, rexp (-y * t ^ 2) * (1 + -d * t ^ 2 + d ^ 2 / 2 * t ^ 4 + -d ^ 3 / 6 * t ^ 6 + -d ^ 4 * t ^ 8) ≤ boys 0 (y + d)
    rw [e]
    --> ⊢ … ≤ ∫ (t : ℝ) in 0..1, rexp (-y * t ^ 2) * rexp (-(d * t ^ 2))
    refine intervalIntegral.integral_mono_on zero_le_one (Continuous.intervalIntegrable (by fun_prop) _ _) (Continuous.intervalIntegrable (by fun_prop) _ _) fun t _ => ?_
    --> t : ℝ;  x✝ : t ∈ Set.Icc 0 1
    --> ⊢ rexp (-y * t ^ 2) * (1 + -d * t ^ 2 + d ^ 2 / 2 * t ^ 4 + -d ^ 3 / 6 * t ^ 6 + -d ^ 4 * t ^ 8) ≤ rexp (-y * t ^ 2) * rexp (-(d * t ^ 2))
    refine mul_le_mul_of_nonneg_left ?_ (exp_pos _).le
    --> ⊢ 1 + -d * t ^ 2 + d ^ 2 / 2 * t ^ 4 + -d ^ 3 / 6 * t ^ 6 + -d ^ 4 * t ^ 8 ≤ rexp (-(d * t ^ 2))
    linarith [(abs_le.1 (exp_cubic (mul_nonneg (not_lt.1 h1) (sq_nonneg t)))).1]
  --> h1 : ¬d < 0;  h2 : ¬c < 0
  --> ⊢ c * boys 0 (y + d) ≤ c * (boys 0 y - d * (boys 1 y - d * (boys 2 y / 2 - d * (boys 3 y / 6 - d * boys 4 y))))
  · refine mul_le_mul_of_nonneg_left ?_ (not_lt.1 h2)
    --> ⊢ boys 0 (y + d) ≤ boys 0 y - d * (boys 1 y - d * (boys 2 y / 2 - d * (boys 3 y / 6 - d * boys 4 y)))
    refine le_trans (le_trans ?_ (boys_poly y (-d) (d ^ 2 / 2) (-d ^ 3 / 6) (d ^ 4)).ge) (le_of_eq (by ring))
    --> ⊢ boys 0 (y + d) ≤ ∫ (t : ℝ) in 0..1, rexp (-y * t ^ 2) * (1 + -d * t ^ 2 + d ^ 2 / 2 * t ^ 4 + -d ^ 3 / 6 * t ^ 6 + d ^ 4 * t ^ 8)
    rw [e]
    --> ⊢ ∫ (t : ℝ) in 0..1, rexp (-y * t ^ 2) * rexp (-(d * t ^ 2)) ≤ …
    refine intervalIntegral.integral_mono_on zero_le_one (Continuous.intervalIntegrable (by fun_prop) _ _) (Continuous.intervalIntegrable (by fun_prop) _ _) fun t _ => ?_
    --> t : ℝ;  x✝ : t ∈ Set.Icc 0 1
    --> ⊢ rexp (-y * t ^ 2) * rexp (-(d * t ^ 2)) ≤ rexp (-y * t ^ 2) * (1 + -d * t ^ 2 + d ^ 2 / 2 * t ^ 4 + -d ^ 3 / 6 * t ^ 6 + d ^ 4 * t ^ 8)
    refine mul_le_mul_of_nonneg_left ?_ (exp_pos _).le
    --> ⊢ rexp (-(d * t ^ 2)) ≤ 1 + -d * t ^ 2 + d ^ 2 / 2 * t ^ 4 + -d ^ 3 / 6 * t ^ 6 + d ^ 4 * t ^ 8
    linarith [(abs_le.1 (exp_cubic (mul_nonneg (not_lt.1 h1) (sq_nonneg t)))).2]
theorem upper (F : Upper.Facts) {E : ℝ} (hE : uTotal < E) : quantity < E := by
  obtain ⟨ha', hw, -⟩ := F
  --> ha' : ∀ p < uM, 625e-4 ≤ uA p;  hw : ∀ i < 34, 0 < uW i i
  have ha (p) (h : p < uM) : 0 < uA p := by linarith [ha' p h]
  have hp {p q} (h : p ∈ range uM) (h' : q ∈ range uM) : 0 < uA p + uA q := add_pos (ha p (mem_range.1 h)) (ha q (mem_range.1 h'))
  let b (p) := ga (uA p) (pt (uX p))
  have hb (p) (h : p < uM) : Trial (b p) := trial_ga (ha p h)
  have bb {p q} (h : p ∈ range uM) (h' : q ∈ range uM) (x) : b p x * b q x = uK p q * ga (uE p q) (pt (uY p q)) x := by
    simp only [b]; rw [ga_mul (hp h h'), dsq, pc_pt]; /-> ⊢ rexp (-(uA p * uA q / (uA p + uA q)) * ((uX p 0 - uX q 0) ^ 2 + (uX p 1 - uX q 1) ^ 2 + (uX p 2 - uX q 2) ^ 2)) * ga (uA p + uA q) (pt fun k => (uA p * uX p k + uA q * uX q k) / (uA p + uA q)) x = … -/ rfl
  have hS (p) (h : p < uM) (q) (h' : q < uM) : ∫ y, b p y * b q y = uS p q := by
    simp only [b]; rw [ga_ov (add_pos (ha p h) (ha q h')), dsq]; /-> ⊢ rexp (-(uA p * uA q / (uA p + uA q)) * ((uX p 0 - uX q 0) ^ 2 + (uX p 1 - uX q 1) ^ 2 + (uX p 2 - uX q 2) ^ 2)) * gvol (uA p + uA q) = uS p q -/ rfl
  have ho : Orbitals 34 (combine uM b uU) := orbitals_of_gramSchmidt hb uS uC uW hS
    (fun j _ i _ => by rw [uW]; /-> j : ℕ;  x✝¹ : j < 34;  i : ℕ;  x✝ : i ≤ j  ⊢ ∑ p ∈ range uM, uC j p * uSC i p - ∑ k ∈ range i, uW k j * uW k i / uW k k = ∑ p ∈ range uM, uC j p * ∑ q ∈ range uM, uS p q * uC i q - ∑ k ∈ range i, uW k j * uW k i / uW k k -/ simp [uSC, Fin.sum_univ_eq_sum_range (fun k => uW k j * uW k i / uW k k), Finset.sum_attach _ (fun k => uW k j * uW k i / uW k k)])
    (fun i p => by rw [uU]; try simp [Fin.sum_univ_eq_sum_range (fun k => uW k i / √(uW k k) * uU k p), Finset.sum_attach _ (fun k => uW k i / √(uW k k) * uU k p)]) hw
  obtain ⟨t, pl, n1⟩ := occupy_spec (N := 68) ho ho rfl
  --> t : Trial (occupy 68 34 (combine uM b uU) (combine uM b uU))
  --> pl : Pauli 34 (occupy 68 34 (combine uM b uU) (combine uM b uU))
  --> n1 : ∫ (x : Config 68), occupy 68 34 (combine uM b uU) (combine uM b uU) x ^ 2 = 1
  refine (regular_molecule 68 34 nuclei).groundEnergy_lt ((smoothable_pauli _).admits t pl) ?_
  --> ⊢ (molecule 68 34 nuclei).energy (occupy 68 34 (combine uM b uU) (combine uM b uU)) < E * ∫ (x : Config 68), occupy 68 34 (combine uM b uU) (combine uM b uU) x ^ 2
  rw [n1, mul_one, ← form_self, (elements_molecule 68 34 nuclei).density hb (P := uP) (Q := uP) ho ho rfl (fun _ _ => rfl) (fun _ _ => rfl)]
  --> ⊢ nuclearRepulsion nuclei + ∑ p ∈ range uM, ∑ q ∈ range uM, (uP p q + uP p q) * form₁ (fun y => -(List.map (fun n => n.1 / ‖y - n.2‖) nuclei).sum) (b p) (b q) + (∑ p ∈ range uM, ∑ q ∈ range uM, ∑ r ∈ range uM, ∑ s ∈ range uM, ((uP p q + uP p q) * (uP r s + uP r s) - uP p s * uP q r - uP p s * uP q r) * ∫ (y : Space) (z : Space), (b p * b q) y * (b r * b s) z / ‖y - z‖) / 2 < E
  refine lt_of_le_of_lt ?_ hE
  --> ⊢ … ≤ uTotal
  unfold uTotal
  --> ⊢ … ≤ nucRep + ∑ p ∈ range uM, ∑ q ∈ range uM, (uP p q + uP p q) * uH p q + 4 * π ^ 2 * ∑ p ∈ range uM, ∑ r ∈ range (p + 1), ↑(if p = r then 1 else 2) * uG p r
  refine add_le_add (add_le_add (le_of_eq ?_) (le_of_eq ?_)) ?_
  --> ⊢ nuclearRepulsion nuclei = nucRep
  · rw [nuclei_eq, nuclearRepulsion_nucleiOf]; rfl
  --> ⊢ ∑ p ∈ range uM, ∑ q ∈ range uM, (uP p q + uP p q) * form₁ (fun y => -(List.map (fun n => n.1 / ‖y - n.2‖) nuclei).sum) (b p) (b q) = ∑ p ∈ range uM, ∑ q ∈ range uM, (uP p q + uP p q) * uH p q
  · refine sum_congr rfl fun p h => sum_congr rfl fun q h' => ?_
    --> p : ℕ;  h : p ∈ range uM;  q : ℕ;  h' : q ∈ range uM  ⊢ … = (uP p q + uP p q) * uH p q
    congr 1
    --> ⊢ form₁ (fun y => -(List.map (fun n => n.1 / ‖y - n.2‖) nuclei).sum) (b p) (b q) = uH p q
    simp only [nuclei_eq, sum_nucleiOf]
    --> ⊢ form₁ (fun y => -∑ x ∈ range 17, nucZ x / ‖y - !₂[nX x 0, nX x 1, nX x 2]‖) (b p) (b q) = uH p q
    change form₁ vnuc _ _ = _
    --> ⊢ form₁ vnuc (b p) (b q) = uH p q
    rw [form₁_eq weight_vnuc (hb p (mem_range.1 h)) (hb q (mem_range.1 h')), ga_kin (hp h h'), hS p (mem_range.1 h) q (mem_range.1 h')]
    --> ⊢ uA p * uA q / (uA p + uA q) * (3 - 2 * (uA p * uA q / (uA p + uA q)) * ‖pt (uX p) - pt (uX q)‖ ^ 2) * uS p q + ∫ (x : Space), vnuc x * (b p x * b q x) = uH p q
    simp only [bb h h', mul_left_comm (vnuc _), integral_const_mul, ga_vnuc (a := uE p q) (hp h h'), nuc, dsq]
    --> ⊢ uA p * uA q / (uA p + uA q) * (3 - 2 * (uA p * uA q / (uA p + uA q)) * ((uX p 0 - uX q 0) ^ 2 + (uX p 1 - uX q 1) ^ 2 + (uX p 2 - uX q 2) ^ 2)) * uS p q + uK p q * -(2 * π / uE p q * ∑ x ∈ range 17, nucZ x * boys 0 (uE p q * ((uY p q 0 - nX x 0) ^ 2 + (uY p q 1 - nX x 1) ^ 2 + (uY p q 2 - nX x 2) ^ 2))) = uH p q
    rfl
  --> ⊢ (∑ p ∈ range uM, ∑ q ∈ range uM, ∑ r ∈ range uM, ∑ s ∈ range uM, ((uP p q + uP p q) * (uP r s + uP r s) - uP p s * uP q r - uP p s * uP q r) * ∫ (y : Space) (z : Space), (b p * b q) y * (b r * b s) z / ‖y - z‖) / 2 ≤ 4 * π ^ 2 * ∑ p ∈ range uM, ∑ r ∈ range (p + 1), ↑(if p = r then 1 else 2) * uG p r
  · let g (p q r s) := √(π / (uE p q + uE r s)) * boys 0 (uE p q * uE r s / (uE p q + uE r s) * ‖pt (uY p q) - pt (uY r s)‖ ^ 2)
    have sE (p q) : uE q p = uE p q := add_comm _ _
    have sY (p q) : uY q p = uY p q := by ext k; simp only [uY, uE]; /-> k : ℕ  ⊢ (uA q * uX q k + uA p * uX p k) / (uA q + uA p) = (uA p * uX p k + uA q * uX q k) / (uA p + uA q) -/ ring
    have sK (p q) : uK q p = uK p q := by simp only [uK, uE, uR]; congr 1; /-> ⊢ -(uA q * uA p / (uA q + uA p)) * ((uX q 0 - uX p 0) ^ 2 + (uX q 1 - uX p 1) ^ 2 + (uX q 2 - uX p 2) ^ 2) = -(uA p * uA q / (uA p + uA q)) * ((uX p 0 - uX q 0) ^ 2 + (uX p 1 - uX q 1) ^ 2 + (uX p 2 - uX q 2) ^ 2) -/ ring
    have sP (p q) : uP q p = uP p q := by simp only [uP, mul_comm]
    let c (p q r s) := uF p q * uF r s * (4 * uP p q * uP r s - uP p s * uP q r - uP p r * uP q s)
    let f (p q r s) := (2 * uP p q * uP r s - uP p s * uP q r) * (uK p q / uE p q) * (uK r s / uE r s) * g p q r s / 2
    calc _ = 4 * π ^ 2 * ∑ p ∈ range uM, ∑ q ∈ range uM, ∑ r ∈ range uM, ∑ s ∈ range uM, f p q r s := by
          simp only [mul_sum, sum_div]
          --> ⊢ ∑ x ∈ range uM, ∑ x_1 ∈ range uM, ∑ x_2 ∈ range uM, ∑ i ∈ range uM, (((uP x x_1 + uP x x_1) * (uP x_2 i + uP x_2 i) - uP x i * uP x_1 x_2 - uP x i * uP x_1 x_2) * ∫ (y : Space) (z : Space), (b x * b x_1) y * (b x_2 * b i) z / ‖y - z‖) / 2 = ∑ x ∈ range uM, ∑ x_1 ∈ range uM, ∑ x_2 ∈ range uM, ∑ i ∈ range uM, 4 * π ^ 2 * f x x_1 x_2 i
          refine sum_congr rfl fun p h => sum_congr rfl fun q h' => sum_congr rfl fun r k => sum_congr rfl fun s k' => ?_
          --> p : ℕ;  h : p ∈ range uM;  q : ℕ;  h' : q ∈ range uM;  r : ℕ;  k : r ∈ range uM;  s : ℕ
          --> k' : s ∈ range uM
          --> ⊢ (((uP p q + uP p q) * (uP r s + uP r s) - uP p s * uP q r - uP p s * uP q r) * ∫ (y : Space) (z : Space), (b p * b q) y * (b r * b s) z / ‖y - z‖) / 2 = 4 * π ^ 2 * f p q r s
          have this (y z) : (b p * b q) y * (b r * b s) z / ‖y - z‖ = (uK p q * uK r s) * (ga (uE p q) (pt (uY p q)) y * ga (uE r s) (pt (uY r s)) z / ‖y - z‖) := by
            simp only [Pi.mul_apply, bb h h', bb k k']; /-> ⊢ uK p q * ga (uE p q) (pt (uY p q)) y * (uK r s * ga (uE r s) (pt (uY r s)) z) / ‖y - z‖ = … -/ ring
          simp only [this, integral_const_mul, ga_eri (a := uE p q) (b := uE r s) (hp h h') (hp k k'), f, g]; /-> ⊢ … * (uK p q * uK r s * (2 * π ^ 2 * √(π / (uE p q + uE r s)) / (uE p q * uE r s) * boys 0 (uE p q * uE r s / (uE p q + uE r s) * ‖pt (uY p q) - pt (uY r s)‖ ^ 2))) / 2 = 4 * π ^ 2 * ((2 * uP p q * uP r s - uP p s * uP q r) * (uK p q / uE p q) * (uK r s / uE r s) * (√(π / (uE p q + uE r s)) * boys 0 (uE p q * uE r s / (uE p q + uE r s) * ‖pt (uY p q) - pt (uY r s)‖ ^ 2)) / 2) -/ ring
      _ = 4 * π ^ 2 * ∑ p ∈ range uM, ∑ r ∈ range uM, ∑ q ∈ range (p + 1), ∑ s ∈ range (r + 1), c p q r s * g p q r s := by
          congr 1
          --> ⊢ ∑ p ∈ range uM, ∑ q ∈ range uM, ∑ r ∈ range uM, ∑ s ∈ range uM, f p q r s = ∑ p ∈ range uM, ∑ r ∈ range uM, ∑ q ∈ range (p + 1), ∑ s ∈ range (r + 1), c p q r s * g p q r s
          rw [sum_sym]; refine sum_congr rfl fun p _ => ?_
          --> p : ℕ;  x✝ : p ∈ range uM
          --> ⊢ ∑ q ∈ range (p + 1), (if p = q then 0.5 else 1) * (… + ∑ r ∈ range uM, ∑ s ∈ range uM, f q p r s) = …
          rw [sum_comm (s := range uM) (t := range (p + 1))]; refine sum_congr rfl fun q _ => ?_
          --> q : ℕ;  x✝ : q ∈ range (p + 1)  ⊢ … = ∑ x ∈ range uM, ∑ s ∈ range (x + 1), c p q x s * g p q x s
          simp only [← sum_add_distrib, mul_sum]
          --> ⊢ ∑ x ∈ range uM, ∑ i ∈ range uM, (if p = q then 0.5 else 1) * (f p q x i + f q p x i) = …
          rw [sum_sym]; refine sum_congr rfl fun r _ => sum_congr rfl fun s _ => ?_
          --> r : ℕ;  x✝¹ : r ∈ range uM;  s : ℕ;  x✝ : s ∈ range (r + 1)
          --> ⊢ (if r = s then 0.5 else 1) * ((if p = q then 0.5 else 1) * (f p q r s + f q p r s) + (if p = q then 0.5 else 1) * (f p q s r + f q p s r)) = c p q r s * g p q r s
          simp only [f, g, c, uF, sE p q, sE r s, sY p q, sY r s, sK p q, sK r s, sP p q, sP r s]; ring
      _ ≤ _ := by
          rw [sum_sym']
          --> ⊢ 4 * π ^ 2 * ∑ p ∈ range uM, ∑ q ∈ range (p + 1), (if p = q then 1 else 2) * ∑ q_1 ∈ range (p + 1), ∑ s ∈ range (q + 1), c p q_1 q s * g p q_1 q s ≤ …
          · refine mul_le_mul_of_nonneg_left (sum_le_sum fun p h => sum_le_sum fun r k => ?_) (by positivity)
            --> p : ℕ;  h : p ∈ range uM;  r : ℕ;  k : r ∈ range (p + 1)
            --> ⊢ (if p = r then 1 else 2) * ∑ q ∈ range (p + 1), ∑ s ∈ range (r + 1), c p q r s * g p q r s ≤ ↑(if p = r then 1 else 2) * uG p r
            push_cast
            --> ⊢ … ≤ (if p = r then 1 else 2) * uG p r
            refine mul_le_mul_of_nonneg_left ?_ (by positivity)
            --> ⊢ ∑ q ∈ range (p + 1), ∑ s ∈ range (r + 1), c p q r s * g p q r s ≤ uG p r
            rw [uG, if_pos (mem_range.1 k)]
            --> ⊢ … ≤ ∑ q ∈ range (p + 1), ∑ s ∈ range (r + 1), uTerm p q r s
            refine sum_le_sum fun q h' => sum_le_sum fun s k' => ?_
            --> q : ℕ;  h' : q ∈ range (p + 1);  s : ℕ;  k' : s ∈ range (r + 1)
            --> ⊢ c p q r s * g p q r s ≤ uTerm p q r s
            have : uTerm p q r s = if |c p q r s| < 0.0000000000001 then 4 * |c p q r s| else c p q r s * (√(π / (uE p q + uE r s)) * uB (c p q r s) (uE p q * uE r s / (uE p q + uE r s) * ‖pt (uY p q) - pt (uY r s)‖ ^ 2)) := by
              simp only [dsq]; /-> ⊢ uTerm p q r s = if |c p q r s| < 1e-13 then 4 * |c p q r s| else c p q r s * (√(π / (uE p q + uE r s)) * uB (c p q r s) (uE p q * uE r s / (uE p q + uE r s) * ((uY p q 0 - uY r s 0) ^ 2 + (uY p q 1 - uY r s 1) ^ 2 + (uY p q 2 - uY r s 2) ^ 2))) -/ rfl
            rw [this]; split_ifs
            --> h✝ : |c p q r s| < 1e-13  ⊢ c p q r s * g p q r s ≤ 4 * |c p q r s|
            · simp only [mem_range] at h h' k k'
              --> h : p < uM;  h' : q < p + 1;  k : r < p + 1;  k' : s < r + 1
              have := ha' p h; have := ha' q (by omega); have := ha' r (by omega); have := ha' s (by omega)
              --> this✝² : 625e-4 ≤ uA p;  this✝¹ : 625e-4 ≤ uA q;  this✝ : 625e-4 ≤ uA r;  this : 625e-4 ≤ uA s
              have e1 : 0.125 ≤ uE p q := by unfold uE; /-> ⊢ 0.125 ≤ uA p + uA q -/ linarith
              have e2 : 0.125 ≤ uE r s := by unfold uE; /-> ⊢ 0.125 ≤ uA r + uA s -/ linarith
              refine (le_abs_self _).trans ?_
              --> ⊢ |c p q r s * g p q r s| ≤ 4 * |c p q r s|
              rw [abs_mul, mul_comm]; gcongr
              --> ⊢ |g p q r s| ≤ 4
              simp only [g]; rw [abs_mul, abs_of_nonneg (sqrt_nonneg _), ← mul_one (4 : ℝ)]
              --> ⊢ √(π / (uE p q + uE r s)) * |boys 0 (uE p q * uE r s / (uE p q + uE r s) * ‖pt (uY p q) - pt (uY r s)‖ ^ 2)| ≤ 4 * 1
              refine mul_le_mul ?_ (boys_abs (by positivity)) (abs_nonneg _) (by norm_num)
              --> ⊢ √(π / (uE p q + uE r s)) ≤ 4
              rw [sqrt_le_left (by norm_num), div_le_iff₀ (by positivity)]; /-> ⊢ π ≤ 4 ^ 2 * (uE p q + uE r s) -/ linarith [pi_le_four]
            --> h✝ : ¬|c p q r s| < 1e-13
            --> ⊢ c p q r s * g p q r s ≤ c p q r s * (√(π / (uE p q + uE r s)) * uB (c p q r s) (uE p q * uE r s / (uE p q + uE r s) * ‖pt (uY p q) - pt (uY r s)‖ ^ 2))
            · simp only [g]; rw [mul_left_comm (c p q r s), mul_left_comm (c p q r s)]
              --> ⊢ √(π / (uE p q + uE r s)) * (c p q r s * boys 0 …) ≤ √(π / (uE p q + uE r s)) * (c p q r s * uB (c p q r s) (uE p q * uE r s / (uE p q + uE r s) * ‖pt (uY p q) - pt (uY r s)‖ ^ 2))
              exact mul_le_mul_of_nonneg_left (uB_le _ _) (sqrt_nonneg _)
          --> ⊢ ∀ (p q : ℕ), ∑ q_1 ∈ range (q + 1), ∑ s ∈ range (p + 1), c q q_1 p s * g q q_1 p s = ∑ q_1 ∈ range (p + 1), ∑ s ∈ range (q + 1), c p q_1 q s * g p q_1 q s
          · intro p r; rw [sum_comm]; refine sum_congr rfl fun q _ => sum_congr rfl fun s _ => ?_
            --> p r q : ℕ;  x✝¹ : q ∈ range (p + 1);  s : ℕ;  x✝ : s ∈ range (r + 1)
            --> ⊢ c r s p q * g r s p q = c p q r s * g p q r s
            simp only [c, g, sP q r, sP p s, sP p r, sP q s, add_comm (uE r s), mul_comm (uE r s), norm_sub_rev (pt (uY r s))]; /-> ⊢ uF r s * uF p q * (4 * uP r s * uP p q - uP q r * uP p s - uP p r * uP q s) * (√(π / (uE p q + uE r s)) * boys 0 (uE p q * uE r s / (uE p q + uE r s) * ‖pt (uY p q) - pt (uY r s)‖ ^ 2)) = uF p q * uF r s * (4 * uP p q * uP r s - uP p s * uP q r - uP p r * uP q s) * (√(π / (uE p q + uE r s)) * boys 0 (uE p q * uE r s / (uE p q + uE r s) * ‖pt (uY p q) - pt (uY r s)‖ ^ 2)) -/ ring
end W
end
end

-- Module Main
def Main.Facts : Prop :=
  ((-(1895.4852 : ℝ)) ≤ ((Numerics.«moTotal»))) ∧
  ((Numerics.«uTotal») < (-(1863.4972 : ℝ))) ∧
  True
theorem Facts.Two (h : _root_.Facts) : Two.Facts :=
  ⟨h.1, h.2.1, h.2.2.1, h.2.2.2.1, trivial⟩
theorem Facts.Dual (h : _root_.Facts) : Dual.Facts :=
  ⟨h.2.2.2.2.1, h.2.2.2.2.2.1, h.2.2.2.2.2.2.1, trivial⟩
theorem Facts.Rad (h : _root_.Facts) : Rad.Facts := …  -- left out, as it's much like another proof
theorem Facts.Box (h : _root_.Facts) : Box.Facts :=
  ⟨h.2.2.2.2.2.2.2.2.2.2.2.2.1, h.2.2.2.2.2.2.2.2.2.2.2.2.2.1, h.2.2.2.2.2.2.2.2.2.2.2.2.2.2.1, h.2.2.2.2.2.2.2.2.2.2.2.2.2.2.2.1, trivial⟩
theorem Facts.Hyp (h : _root_.Facts) : Hyp.Facts := …  -- left out, as it's much like another proof
theorem Facts.Mol (h : _root_.Facts) : Mol.Facts := …  -- left out, as it's much like another proof
theorem Facts.Upper (h : _root_.Facts) : Upper.Facts :=
  ⟨h.2.2.2.2.2.2.2.2.2.2.2.2.2.2.2.2.2.2.2.2.2.2.2.2.2.2.2.2.1, h.2.2.2.2.2.2.2.2.2.2.2.2.2.2.2.2.2.2.2.2.2.2.2.2.2.2.2.2.2.1, trivial⟩
theorem Facts.Main (h : _root_.Facts) : Main.Facts := …  -- left out, as it's much like another proof
section
theorem main : Facts → Claim (-1895.4852) ∧ ¬Claim (-1863.4972) :=
  fun h => ⟨W.lower h.Rad h.Mol h.Two h.Dual h.Box h.Hyp (le_trans (by norm_num) h.Main.1), not_le.2 (W.upper h.Upper (h.Main.2.1.trans_le (by norm_num)))⟩
end
```
